# The free energy of a quantum paraelectric: bounds proved in Lean

## Problem

I want a rigorous lower bound on the free energy per cell of a three-dimensional crystal of coupled quantum double wells, the standard model of a ferroelectric, at a temperature at which it is disordered but highly polarisable. Each cell of a periodic n × n × n cubic lattice has one displacement xᵢ, and with ħ and the mass equal to 1 the Hamiltonian is H = Σᵢ (pᵢ²/2 + xᵢ⁴ − 1.5 xᵢ²) + (0.5/2) Σ (xᵢ − xⱼ)², summed over the pairs of nearest neighbours. The temperature is T = 0.5, and the free energy per cell is the limit for large n of −(T/n³) ln Tr exp(−H/T). The trace is defined as the supremum of Σₖ exp(−⟨ψₖ, Hψₖ⟩/T) over all finite orthonormal sets of states. The known value, from my own path-integral Monte Carlo calculation, is 0.6256.

## Result

The exact value is between 0.625509612 and 0.625722050. The bounds differ by 0.034% of the upper one.

## The claim in Lean 4

```lean
import Mathlib

open MeasureTheory

/-- The dimension of the lattice. -/
abbrev dimension : ℕ := 3

/-- The temperature. -/
noncomputable def temperature : ℝ := 0.5

/-- A cell's potential is `x ^ 4 - well * x ^ 2`. -/
noncomputable def well : ℝ := 1.5

/-- The spring constant between neighbouring cells. -/
noncomputable def spring : ℝ := 0.5

/-- The cells of a periodic lattice with `n` cells along each axis. -/
abbrev Cell (n : ℕ) := Fin dimension → Fin n

/-- The next cell after `i` along the axis `k`. -/
def neighbour {n : ℕ} (i : Cell n) (k : Fin dimension) : Cell n :=
  Function.update i k (finRotate n (i k))

/-- The potential energy of the displacements `x`. -/
noncomputable def potential {n : ℕ} (x : Cell n → ℝ) : ℝ :=
  ∑ i, (x i ^ 4 - well * x i ^ 2 + ∑ k, spring / 2 * (x (neighbour i k) - x i) ^ 2)

noncomputable def energy {n : ℕ} (ψ : (Cell n → ℝ) → ℝ) : ℝ :=
  ∫ x, ((∑ i, fderiv ℝ ψ x (Pi.single i 1) ^ 2 / 2) + potential x * ψ x ^ 2)

/-- The `ψ k` are orthonormal states. -/
def AreStates {m n : ℕ} (ψ : Fin m → (Cell n → ℝ) → ℝ) : Prop :=
  (∀ k, ContDiff ℝ (⊤ : ℕ∞) (ψ k) ∧ HasCompactSupport (ψ k)) ∧
    ∀ k l, ∫ x, ψ k x * ψ l x = if k = l then 1 else 0

/-- At every large enough size, the free energy per cell is at least `bound`. By Peierls' principle,
the partition function is the supremum of the sums on the left. -/
def Claim (bound : ℝ) : Prop :=
  ∀ᶠ n : ℕ in Filter.atTop, ∀ m : ℕ, ∀ ψ : Fin m → (Cell n → ℝ) → ℝ, AreStates ψ →
    ∑ k, Real.exp (-energy (ψ k) / temperature) ≤
      Real.exp (-(n ^ dimension * bound) / temperature)
```

## Numerical facts

These assertions were checked in ball arithmetic. The proof assumes them, as the proposition `Facts` about exact real numbers, with their definitions in the namespace `Numerics`. A body of `...` stands for an array in the certificate.

```python
# Written by solver/make.py. The names follow the definitions in Solution.lean; see solver/README.md.
dim = 3
beta = 1 / 0.5
wl = real(1.5)
def gp(R: Real, N: Nat, i: Nat) -> Real:
    return R * (2 * real(i) + 1 - N) / N
def pos(a: Real, P: Nat, j: Nat) -> Real:
    return a * (j + 1 / 2 - P / 2)
def phi(x: Real) -> Real:
    return 1 / 2 + x / 6 + x ** 2 * exp(x)

# The classical scalar lattice with sign 1: FE.Cert.
def a_N(i: Nat) -> Nat: ...
def a_Rs(i: Nat) -> Real: ...
def a_lp(a: Nat) -> Real: ...
def a_s(a: Nat) -> Real: ...
def a_B(c: Nat) -> Real: ...
def a_L(c: Nat) -> Real: ...
def a_ga(c: Nat) -> Real: ...
def a_Ga(c: Nat) -> Real: ...
def a_ub(p: Nat) -> Real: ...
def a_Qb(c: Nat) -> Real: ...
def a_wt(p: Nat) -> Real: ...
def a_V(c: Nat, k: Nat) -> Real: ...
def a_al(o: Nat, c: Nat, p: Nat) -> Real: ...
def a_mix(p: Nat, q: Nat) -> Real: ...
def a_extra(a: Nat, k: Nat) -> Real: ...
def a_uh(p: Nat, l: Nat) -> Real: ...
def a_g(b: Nat, l: Nat) -> Real: ...
def a_slot(c: Nat) -> Nat: ...
def a_big(b: Nat) -> Nat: ...
def a_o(c: Nat, k: Nat) -> Nat: ...
def a_wk(k: Nat) -> Nat: ...
def a_near(k: Nat) -> Nat: ...
def a_ps(m: Nat) -> Nat: ...
a_q = a_N(0)
a_C = a_N(1)
a_P = a_N(2)
a_Ng = a_N(3)
a_Nc = a_N(4)
a_r = a_N(5)
a_Ny = a_N(6)
a_Nh = a_N(7)
a_nb = a_N(8)
a_F = a_P + a_P
a_Mx = (4 * a_r + 1) ** dim
a_sg = real(1)
a_J = real(0.5)
a_t = beta * a_J
a_S = a_Rs(0)
a_R = a_Rs(1)
a_c1 = a_Rs(2)
a_c2 = a_Rs(3)
a_c3 = a_Rs(4)
@table(a_q)
def a_p(a: Nat) -> Real:
    return exp(a_lp(a))
@table(a_C + 1)
def a_ky(c: Nat) -> Nat:
    return sum(a_wk(k) * a_o(c, k) for k in range(dim))
@table(a_C + 1)
def a_cd(c: Nat) -> Nat:
    return sum(a_o(c, k) * (4 * a_r + 1) ** k for k in range(dim))
@table(a_C + 1)
def a_cm(c: Nat) -> Nat:
    return sum((2 * a_r - a_o(c, k)) * (4 * a_r + 1) ** k for k in range(dim))
@table(a_Mx, dim)
def a_dg(m: Nat, k: Nat) -> Nat:
    return m // (4 * a_r + 1) ** k % (4 * a_r + 1)
@table(a_C + 1)
def a_nn(b: Nat) -> Real:
    return sum(real(1) if a_near(k) == b else 0 for k in range(dim))
def a_ra(c: Nat, b: Nat) -> Real:
    return ((real(1) if c == a_C else 0) + a_L(c)) * a_B(b) - a_L(c) * (real(1) if b == a_C else 0)
def a_rb(c: Nat, b: Nat) -> Real:
    return a_ra(c, b) if a_ky(c) + a_ky(b) <= a_ky(0) + a_ky(a_C) else 0
def a_rc(c: Nat, b: Nat) -> Real:
    return a_ga(c) * a_B(b) - (real(1) if c == a_C else 0) * a_Ga(b)
def a_Q(c: Nat, b: Nat) -> Real:
    return (a_sg * a_t * a_nn(b) - a_c1 * a_B(b) - a_c2 * (real(1) if b == a_C else 0) if c == a_C else 0) + a_B(c) * (a_Ga(b) - a_c3 * a_B(b))
def a_rd(c: Nat, b: Nat) -> Real:
    return (a_Q(c, b) + a_Q(b, c)) / 2
@table(a_Mx)
def a_at(m: Nat) -> Nat:
    return a_ps(m) % (a_C + 1)
a_r0 = sum(abs(sum(a_ra(c, a_at(m - a_cd(c))) if a_cd(c) + a_cd(a_at(m - a_cd(c))) == m else 0 for c in range(a_C + 1))) for m in range(a_Mx))
a_r1 = sum(abs(sum(a_rb(c, a_at(m - a_cd(c))) if a_cd(c) + a_cd(a_at(m - a_cd(c))) == m else 0 for c in range(a_C + 1))) for m in range(a_Mx))
a_r2 = sum(abs(sum(a_rc(c, a_at(m - a_cd(c))) if a_cd(c) + a_cd(a_at(m - a_cd(c))) == m else 0 for c in range(a_C + 1))) for m in range(a_Mx))
a_r3 = sum(abs(sum(a_rd(c, a_at(m - a_cm(c))) if a_cm(c) + a_cd(a_at(m - a_cm(c))) == m else 0 for c in range(a_C + 1))) for m in range(a_Mx))
a_B1 = sum(abs(a_B(c)) for c in range(a_C + 1))
a_L1 = sum(abs(a_L(c)) for c in range(a_C + 1))
a_g1 = sum(abs(a_ga(c)) for c in range(a_C + 1))
a_Re = a_B1 * a_S
def a_R0(r: Real) -> Real:
    return r * a_S + a_Re / a_Ng + a_L1 * (a_Re / a_Ng)
a_eps = a_R0(a_r1)
@table(2, a_F)
def a_K(o: Nat, p: Nat) -> Real:
    return 1 / sum(1 / a_al(o, c, p) for c in range(a_C + 1))
assert ((0 < a_q and 3 <= a_P and 0 < a_Ng and 0 < a_Nc) and (a_ub(0) == 1 and a_ub(1) == 0 and a_B(a_C) == 0 and a_L(a_C) == 0 and a_ga(a_C) == 0)
        and all(0 < a_p(a) and abs(a_s(a)) <= a_S for a in range(a_q)) and all(0 < a_al(o, c, p) for o in range(2) for c in range(a_C + 1) for p in range(a_F))
        and all(0 < a_K(1, p) and 0 < a_wt(p) for p in range(a_F)) and a_B1 <= 1 and a_Re + a_r0 * a_S + a_R0(a_r0) <= a_R)
assert (all(a_o(a_C, k) == a_r and a_near(k) < a_C + 1 and all(a_o(a_near(k), j) == a_r + (1 if j == k else 0) for j in range(dim)) for k in range(dim))
        and all(a_ky(c + 1) < a_ky(c) for c in range(a_C)) and all(a_at(a_cd(b)) == b for b in range(a_C + 1))
        and all(a_cd(c) + a_cd(b) < a_Mx and a_cm(c) + a_cd(b) < a_Mx
                and all(a_dg(a_cd(c) + a_cd(b), k) == a_o(c, k) + a_o(b, k) and a_dg(a_cm(c) + a_cd(b), k) + a_o(c, k) == a_o(b, k) + 2 * a_r for k in range(dim))
                for c in range(a_C + 1) for b in range(a_C + 1)))
def a_Nm(p: Nat, q: Nat) -> Real:
    return a_mix(p, q) if 3 <= p and q < 3 else 0
@table(a_C, a_P, a_P)
def a_T(c: Nat, p: Nat, k: Nat) -> Real:
    return sum(a_V(c + 1, j) * choose(j, p) * a_L(c) ** p if j - p == k else 0 for j in range(a_P))
def a_X(c: Nat, p: Nat, k: Nat) -> Real:
    return (-a_ga(c) if k == 1 else 0) if p == 0 else a_T(c, p, k)
@table(a_C, a_P, a_P)
def a_x0(c: Nat, q: Nat, k: Nat) -> Real:
    return a_X(c, q, k) + sum(a_Nm(p, q) * a_X(c, p, k) for p in range(a_P))
@table(a_C, a_F, a_P)
def a_x(c: Nat, p: Nat, k: Nat) -> Real:
    return (0 if p < a_P else a_x0(c, p - a_P, k)) if a_slot(c) < a_nb else (a_x0(c, p, k) if p < a_P else 0)
def a_cost(o: Nat, c: Nat, k: Nat) -> Real:
    return sum(a_al(o, c, p) * sum(a_x(c, p, i) * a_x(c, p, j) if i + j == k else 0 for i in range(a_P) for j in range(a_P)) for p in range(a_F))
@table(a_C, 2, a_P + a_P)
def a_step(c: Nat, o: Nat, k: Nat) -> Real:
    return ((a_V(c, k) - sum(a_ub(p) * a_T(c, p, k) for p in range(a_P)) if o == 0 else (a_Qb(c) if k == 0 else 0)) if k < a_P else 0) - a_cost(o, c, k)
@table(a_Nc, a_P + a_P, a_P + a_P)
def a_tay(i: Nat, p: Nat, k: Nat) -> Real:
    return choose(k, p) * gp(a_R, a_Nc, i) ** (k - p)
@table(a_P + a_P)
def a_dp(p: Nat) -> Real:
    return (a_R / a_Nc) ** p
def a_gg(c: Nat, l: Nat) -> Real:
    return a_g(a_slot(c), l) if a_slot(c) < a_nb else 0
@table(a_P)
def a_gsum(l: Nat) -> Real:
    return sum(1 * a_gg(c, l) for c in range(a_C))
@table(a_nb, a_P, a_F)
def a_joint(b: Nat, l: Nat, k: Nat) -> Real:
    return (a_step(a_big(b), 0, k) if l == 0 else 0) + ((a_gg(a_big(b), l) if k == 0 else 0) - sum(a_uh(p, l) * a_x0(a_big(b), p, k) for p in range(a_P)) if k < a_P else 0)
@table(a_nb, a_Ny, a_F, a_P)
def a_half(b: Nat, i: Nat, p: Nat, l: Nat) -> Real:
    return sum(a_joint(b, l, k) * (choose(k, p) * gp(a_R, a_Ny, i) ** (k - p)) for k in range(a_F))
@table(a_Nh, a_P, a_P)
def a_tah(j: Nat, q: Nat, l: Nat) -> Real:
    return choose(l, q) * gp(a_Re, a_Nh, j) ** (l - q)
@table(a_F)
def a_dy(p: Nat) -> Real:
    return (a_R / a_Ny) ** p
@table(a_P)
def a_dh(q: Nat) -> Real:
    return (a_Re / a_Nh) ** q
def a_both(b: Nat, i: Nat, j: Nat, p: Nat, q: Nat) -> Real:
    return sum(a_half(b, i, p, l) * a_tah(j, q, l) for l in range(a_P))
assert (all((o == 0 and a_slot(c) < a_nb and a_big(a_slot(c)) == c) or ((o == 1 or a_nb <= a_slot(c))
            and all(0 <= 2 * max(sum(a_step(c, o, k) * a_tay(i, 0, k) for k in range(a_F)), 0) - sum(abs(sum(a_step(c, o, k) * a_tay(i, p, k) for k in range(a_F))) * a_dp(p) for p in range(a_F)) for i in range(a_Nc)))
            for c in range(a_C) for o in range(2))
        and 0 < a_Ny and 0 < a_Nh
        and all(sum(sum(abs(a_both(b, i, j, p, q)) * a_dh(q) for q in range(a_P)) * a_dy(p) for p in range(a_F)) <= 2 * a_both(b, i, j, 0, 0) for b in range(a_nb) for i in range(a_Ny) for j in range(a_Nh)))
a_theta = sum(abs(a_ga(c) * a_L(b) if c <= b else 0) for c in range(a_C) for b in range(a_C))
a_Qmax = sum(a_Qb(c) for c in range(a_C)) + a_al(1, a_C, 1) * (a_theta * a_Re) ** 2
@table(a_q)
def a_logp(a: Nat) -> Real:
    return log(a_p(a))
@table(a_P, a_P)
def a_ch(k: Nat, p: Nat) -> Real:
    return choose(k, p)
@table(a_F, a_F)
def a_wr(p: Nat, r: Nat) -> Real:
    return a_wt(r) / a_wt(p)
def a_slack(h: Real) -> Real:
    @table(a_q, a_P)
    def E(a: Nat, p: Nat) -> Real:
        return h if p == 0 else (a_s(a) - h) ** p - a_ub(p)
    @table(a_q, a_P)
    def e0(a: Nat, p: Nat) -> Real:
        return E(a, p) - sum(a_Nm(p, q) * E(a, q) for q in range(3))
    @table(a_P)
    def hp(k: Nat) -> Real:
        return h ** k
    @table(a_P)
    def uh(p: Nat) -> Real:
        return sum(a_uh(p, l) * hp(l) for l in range(a_P))
    @table(a_q, a_F)
    def e(a: Nat, p: Nat) -> Real:
        return e0(a, p) if p < a_P else e0(a, p - a_P) - uh(p - a_P)
    @table(a_q)
    def ex(a: Nat) -> Real:
        return 0 if 0 < a_sg else sum(a_extra(a, k) * hp(k) for k in range(a_P))
    @table(a_q)
    def w(a: Nat) -> Real:
        return exp(a_logp(a) + a_sg * (a_c1 * h * a_s(a) + a_c2 * a_s(a) ** 2 + a_c3 * h ** 2) + ex(a))
    Z = sum(w(a) for a in range(a_q))
    @table(a_q)
    def f(a: Nat) -> Real:
        return w(a) * phi(sqrt(a_Qmax * sum(e(a, p) ** 2 / a_K(1, p) for p in range(a_F)))) / Z
    @table(a_q, a_F)
    def fe(a: Nat, p: Nat) -> Real:
        return f(a) * e(a, p)
    @table(a_F)
    def kk(p: Nat) -> Real:
        return a_K(0, p) - (sum(abs(sum(fe(a, p) * e(a, r) for a in range(a_q))) * a_wr(p, r) for r in range(a_F)) if 0 < a_sg else 0)
    def ty(p: Nat) -> Real:
        return sum(a_V(a_C, k) * (a_ch(k, p) * hp(k - p)) for k in range(a_P))
    return (2 * max(ty(0), 0) - sum(abs(ty(p)) * a_eps ** p for p in range(a_P)) - sum(a_gsum(l) * hp(l) for l in range(a_P)) - a_al(0, a_C, 1) * a_theta ** 2 * h ** 2 - a_sg * (log(Z) - sum(w(a) * ex(a) for a in range(a_q)) / Z)
            - sum((sum(w(a) * e(a, p) for a in range(a_q)) / Z) ** 2 / (4 * kk(p)) for p in range(a_F)) if sum(0 if 0 < kk(p) else 1 for p in range(a_F)) == 0 else -1)
assert all(0 <= a_slack(gp(a_Re, a_Ng, g)) for g in range(a_Ng))
a_value = show(sum((a_V(0, k) if k == 0 else abs(a_V(0, k))) * (a_r0 * a_S) ** k for k in range(a_P))
              + ((abs(a_c1) * a_S + abs(a_c3) * (a_Re + a_Re)) * (a_Re / a_Ng) + a_eps * (a_g1 * a_Re) + a_Re * (a_g1 * (a_Re / a_Ng) + a_r2 * a_S)) + a_r3 * a_S ** 2)

# One cell in static fields, from below: FE.SiteUp.
def uN(i: Nat) -> Nat: ...
def uR(i: Nat) -> Real: ...
def uth(j: Nat) -> Real: ...
def uW(j: Nat) -> Real: ...
def urho(j: Nat) -> Real: ...
def uE(j: Nat, n: Nat) -> Real: ...
def umass(a: Nat, r: Nat) -> Real: ...
def ums(i: Nat, r: Nat) -> Real: ...
def ulw(a: Nat) -> Real: ...
def umix(a: Nat) -> Real: ...
def udl(j: Nat) -> Real: ...
uK = uN(0)
uT = uN(1)
uH = uN(2)
uLev = uN(3)
uModes = uN(4)
uL = uR(0)
um0 = uR(1)
uA = uR(2)
uro = uR(3)
uc = dim * a_J
uB = uA * (real(uK) + 1) / 2
uHm = beta * a_J * (2 * real(dim) * uL)
def clip(x: Real) -> Real:
    return max(min(x, uL), -uL)
def cellA(f: Real, x: Real) -> Real:
    return x ** 4 - wl * x ** 2 + uc * clip(x) ** 2 - f * clip(x) - abs(wl) * (uA / 2) ** 2 - (0 if abs(x) + uA / 2 <= uL else abs(2 * uc * clip(x) - f) * (uA / 2))
def cellG(f: Real, x: Real) -> Real:
    return 4 * x ** 3 - 2 * wl * x + (2 * uc * clip(x) - f if abs(x) + uA / 2 <= uL else 0)
@table(uT + 1, uK + 1)
def upot(j: Nat, i: Nat) -> Real:
    return cellA(uth(j) / beta, pos(uA, uK + 1, i)) - (cellG(uth(j) / beta, pos(uA, uK + 1, i)) * (uA / 2)) ** 2
@table(uT + 1, uK + 1)
def ureq(j: Nat, i: Nat) -> Real:
    return 1 + abs(cellG(uth(j) / beta, pos(uA, uK + 1, i))) * (uA / 2) - cellA(uth(j) / beta, pos(uA, uK + 1, i))
@table(uT + 1)
def uk(j: Nat) -> Real:
    return 1 / (2 * uA ** 2) - urho(j)
@table(uT + 1, uLev + 1, uK + 1)
def uric(j: Nat, n: Nat, i: Nat) -> Real:
    return upot(j, i) - uE(j, n) + (0 if i == 0 else uk(j) - uk(j) ** 2 / (uk(j) + uric(j, n, i - 1)))
def utop(j: Nat) -> Real:
    return uE(j, uLev) + ((wl + 1) ** 2 / 2 + 1 / 2 + abs(uth(j) / beta) * uL)
assert 0 < uA and uA <= 1 and 0 < uT and 0 < uH and 0 <= uc and 0 <= uL and uL <= uB and wl <= 2 * uB ** 2
assert all(0 <= urho(j) and 0 <= uk(j)
           and all(uE(j, n) <= uB ** 4 - wl * uB ** 2 + uc * uL ** 2 - abs(uth(j) / beta) * uL
                   and all(ureq(j, i) + uE(j, n) <= urho(j) and uk(j) + uric(j, n, i) != 0 for i in range(uK + 1))
                   and 0 <= uric(j, n, uK) and sum(1 if uk(j) + uric(j, n, i) < 0 else 0 for i in range(uK)) <= n for n in range(uLev + 1))
           and all(uE(j, n) <= uE(j, n + 1) for n in range(uLev)) and 1 <= beta * utop(j)
           and sum((real(n) + 1) * (exp(-beta * uE(j, n)) - exp(-beta * uE(j, n + 1))) for n in range(uLev)) + 96 * (utop(j) * exp(-beta * uE(j, uLev))) <= exp(uW(j))
           for j in range(uT + 1))
def gbar(m: Real, n: Nat) -> Real:
    return 1 / (m + 39.478 * (real(n) + 1) ** 2 / beta)
def gaussD(g: Real) -> Real:
    return dim * a_t ** 2 * g / 2 + (6 * real(dim) ** 2 - 3 * real(dim)) * (1 / 4 + uro ** 2 / 6 + uro ** 3 / (1 - uro)) * a_t ** 4 * g ** 3
@table(a_q)
def uwt(a: Nat) -> Real:
    return exp(ulw(a)) / exp(2 * (sum(gbar(umass(a, 2 if n + 1 == 1 else (n + 1) % 2), n) * gaussD(gbar(umass(a, 2 if n + 1 == 1 else (n + 1) % 2), n)) for n in range(uModes)) + beta / 16 / uModes * gaussD(gbar(um0, 0))))
@table(uH)
def uHc(i: Nat) -> Real:
    return gp(uHm, uH, i)
@table(uH)
def uZ(i: Nat) -> Real:
    return sum(uwt(a) * exp(uHc(i) * a_s(a)) for a in range(a_q))
@table(uH)
def umu(i: Nat) -> Real:
    return sum(uwt(a) * exp(uHc(i) * a_s(a)) / uZ(i) * a_s(a) for a in range(a_q))
@table(uH, 2)
def ucurv(i: Nat, r: Nat) -> Real:
    return 1 / (4 * ums(i, r))
@table(uH)
def uz(i: Nat) -> Real:
    return log(uZ(i)) - umu(i) * uHc(i) + 2 * ucurv(i, 0) * (uHc(i) ** 2 - (uHm / uH) ** 2)
@table(uH)
def usl(i: Nat) -> Real:
    return umu(i) - 4 * ucurv(i, 0) * uHc(i)
@table(uH, uT + 1)
def uone(i: Nat, j: Nat) -> Real:
    return uW(j) - (uz(i) + usl(i) * uth(j) + (ucurv(i, 0) + ucurv(i, 1)) * (uth(j) ** 2 - udl(j)))
@table(uH, uT + 1)
def utwo(i: Nat, j: Nat) -> Real:
    return 2 * (ucurv(i, 0) - ucurv(i, 1)) * uth(j)
def uq(i: Nat, a: Nat) -> Real:
    return uwt(a) * exp(uHc(i) * a_s(a)) / uZ(i)
assert (uth(0) == -uth(uT) and 0 <= uth(uT)
        and all(uth(j) <= uth(j + 1) and (uth(j + 1) - uth(j)) ** 2 / 4 <= udl(j) and (uth(j + 1) - uth(j)) ** 2 / 4 <= udl(j + 1) for j in range(uT))
        and all((all(um0 <= ums(i, r) and ums(i, r) <= uR(4) and sum(uq(i, a) * (umass(a, r) - ums(i, r)) for a in range(a_q)) <= 0 for r in range(2))
                 and sum(uq(i, a) * ((umass(a, 2) - ums(i, 1)) / (umass(a, 2) + 39.479 / beta)) for a in range(a_q)) <= 0)
                and 0 < uZ(i) and 0 <= ucurv(i, 0) and 0 <= ucurv(i, 1) and uL + abs(usl(i)) + abs(2 * (ucurv(i, 0) - ucurv(i, 1))) * uth(uT) <= 2 * (ucurv(i, 0) + ucurv(i, 1)) * uth(uT)
                and all(uone(i, j) + uone(i, l) <= utwo(i, j) * uth(l) for j in range(uT + 1) for l in range(j + 1)) for i in range(uH)))
assert (0 < uModes and 0 < beta and 0 <= a_J and 0 < um0 and 0 < uro and uro < 1 and 0 <= uL and a_S <= uL and beta * a_J * gbar(um0, 0) * (2 * real(dim)) <= uro
        and all(um0 <= umass(a, r) for a in range(a_q) for r in range(3)))
@table(a_q, a_q)
def ugap(b: Nat, a: Nat) -> Real:
    return a_p(a) - exp(ulw(a)) * exp(2 * real(dim) * (-((a_t / (umass(a, 2) + 39.479 / beta) - a_t / (umass(b, 2) + 39.479 / beta)) ** 2 / 2) - umix(b)))
@table(a_q)
def ugap0(a: Nat) -> Real:
    return a_p(a) - exp(ulw(a)) * exp(2 * real(dim) * umix(a))
def uterm(g: Real, i: Nat, a: Nat) -> Real:
    return (g - abs(g) * (2 * (uHm / uN(5) * a_S))) * exp(gp(uHm, uN(5), i) * a_s(a))
assert (0 < dim and 0 < uN(5) and uHm / uN(5) * a_S <= 1 and all(0 < exp(ulw(a)) for a in range(a_q))
        and all(0 <= sum(uterm(ugap(b, a), i, a) for a in range(a_q)) for b in range(a_q) for i in range(uN(5)))
        and all(0 <= sum(uterm(ugap0(a), i, a) for a in range(a_q)) for i in range(uN(5))))
assert a_value < -beta * (0.625509612)

# The classical scalar lattice with sign -1: FE.Cert.
def b_N(i: Nat) -> Nat: ...
def b_Rs(i: Nat) -> Real: ...
def b_lp(a: Nat) -> Real: ...
def b_s(a: Nat) -> Real: ...
def b_B(c: Nat) -> Real: ...
def b_L(c: Nat) -> Real: ...
def b_ga(c: Nat) -> Real: ...
def b_Ga(c: Nat) -> Real: ...
def b_ub(p: Nat) -> Real: ...
def b_Qb(c: Nat) -> Real: ...
def b_wt(p: Nat) -> Real: ...
def b_V(c: Nat, k: Nat) -> Real: ...
def b_al(o: Nat, c: Nat, p: Nat) -> Real: ...
def b_mix(p: Nat, q: Nat) -> Real: ...
def b_extra(a: Nat, k: Nat) -> Real: ...
def b_uh(p: Nat, l: Nat) -> Real: ...
def b_g(b: Nat, l: Nat) -> Real: ...
def b_slot(c: Nat) -> Nat: ...
def b_big(b: Nat) -> Nat: ...
def b_o(c: Nat, k: Nat) -> Nat: ...
def b_wk(k: Nat) -> Nat: ...
def b_near(k: Nat) -> Nat: ...
def b_ps(m: Nat) -> Nat: ...
b_q = b_N(0)
b_C = b_N(1)
b_P = b_N(2)
b_Ng = b_N(3)
b_Nc = b_N(4)
b_r = b_N(5)
b_Ny = b_N(6)
b_Nh = b_N(7)
b_nb = b_N(8)
b_F = b_P + b_P
b_Mx = (4 * b_r + 1) ** dim
b_sg = real(-1)
b_J = real(0.5)
b_t = beta * b_J
b_S = b_Rs(0)
b_R = b_Rs(1)
b_c1 = b_Rs(2)
b_c2 = b_Rs(3)
b_c3 = b_Rs(4)
@table(b_q)
def b_p(a: Nat) -> Real:
    return exp(b_lp(a))
@table(b_C + 1)
def b_ky(c: Nat) -> Nat:
    return sum(b_wk(k) * b_o(c, k) for k in range(dim))
@table(b_C + 1)
def b_cd(c: Nat) -> Nat:
    return sum(b_o(c, k) * (4 * b_r + 1) ** k for k in range(dim))
@table(b_C + 1)
def b_cm(c: Nat) -> Nat:
    return sum((2 * b_r - b_o(c, k)) * (4 * b_r + 1) ** k for k in range(dim))
@table(b_Mx, dim)
def b_dg(m: Nat, k: Nat) -> Nat:
    return m // (4 * b_r + 1) ** k % (4 * b_r + 1)
@table(b_C + 1)
def b_nn(b: Nat) -> Real:
    return sum(real(1) if b_near(k) == b else 0 for k in range(dim))
def b_ra(c: Nat, b: Nat) -> Real:
    return ((real(1) if c == b_C else 0) + b_L(c)) * b_B(b) - b_L(c) * (real(1) if b == b_C else 0)
def b_rb(c: Nat, b: Nat) -> Real:
    return b_ra(c, b) if b_ky(c) + b_ky(b) <= b_ky(0) + b_ky(b_C) else 0
def b_rc(c: Nat, b: Nat) -> Real:
    return b_ga(c) * b_B(b) - (real(1) if c == b_C else 0) * b_Ga(b)
def b_Q(c: Nat, b: Nat) -> Real:
    return (b_sg * b_t * b_nn(b) - b_c1 * b_B(b) - b_c2 * (real(1) if b == b_C else 0) if c == b_C else 0) + b_B(c) * (b_Ga(b) - b_c3 * b_B(b))
def b_rd(c: Nat, b: Nat) -> Real:
    return (b_Q(c, b) + b_Q(b, c)) / 2
@table(b_Mx)
def b_at(m: Nat) -> Nat:
    return b_ps(m) % (b_C + 1)
b_r0 = sum(abs(sum(b_ra(c, b_at(m - b_cd(c))) if b_cd(c) + b_cd(b_at(m - b_cd(c))) == m else 0 for c in range(b_C + 1))) for m in range(b_Mx))
b_r1 = sum(abs(sum(b_rb(c, b_at(m - b_cd(c))) if b_cd(c) + b_cd(b_at(m - b_cd(c))) == m else 0 for c in range(b_C + 1))) for m in range(b_Mx))
b_r2 = sum(abs(sum(b_rc(c, b_at(m - b_cd(c))) if b_cd(c) + b_cd(b_at(m - b_cd(c))) == m else 0 for c in range(b_C + 1))) for m in range(b_Mx))
b_r3 = sum(abs(sum(b_rd(c, b_at(m - b_cm(c))) if b_cm(c) + b_cd(b_at(m - b_cm(c))) == m else 0 for c in range(b_C + 1))) for m in range(b_Mx))
b_B1 = sum(abs(b_B(c)) for c in range(b_C + 1))
b_L1 = sum(abs(b_L(c)) for c in range(b_C + 1))
b_g1 = sum(abs(b_ga(c)) for c in range(b_C + 1))
b_Re = b_B1 * b_S
def b_R0(r: Real) -> Real:
    return r * b_S + b_Re / b_Ng + b_L1 * (b_Re / b_Ng)
b_eps = b_R0(b_r1)
@table(2, b_F)
def b_K(o: Nat, p: Nat) -> Real:
    return 1 / sum(1 / b_al(o, c, p) for c in range(b_C + 1))
assert ((0 < b_q and 3 <= b_P and 0 < b_Ng and 0 < b_Nc) and (b_ub(0) == 1 and b_ub(1) == 0 and b_B(b_C) == 0 and b_L(b_C) == 0 and b_ga(b_C) == 0)
        and all(0 < b_p(a) and abs(b_s(a)) <= b_S for a in range(b_q)) and all(0 < b_al(o, c, p) for o in range(2) for c in range(b_C + 1) for p in range(b_F))
        and all(0 < b_K(1, p) and 0 < b_wt(p) for p in range(b_F)) and b_B1 <= 1 and b_Re + b_r0 * b_S + b_R0(b_r0) <= b_R)
assert (all(b_o(b_C, k) == b_r and b_near(k) < b_C + 1 and all(b_o(b_near(k), j) == b_r + (1 if j == k else 0) for j in range(dim)) for k in range(dim))
        and all(b_ky(c + 1) < b_ky(c) for c in range(b_C)) and all(b_at(b_cd(b)) == b for b in range(b_C + 1))
        and all(b_cd(c) + b_cd(b) < b_Mx and b_cm(c) + b_cd(b) < b_Mx
                and all(b_dg(b_cd(c) + b_cd(b), k) == b_o(c, k) + b_o(b, k) and b_dg(b_cm(c) + b_cd(b), k) + b_o(c, k) == b_o(b, k) + 2 * b_r for k in range(dim))
                for c in range(b_C + 1) for b in range(b_C + 1)))
def b_Nm(p: Nat, q: Nat) -> Real:
    return b_mix(p, q) if 3 <= p and q < 3 else 0
@table(b_C, b_P, b_P)
def b_T(c: Nat, p: Nat, k: Nat) -> Real:
    return sum(b_V(c + 1, j) * choose(j, p) * b_L(c) ** p if j - p == k else 0 for j in range(b_P))
def b_X(c: Nat, p: Nat, k: Nat) -> Real:
    return (-b_ga(c) if k == 1 else 0) if p == 0 else b_T(c, p, k)
@table(b_C, b_P, b_P)
def b_x0(c: Nat, q: Nat, k: Nat) -> Real:
    return b_X(c, q, k) + sum(b_Nm(p, q) * b_X(c, p, k) for p in range(b_P))
@table(b_C, b_F, b_P)
def b_x(c: Nat, p: Nat, k: Nat) -> Real:
    return (0 if p < b_P else b_x0(c, p - b_P, k)) if b_slot(c) < b_nb else (b_x0(c, p, k) if p < b_P else 0)
def b_cost(o: Nat, c: Nat, k: Nat) -> Real:
    return sum(b_al(o, c, p) * sum(b_x(c, p, i) * b_x(c, p, j) if i + j == k else 0 for i in range(b_P) for j in range(b_P)) for p in range(b_F))
@table(b_C, 2, b_P + b_P)
def b_step(c: Nat, o: Nat, k: Nat) -> Real:
    return ((b_V(c, k) - sum(b_ub(p) * b_T(c, p, k) for p in range(b_P)) if o == 0 else (b_Qb(c) if k == 0 else 0)) if k < b_P else 0) - b_cost(o, c, k)
@table(b_Nc, b_P + b_P, b_P + b_P)
def b_tay(i: Nat, p: Nat, k: Nat) -> Real:
    return choose(k, p) * gp(b_R, b_Nc, i) ** (k - p)
@table(b_P + b_P)
def b_dp(p: Nat) -> Real:
    return (b_R / b_Nc) ** p
def b_gg(c: Nat, l: Nat) -> Real:
    return b_g(b_slot(c), l) if b_slot(c) < b_nb else 0
@table(b_P)
def b_gsum(l: Nat) -> Real:
    return sum(1 * b_gg(c, l) for c in range(b_C))
@table(b_nb, b_P, b_F)
def b_joint(b: Nat, l: Nat, k: Nat) -> Real:
    return (b_step(b_big(b), 0, k) if l == 0 else 0) + ((b_gg(b_big(b), l) if k == 0 else 0) - sum(b_uh(p, l) * b_x0(b_big(b), p, k) for p in range(b_P)) if k < b_P else 0)
@table(b_nb, b_Ny, b_F, b_P)
def b_half(b: Nat, i: Nat, p: Nat, l: Nat) -> Real:
    return sum(b_joint(b, l, k) * (choose(k, p) * gp(b_R, b_Ny, i) ** (k - p)) for k in range(b_F))
@table(b_Nh, b_P, b_P)
def b_tah(j: Nat, q: Nat, l: Nat) -> Real:
    return choose(l, q) * gp(b_Re, b_Nh, j) ** (l - q)
@table(b_F)
def b_dy(p: Nat) -> Real:
    return (b_R / b_Ny) ** p
@table(b_P)
def b_dh(q: Nat) -> Real:
    return (b_Re / b_Nh) ** q
def b_both(b: Nat, i: Nat, j: Nat, p: Nat, q: Nat) -> Real:
    return sum(b_half(b, i, p, l) * b_tah(j, q, l) for l in range(b_P))
assert (all((o == 0 and b_slot(c) < b_nb and b_big(b_slot(c)) == c) or ((o == 1 or b_nb <= b_slot(c))
            and all(0 <= 2 * max(sum(b_step(c, o, k) * b_tay(i, 0, k) for k in range(b_F)), 0) - sum(abs(sum(b_step(c, o, k) * b_tay(i, p, k) for k in range(b_F))) * b_dp(p) for p in range(b_F)) for i in range(b_Nc)))
            for c in range(b_C) for o in range(2))
        and 0 < b_Ny and 0 < b_Nh
        and all(sum(sum(abs(b_both(b, i, j, p, q)) * b_dh(q) for q in range(b_P)) * b_dy(p) for p in range(b_F)) <= 2 * b_both(b, i, j, 0, 0) for b in range(b_nb) for i in range(b_Ny) for j in range(b_Nh)))
b_theta = sum(abs(b_ga(c) * b_L(b) if c <= b else 0) for c in range(b_C) for b in range(b_C))
b_Qmax = sum(b_Qb(c) for c in range(b_C)) + b_al(1, b_C, 1) * (b_theta * b_Re) ** 2
@table(b_q)
def b_logp(a: Nat) -> Real:
    return log(b_p(a))
@table(b_P, b_P)
def b_ch(k: Nat, p: Nat) -> Real:
    return choose(k, p)
@table(b_F, b_F)
def b_wr(p: Nat, r: Nat) -> Real:
    return b_wt(r) / b_wt(p)
def b_slack(h: Real) -> Real:
    @table(b_q, b_P)
    def E(a: Nat, p: Nat) -> Real:
        return h if p == 0 else (b_s(a) - h) ** p - b_ub(p)
    @table(b_q, b_P)
    def e0(a: Nat, p: Nat) -> Real:
        return E(a, p) - sum(b_Nm(p, q) * E(a, q) for q in range(3))
    @table(b_P)
    def hp(k: Nat) -> Real:
        return h ** k
    @table(b_P)
    def uh(p: Nat) -> Real:
        return sum(b_uh(p, l) * hp(l) for l in range(b_P))
    @table(b_q, b_F)
    def e(a: Nat, p: Nat) -> Real:
        return e0(a, p) if p < b_P else e0(a, p - b_P) - uh(p - b_P)
    @table(b_q)
    def ex(a: Nat) -> Real:
        return 0 if 0 < b_sg else sum(b_extra(a, k) * hp(k) for k in range(b_P))
    @table(b_q)
    def w(a: Nat) -> Real:
        return exp(b_logp(a) + b_sg * (b_c1 * h * b_s(a) + b_c2 * b_s(a) ** 2 + b_c3 * h ** 2) + ex(a))
    Z = sum(w(a) for a in range(b_q))
    @table(b_q)
    def f(a: Nat) -> Real:
        return w(a) * phi(sqrt(b_Qmax * sum(e(a, p) ** 2 / b_K(1, p) for p in range(b_F)))) / Z
    @table(b_q, b_F)
    def fe(a: Nat, p: Nat) -> Real:
        return f(a) * e(a, p)
    @table(b_F)
    def kk(p: Nat) -> Real:
        return b_K(0, p) - (sum(abs(sum(fe(a, p) * e(a, r) for a in range(b_q))) * b_wr(p, r) for r in range(b_F)) if 0 < b_sg else 0)
    def ty(p: Nat) -> Real:
        return sum(b_V(b_C, k) * (b_ch(k, p) * hp(k - p)) for k in range(b_P))
    return (2 * max(ty(0), 0) - sum(abs(ty(p)) * b_eps ** p for p in range(b_P)) - sum(b_gsum(l) * hp(l) for l in range(b_P)) - b_al(0, b_C, 1) * b_theta ** 2 * h ** 2 - b_sg * (log(Z) - sum(w(a) * ex(a) for a in range(b_q)) / Z)
            - sum((sum(w(a) * e(a, p) for a in range(b_q)) / Z) ** 2 / (4 * kk(p)) for p in range(b_F)) if sum(0 if 0 < kk(p) else 1 for p in range(b_F)) == 0 else -1)
assert all(0 <= b_slack(gp(b_Re, b_Ng, g)) for g in range(b_Ng))
b_value = show(sum((b_V(0, k) if k == 0 else abs(b_V(0, k))) * (b_r0 * b_S) ** k for k in range(b_P))
              + ((abs(b_c1) * b_S + abs(b_c3) * (b_Re + b_Re)) * (b_Re / b_Ng) + b_eps * (b_g1 * b_Re) + b_Re * (b_g1 * (b_Re / b_Ng) + b_r2 * b_S)) + b_r3 * b_S ** 2)

# The trial cell: FE.SiteDown.
def dN(i: Nat) -> Nat: ...
def dR(i: Nat) -> Real: ...
def dh0(x: Nat, y: Nat) -> Real: ...
def dO0(x: Nat, a: Nat) -> Real: ...
def dX(x: Nat) -> Real: ...
dK = dN(0)
dm = dN(1)
dr = dN(2)
dk0 = dN(3)
dL = dR(0)
dgam = dR(1)
dcg = dR(2)
dA = dR(3)
dro = dR(4)
da2 = dR(5)
du0 = dR(6)
dum = dR(7)
dM = real(2) ** dm
d2 = 2 * real(dim)
def dh(x: Nat, y: Nat) -> Real:
    return dh0(min(x, y), max(x, y))
ddel = beta / dM / real(2) ** dr
dhb = ddel * sum(abs(dh(x, y)) for x in range(dK) for y in range(dK))
dbm = beta / dM * b_J / 2 * (d2 * dL)
def Icos(c4: Real, c2: Real, c1: Real, c0: Real, m: Real) -> Real:
    return (2 * (c4 * dL ** 5 / 5 + c2 * dL ** 3 / 3 + c0 * dL) if m == 0 else
            ((4 * c4 * dL ** 3 + 2 * c2 * dL) * (cos(m * pi) + 1) + c1 * (cos(m * pi) - 1)) / (m * pi / (2 * dL)) ** 2 - 24 * c4 * dL * (cos(m * pi) + 1) / (m * pi / (2 * dL)) ** 4)
def El(k: Real, c4: Real, c2: Real, c1: Real, a: Real, b: Real) -> Real:
    return (Icos(c4, c2, c1, 0 + k * (a + 1) * (b + 1) * (pi / (2 * dL)) ** 2, a - b) - Icos(c4, c2, c1, 0 - k * (a + 1) * (b + 1) * (pi / (2 * dL)) ** 2, a + b + 2)) / 2
@table(dK, dK)
def dU(x: Nat, a: Nat) -> Real:
    return dO0(x, a) - sum(sum(dO0(x, b) * dU(y, b) for b in range(dK)) / sum(dU(y, b) * dU(y, b) for b in range(dK)) * dU(y, a) for y in range(x))
@table(dK, dK)
def dO(x: Nat, a: Nat) -> Real:
    return dU(x, a) / sqrt(dL * sum(dU(x, b) * dU(x, b) for b in range(dK)))
@table(dK, dK)
def dHO(a: Nat, y: Nat) -> Real:
    return sum(El(1 / 2, 1, dim * b_J - wl, 0, a, b) * dO(y, b) for b in range(dK))
@table(dK, dK)
def dXO(a: Nat, y: Nat) -> Real:
    return sum(El(0, 0, 0, 1, a, b) * dO(y, b) for b in range(dK))
@table(dK, dK)
def dD(x: Nat, y: Nat) -> Real:
    return sum(dO(x, a) * dXO(a, y) for a in range(dK)) - (dX(x) if x == y else 0)
@table(dr + 1, dK, dK)
def dTn(l: Nat, x: Nat, y: Nat) -> Real:
    return (real(1) if x == y else 0) - ddel * dh(x, y) if l == 0 else sum(dTn(l - 1, x, z) * dTn(l - 1, z, y) for z in range(dK))
@table(dK, dK)
def dT(x: Nat, y: Nat) -> Real:
    return min(dTn(dr, x, y), dTn(dr, dK - (x + 1), dK - (y + 1))) - dK * (real(2) ** dr * dhb ** 2)
def dgm(i: Nat) -> Real:
    return dA * dro ** i - (dR(9) if i == 0 else 0)
dsum = sum(dgm(j) for j in range(2 ** dm))
@table(2 ** dm)
def dG(i: Nat) -> Real:
    return (dgm(i) + dgm((2 ** dm - i) % 2 ** dm)) / 2 - dsum / dM
assert (0 < dL and 0 < dgam and 0 <= dcg and 0 < da2 and 0 < du0 and 0 <= dum and b_S <= dL and dhb <= 1 and dbm * (dL + dL) <= 1
        and 0 <= 1 + d2 * ((1 - dum * dL ** 2) / du0 - 1))
assert (psd(dK, lambda x, y: dh(x, y))
        and psd(dK, lambda x, y: dh(x, y) - 1 * (sum(dO(x, a) * dHO(a, y) for a in range(dK)) + ((dim * b_J * dgam + dcg * (beta / dM * b_J / 2 * d2) ** 2) * dX(x) ** 2 + dR(8) if x == y else 0))
                - dim * b_J * (1 + 1 / dgam) * sum(dD(z, x) * dD(z, y) for z in range(dK)))
        and psd(dK, lambda x, y: dh(x, y) * (dX(x) - dX(y)) ** 2 / 2 + (dcg - sum(abs(dh(x, z)) * dbm ** 2 * (dX(x) - dX(z)) ** 4 / 19 for z in range(dK)) if x == y else 0)))
assert (all(0 <= dT(x, y) for x in range(dK) for y in range(dK)) and all(0 < sum(dU(x, b) * dU(x, b) for b in range(dK)) for x in range(dK))
        and all(abs(dX(x)) <= dL and dX(dK - (x + 1)) == -dX(x) for x in range(dK)))
assert 2 * dM * sum(dG(i) ** 2 for i in range(2 ** dm)) <= da2 * b_t ** 2 and psd(2 ** dm, lambda i, j: dG((2 ** dm - i + j) % 2 ** dm) + (dum if i == j else 0))
@table(2 * dk0 + 5, 2 * dk0 + 5)
def dch(k: Nat, j: Nat) -> Real:
    return choose(k, j)
@table(dm + 1)
def dpw(l: Nat) -> Real:
    return dro ** 2 ** (l - 1)
@table(dm + 1, 2, 2 * dk0 + 5, dK, dK)
def dMo(l: Nat, o: Nat, k: Nat, x: Nat, y: Nat) -> Real:
    return ((dX(x) / dM) ** k * (1 if o == 0 else dX(x)) * dT(x, y) if l == 0 else
            sum(dch(k, j) * (dMo(l - 1, o, j, x, z) * dMo(l - 1, 0, k - j, z, y) + (0 if o == 0 else dpw(l) * (dMo(l - 1, 0, j, x, z) * dMo(l - 1, o, k - j, z, y))))
                for z in range(dK) for j in range(k + 1)))
def dmu(k: Nat) -> Real:
    return (du0 ** 2 / (1 + da2)) ** dim * ((1 + d2 * (1 / du0 - 1)) * sum(1 * dMo(dm, 0, k, a, a) for a in range(dK))
            + d2 / du0 * (dA * sum(dX(a) * dMo(dm, 1, k, a, a) for a in range(dK)) - dR(9) * sum(dX(a) ** 2 * dMo(dm, 0, k, a, a) for a in range(dK)) - dsum * sum(1 * dMo(dm, 0, k + 2, a, a) for a in range(dK))))
assert all(sum(b_p(a) * b_s(a) ** (2 * k) for a in range(b_q)) <= dmu(2 * k) for k in range(dk0 + 1)) and b_S ** 2 * dmu(2 * dk0) <= dmu(2 * (dk0 + 1))
assert all(b_lp(b_q - (a + 1)) == b_lp(a) and b_s(b_q - (a + 1)) == -b_s(a) for a in range(b_q))
assert b_value < beta * ((0.625722050) + dR(8))
```

The certificate's arrays, by value or by size: uN = [14347, 696, 5272, 5, 100000, 200000]; uR = [2.186025403784435, 3.0937521101002114, 0.0004314852897399869, 0.26278041297433496, 14.51039350553826]; uth: 697; udl: 697; uW: 697; uE: 697 × 6; urho: 697; umass: 6 × 3; ums: 5272 × 2; ulw: 6; umix: 6; a_N = [6, 3200, 11, 1666666, 600, 16, 360, 300, 12]; a_Rs = [1.1362797246727543, 0.8273508651418426, 5.961544174861162, 0.2827120159952179, -2.980772087430581]; a_lp: 6; a_s: 6; a_B: 3201; a_L: 3201; a_ga: 3201; a_Ga: 3201; a_ub: 11; a_Qb: 3200; a_wt: 22; a_V: 3201 × 11; a_al: 2 × 3201 × 22; a_uh: 11 × 11; a_g: 12 × 11; a_big = [1942, 2393, 2394, 2417, 2418, 2419, 2448, 3135, 3166, 3167, 3168, 3199]; a_slot: 3200; a_mix: 11 × 3; a_extra: 6 × 11; a_o: 3201 × 3; a_wk = [1, 64, 4096]; a_near = [3199, 3167, 2418]; a_ps: 274625; dN = [108, 9, 62, 4]; dR: 10; dh0: 108 × 108; dX: 108; dO0: 108 × 108; b_N = [5, 2709, 13, 2000000, 600, 16, 360, 300, 14]; b_Rs = [0.9155673521692425, 0.6519623563360969, -6.047736406829683, -0.2777848055375752, 3.0238682034148416]; b_lp = [-3.5897867109565507, -1.3606640931626128, -0.7795907669658166, -1.3606640931626128, -3.5897867109565507]; b_s = [-0.9155673521692425, -0.4825117380666436, 0.0, 0.4825117380666436, 0.9155673521692425]; b_B: 2710; b_L: 2710; b_ga: 2710; b_Ga: 2710; b_ub: 13; b_Qb: 2709; b_wt: 26; b_V: 2710 × 13; b_al: 2 × 2710 × 26; b_uh: 13 × 13; b_g: 14 × 13; b_big = [1514, 1947, 1948, 1949, 1971, 1972, 1973, 2002, 2646, 2676, 2677, 2678, 2707, 2708]; b_slot: 2709; b_mix: 13 × 3; b_extra: 5 × 13; b_o: 2710 × 3; b_wk = [1, 64, 4096]; b_near = [2708, 2677, 1972]; b_ps: 274625.

The calls to `show` printed:

```text
[-1.251019231013781517433349 +/- 5.20e-26]
[-0.07452842503259338399669163 +/- 1.49e-27]
```

## Proof

Comments that start with `-->` or `/->` are Lean's own output: what is new in the first goal and its hypotheses before the next tactic, apart from very long entries. In them, … is a subterm that hasn't changed since that goal or hypothesis was last shown.

```lean
/-! ## Finite-dimensional linear algebra: Peierls sums and Hölder's inequality for traces -/
noncomputable section
open Finset Real Filter Topology
namespace FE
section
variable {α κ : Type} [Fintype α] [DecidableEq α] [Fintype κ] [DecidableEq κ]

def ON (v : κ → α → ℝ) : Prop := ∀ k l, ∑ x, v k x * v l x = if k = l then 1 else 0
def bf (A : α → α → ℝ) (u v : α → ℝ) : ℝ := ∑ x, ∑ y, u x * A x y * v y
/-- Every Peierls sum of the exponent `E` is at most `Z`. -/
def PB (E : (α → ℝ) → ℝ) (Z : ℝ) : Prop := ∀ v : α → α → ℝ, ON v → ∑ k, exp (E (v k)) ≤ Z

lemma ON.sq {v : κ → α → ℝ} (h : ON v) (k : κ) : ∑ x, v k x ^ 2 = 1 := by
  simpa [pow_two] using h k k

lemma ON.flip {v : α → α → ℝ} (h : ON v) : ON (fun x k => v k x) := by
  have h1 : Matrix.of v * (Matrix.of v).transpose = 1 := by
    ext k l; /-> k l : α  ⊢ (Matrix.of v * (Matrix.of v).transpose) k l = 1 k l -/ simpa [Matrix.mul_apply, Matrix.one_apply] using h k l
  have h2 := mul_eq_one_comm.1 h1
  --> h2 : (Matrix.of v).transpose * Matrix.of v = 1
  intro x y
  --> x y : α  ⊢ ∑ x_1, (fun x k => v k x) x x_1 * (fun x k => v k x) y x_1 = if x = y then 1 else 0
  simpa [Matrix.mul_apply, Matrix.one_apply] using congrFun (congrFun h2 x) y

lemma ON.inner {v : κ → α → ℝ} (h : ON v) (c d : κ → ℝ) :
    ∑ x, (∑ k, c k * v k x) * (∑ k, d k * v k x) = ∑ k, c k * d k := by
  simp_rw [sum_mul_sum]
  --> ⊢ ∑ x, ∑ i, ∑ j, c i * v i x * (d j * v j x) = ∑ k, c k * d k
  rw [sum_comm]; refine sum_congr rfl fun k _ => ?_
  --> k : κ;  x✝ : k ∈ univ  ⊢ ∑ x, ∑ j, c k * v k x * (d j * v j x) = c k * d k
  rw [sum_comm]
  --> ⊢ ∑ y, ∑ x, c k * v k x * (d y * v y x) = c k * d k
  have : ∀ l, ∑ x, c k * v k x * (d l * v l x) = c k * d l * ∑ x, v k x * v l x := by
    intro l; rw [mul_sum]; /-> l : κ  ⊢ ∑ x, c k * v k x * (d l * v l x) = ∑ i, c k * d l * (v k i * v l i) -/ exact sum_congr rfl fun _ _ => by ring
  simp [this, h k]

lemma ON.norm {v : κ → α → ℝ} (h : ON v) (c : κ → ℝ) :
    ∑ x, (∑ k, c k * v k x) ^ 2 = ∑ k, c k ^ 2 := by
  simpa [pow_two] using h.inner c c

lemma ON.coef {v : κ → α → ℝ} (h : ON v) (c : κ → ℝ) (l : κ) :
    ∑ x, (∑ k, c k * v k x) * v l x = c l := by
  simpa using h.inner c (fun k => if k = l then 1 else 0)

lemma ON.bessel {v : κ → α → ℝ} (h : ON v) (u : α → ℝ) :
    ∑ k, (∑ x, u x * v k x) ^ 2 ≤ ∑ x, u x ^ 2 := by
  set c := fun k => ∑ x, u x * v k x with hc
  have h1 := h.norm c
  --> h1 : ∑ x, (∑ k, c k * v k x) ^ 2 = ∑ k, c k ^ 2
  have h2 : ∑ x, u x * (∑ k, c k * v k x) = ∑ k, c k ^ 2 := by
    simp_rw [mul_sum]; rw [sum_comm]; refine sum_congr rfl fun k _ => ?_
    --> k : κ;  x✝ : k ∈ univ  ⊢ ∑ x, u x * (c k * v k x) = c k ^ 2
    rw [pow_two, mul_sum]; /-> ⊢ ∑ x, u x * (c k * v k x) = ∑ i, c k * (u i * v k i) -/ exact sum_congr rfl fun _ _ => by ring
  have h3 : ∑ x, 2 * (u x * (∑ k, c k * v k x)) ≤ ∑ x, (u x ^ 2 + (∑ k, c k * v k x) ^ 2) :=
    sum_le_sum fun x _ => by nlinarith [sq_nonneg (u x - ∑ k, c k * v k x)]
  rw [← mul_sum, sum_add_distrib] at h3
  --> h3 : 2 * ∑ i, u i * ∑ k, c k * v k i ≤ ∑ x, u x ^ 2 + ∑ x, (∑ k, c k * v k x) ^ 2
  change ∑ k, c k ^ 2 ≤ _
  --> ⊢ ∑ k, c k ^ 2 ≤ ∑ x, u x ^ 2
  linarith

lemma spectral (A : α → α → ℝ) (hA : ∀ x y, A x y = A y x) :
    ∃ (v : α → α → ℝ) (l : α → ℝ), ON v ∧ ∀ x y, A x y = ∑ k, l k * v k x * v k y := by
  have hH : (Matrix.of A).IsHermitian := by ext x y; /-> x y : α  ⊢ (Matrix.of A).conjTranspose x y = Matrix.of A x y -/ simp [hA x y]
  have hv : ON (fun k x => hH.eigenvectorBasis k x) := by
    intro k l
    --> k l : α
    --> ⊢ ∑ x, (fun k x => (hH.eigenvectorBasis k).ofLp x) k x * (fun k x => (hH.eigenvectorBasis k).ofLp x) l x = if k = l then 1 else 0
    have := orthonormal_iff_ite.1 hH.eigenvectorBasis.orthonormal k l
    --> this : inner ℝ (hH.eigenvectorBasis k) (hH.eigenvectorBasis l) = if k = l then 1 else 0
    rw [← this, PiLp.inner_apply]; /-> ⊢ … = ∑ i, inner ℝ ((hH.eigenvectorBasis k).ofLp i) ((hH.eigenvectorBasis l).ofLp i) -/ simp [mul_comm]
  refine ⟨_, hH.eigenvalues, hv, fun x y => ?_⟩
  --> x y : α
  --> ⊢ A x y = ∑ k, hH.eigenvalues k * (hH.eigenvectorBasis k).ofLp x * (hH.eigenvectorBasis k).ofLp y
  have h1 : ∀ k, hH.eigenvalues k * hH.eigenvectorBasis k x = ∑ z, A x z * hH.eigenvectorBasis k z := by
    intro k
    --> k : α
    simpa [Matrix.mulVec, dotProduct] using (congrFun (hH.mulVec_eigenvectorBasis k) x).symm
  simp_rw [h1]
  --> ⊢ A x y = ∑ x_1, (∑ x_2, A x x_2 * (hH.eigenvectorBasis x_1).ofLp x_2) * (hH.eigenvectorBasis x_1).ofLp y
  exact (hv.flip.coef (A x) y).symm

lemma bf_spec {A : α → α → ℝ} {v : κ → α → ℝ} {l : κ → ℝ} (h : ∀ x y, A x y = ∑ k, l k * v k x * v k y)
    (u w : α → ℝ) : bf A u w = ∑ k, l k * ((∑ x, u x * v k x) * ∑ x, w x * v k x) := by
  simp_rw [bf, h, sum_mul_sum, mul_sum, sum_mul]
  --> ⊢ ∑ x, ∑ x_1, ∑ i, u x * (l i * v i x * v i x_1) * w x_1 = ∑ x, ∑ x_1, ∑ i, l x * (u x_1 * v x x_1 * (w i * v x i))
  conv_rhs => rw [sum_comm]
  --> ⊢ ∑ x, ∑ x_1, ∑ i, u x * (l i * v i x * v i x_1) * w x_1 = ∑ y, ∑ x, ∑ i, l x * (u y * v x y * (w i * v x i))
  refine sum_congr rfl fun x _ => ?_
  --> x : α;  x✝ : x ∈ univ
  --> ⊢ ∑ x_1, ∑ i, u x * (l i * v i x * v i x_1) * w x_1 = ∑ x_1, ∑ i, l x_1 * (u x * v x_1 x * (w i * v x_1 i))
  rw [sum_comm]; /-> ⊢ ∑ y, ∑ x_1, u x * (l y * v y x * v y x_1) * w x_1 = ∑ x_1, ∑ i, l x_1 * (u x * v x_1 x * (w i * v x_1 i)) -/ exact sum_congr rfl fun _ _ => sum_congr rfl fun _ _ => by ring

lemma bf_eig {A v : α → α → ℝ} {l : α → ℝ} (hv : ON v) (h : ∀ x y, A x y = ∑ k, l k * v k x * v k y)
    (k : α) : bf A (v k) (v k) = l k := by
  simp [bf_spec h, hv k]

lemma pow_spec {A : Matrix α α ℝ} {v : α → α → ℝ} {l : α → ℝ} (hv : ON v)
    (h : ∀ x y, A x y = ∑ k, l k * v k x * v k y) (n : ℕ) (x y : α) :
    (A ^ n) x y = ∑ k, l k ^ n * v k x * v k y := by
  induction n generalizing y with
  --> ⊢ (A ^ 0) x y = ∑ k, l k ^ 0 * v k x * v k y
  | zero => simpa [Matrix.one_apply] using (hv.flip x y).symm
  | succ n ih =>
    --> ih : ∀ (y : α), (A ^ n) x y = ∑ k, l k ^ n * v k x * v k y
    --> ⊢ (A ^ (n + 1)) x y = ∑ k, l k ^ (n + 1) * v k x * v k y
    have h' : ∀ z, A z y = ∑ k, l k * v k y * v k z := fun z => by
      --> z : α  ⊢ A z y = ∑ k, l k * v k y * v k z
      rw [h]; /-> ⊢ ∑ k, l k * v k z * v k y = ∑ k, l k * v k y * v k z -/ exact sum_congr rfl fun _ _ => by ring
    simp_rw [pow_succ, Matrix.mul_apply, ih, h']
    --> ⊢ ∑ x_1, (∑ k, l k ^ n * v k x * v k x_1) * ∑ k, l k * v k y * v k x_1 = ∑ x_1, l x_1 ^ n * l x_1 * v x_1 x * v x_1 y
    rw [hv.inner]; /-> ⊢ ∑ k, l k ^ n * v k x * (l k * v k y) = ∑ x_1, l x_1 ^ n * l x_1 * v x_1 x * v x_1 y -/ exact sum_congr rfl fun _ _ => by ring

lemma trace_spec {A : Matrix α α ℝ} {v : α → α → ℝ} {l : α → ℝ} (hv : ON v)
    (h : ∀ x y, A x y = ∑ k, l k * v k x * v k y) (n : ℕ) : (A ^ n).trace = ∑ k, l k ^ n := by
  simp_rw [Matrix.trace, Matrix.diag, pow_spec hv h]
  --> ⊢ ∑ x, ∑ k, l k ^ n * v k x * v k x = ∑ k, l k ^ n
  rw [sum_comm]; /-> ⊢ ∑ y, ∑ x, l y ^ n * v y x * v y x = ∑ k, l k ^ n -/ simp [mul_assoc, ← mul_sum, hv _ _]

lemma peierls {A v : α → α → ℝ} {l : α → ℝ} (hv : ON v) (h : ∀ x y, A x y = ∑ k, l k * v k x * v k y)
    {f : ℝ → ℝ} (hf : ConvexOn ℝ Set.univ f) (h0 : ∀ x, 0 ≤ f x) {u : κ → α → ℝ} (hu : ON u) :
    ∑ j, f (bf A (u j) (u j)) ≤ ∑ k, f (l k) := by
  calc _ ≤ ∑ j, ∑ k, (∑ x, u j x * v k x) ^ 2 * f (l k) := sum_le_sum fun j _ => by
        --> j : κ;  x✝ : j ∈ univ  ⊢ f (bf A (u j) (u j)) ≤ ∑ k, (∑ x, u j x * v k x) ^ 2 * f (l k)
        have := hf.map_sum_le (t := univ) (w := fun k => (∑ x, u j x * v k x) ^ 2) (p := l)
          (fun _ _ => sq_nonneg _) ((hv.flip.norm (u j)).trans (hu.sq j)) (by simp)
        --> this : f (∑ i, (∑ x, u j x * v i x) ^ 2 • l i) ≤ ∑ i, (∑ x, u j x * v i x) ^ 2 • f (l i)
        rw [bf_spec h]; /-> ⊢ f (∑ k, l k * ((∑ x, u j x * v k x) * ∑ x, u j x * v k x)) ≤ ∑ k, (∑ x, u j x * v k x) ^ 2 * f (l k) -/ simpa [pow_two, mul_comm] using this
    _ ≤ _ := by
      rw [sum_comm]; refine sum_le_sum fun k _ => ?_
      --> k : α;  x✝ : k ∈ univ  ⊢ ∑ x, (∑ x_1, u x x_1 * v k x_1) ^ 2 * f (l k) ≤ f (l k)
      rw [← sum_mul]; refine mul_le_of_le_one_left (h0 _) ?_
      --> ⊢ ∑ i, (∑ x, u i x * v k x) ^ 2 ≤ 1
      simpa [mul_comm, hv.sq k] using hu.bessel (v k)

def mprod (A : ℕ → Matrix α α ℝ) : ℕ → Matrix α α ℝ
  | 0 => 1
  | n + 1 => mprod A n * A n

lemma mprod_const (A : Matrix α α ℝ) (n : ℕ) : mprod (fun _ => A) n = A ^ n := by
  induction n <;> simp [mprod, pow_succ, *]

lemma mprod_two (A : ℕ → Matrix α α ℝ) (n : ℕ) :
    mprod A (2 * n) = mprod (fun s => A (2 * s) * A (2 * s + 1)) n := by
  induction n with
  --> ⊢ mprod A (2 * 0) = mprod (fun s => A (2 * s) * A (2 * s + 1)) 0
  | zero => rfl
  --> ih : mprod A (2 * n) = mprod (fun s => A (2 * s) * A (2 * s + 1)) n
  --> ⊢ mprod A (2 * (n + 1)) = mprod (fun s => A (2 * s) * A (2 * s + 1)) (n + 1)
  | succ n ih => simp [Nat.mul_succ, mprod, ih, mul_assoc]

lemma sum_two (f : ℕ → ℝ) (n : ℕ) : ∑ s ∈ range (2 * n), f s = ∑ s ∈ range n, (f (2 * s) + f (2 * s + 1)) := by
  induction n with
  | zero => rfl
  | succ n ih => simp [Nat.mul_succ, sum_range_succ, ih, add_assoc]

lemma trace_pow_comm (A B : Matrix α α ℝ) (n : ℕ) : ((A * B) ^ n).trace = ((B * A) ^ n).trace := by
  cases n with
  --> ⊢ ((A * B) ^ 0).trace = ((B * A) ^ 0).trace
  | zero => simp
  --> ⊢ ((A * B) ^ (n + 1)).trace = ((B * A) ^ (n + 1)).trace
  | succ n => rw [pow_succ, ← mul_assoc, mul_pow_mul, Matrix.trace_mul_comm, ← mul_assoc, ← pow_succ']

lemma holder1 (m : ℕ) (A : ℕ → Matrix α α ℝ) (Z : ℝ)
    (h : ∀ s < 2 * 2 ^ m, (((A s).transpose * A s) ^ 2 ^ m).trace ≤ Z) : (mprod A (2 * 2 ^ m)).trace ≤ Z := by
  induction m generalizing A with
  | zero =>
    --> h : ∀ s < 2 * 2 ^ 0, (((A s).transpose * A s) ^ 2 ^ 0).trace ≤ Z  ⊢ (mprod A (2 * 2 ^ 0)).trace ≤ Z
    have h0 := h 0 (by simp); have h1 := h 1 (by simp)
    --> h0 : (((A 0).transpose * A 0) ^ 2 ^ 0).trace ≤ Z;  h1 : (((A 1).transpose * A 1) ^ 2 ^ 0).trace ≤ Z
    simp [mprod, Matrix.trace, Matrix.mul_apply] at h0 h1 ⊢
    --> h0 : ∑ i, ∑ j, A 0 j i * A 0 j i ≤ Z;  h1 : ∑ i, ∑ j, A 1 j i * A 1 j i ≤ Z
    --> ⊢ ∑ i, ∑ j, A 0 i j * A 1 j i ≤ Z
    rw [sum_comm] at h0
    --> h0 : ∑ y, ∑ x, A 0 y x * A 0 y x ≤ Z
    have : ∑ x, ∑ y, 2 * (A 0 x y * A 1 y x) ≤ ∑ x, ∑ y, (A 0 x y * A 0 x y + A 1 y x * A 1 y x) :=
      sum_le_sum fun x _ => sum_le_sum fun y _ => by nlinarith [sq_nonneg (A 0 x y - A 1 y x)]
    simp_rw [sum_add_distrib, ← mul_sum] at this
    --> this : 2 * ∑ i, ∑ i_1, A 0 i i_1 * A 1 i_1 i ≤ ∑ x, ∑ x_1, A 0 x x_1 * A 0 x x_1 + ∑ x, ∑ x_1, A 1 x_1 x * A 1 x_1 x
    linarith
  | succ m ih =>
    --> ih : ∀ (A : ℕ → Matrix α α ℝ), (∀ s < 2 * 2 ^ m, (((A s).transpose * A s) ^ 2 ^ m).trace ≤ Z) → (mprod A (2 * 2 ^ m)).trace ≤ Z
    --> h : ∀ s < 2 * 2 ^ (m + 1), (((A s).transpose * A s) ^ 2 ^ (m + 1)).trace ≤ Z
    --> ⊢ (mprod A (2 * 2 ^ (m + 1))).trace ≤ Z
    rw [mprod_two, pow_succ']
    --> ⊢ (mprod (fun s => A (2 * s) * A (2 * s + 1)) (2 * 2 ^ m)).trace ≤ Z
    refine ih _ fun s hs => ?_
    --> s : ℕ;  hs : s < 2 * 2 ^ m
    --> ⊢ (((A (2 * s) * A (2 * s + 1)).transpose * (A (2 * s) * A (2 * s + 1))) ^ 2 ^ m).trace ≤ Z
    have h0 := h (2 * s) (by omega); have h1 := h (2 * s + 1) (by omega)
    --> h0 : (((A (2 * s)).transpose * A (2 * s)) ^ 2 ^ (m + 1)).trace ≤ Z
    --> h1 : (((A (2 * s + 1)).transpose * A (2 * s + 1)) ^ 2 ^ (m + 1)).trace ≤ Z
    generalize A (2 * s) = X at *; generalize A (2 * s + 1) = Y at *
    --> X : Matrix α α ℝ;  h0 : ((X.transpose * X) ^ 2 ^ (m + 1)).trace ≤ Z;  Y : Matrix α α ℝ
    --> h1 : ((Y.transpose * Y) ^ 2 ^ (m + 1)).trace ≤ Z  ⊢ (((X * Y).transpose * (X * Y)) ^ 2 ^ m).trace ≤ Z
    have := ih (fun s => if s % 2 = 0 then X.transpose * X else Y * Y.transpose) (fun s _ => by
      --> hs : s✝ < 2 * 2 ^ m
      --> ⊢ (((if s % 2 = 0 then X.transpose * X else Y * Y.transpose).transpose * if s % 2 = 0 then X.transpose * X else Y * Y.transpose) ^ 2 ^ m).trace ≤ Z
      split_ifs
      --> h✝ : s % 2 = 0  ⊢ (((X.transpose * X).transpose * (X.transpose * X)) ^ 2 ^ m).trace ≤ Z
      · rw [pow_succ', pow_mul] at h0; /-> h0 : (((X.transpose * X) ^ 2) ^ 2 ^ m).trace ≤ Z -/ simpa [pow_two] using h0
      --> h✝ : ¬s % 2 = 0  ⊢ (((Y * Y.transpose).transpose * (Y * Y.transpose)) ^ 2 ^ m).trace ≤ Z
      · rw [trace_pow_comm, pow_succ', pow_mul] at h1; /-> h1 : (((Y * Y.transpose) ^ 2) ^ 2 ^ m).trace ≤ Z -/ simpa [pow_two] using h1)
    --> this : (mprod (fun s => if s % 2 = 0 then X.transpose * X else Y * Y.transpose) (2 * 2 ^ m)).trace ≤ Z
    simp [mprod_two, mprod_const] at this
    --> this : ((X.transpose * X * (Y * Y.transpose)) ^ 2 ^ m).trace ≤ Z
    rw [Matrix.transpose_mul, mul_assoc, trace_pow_comm]
    --> ⊢ ((X.transpose * (X * Y) * Y.transpose) ^ 2 ^ m).trace ≤ Z
    simpa [mul_assoc] using this

def nsq (A : α → α → ℝ) (v : α → ℝ) : ℝ := ∑ x, (∑ y, A x y * v y) ^ 2

lemma nsq_eq (A : Matrix α α ℝ) (v : α → ℝ) : nsq A v = bf (A.transpose * A : Matrix α α ℝ) v v := by
  have : ∀ x y, (A.transpose * A) x y = ∑ k, 1 * A k x * A k y := by simp [Matrix.mul_apply]
  rw [bf_spec this]; /-> ⊢ nsq A v = ∑ k, 1 * ((∑ x, v x * A k x) * ∑ x, v x * A k x) -/ simp [nsq, pow_two, mul_comm]

lemma holder (m : ℕ) (A : ℕ → Matrix α α ℝ) (z : ℕ → ℝ)
    (h : ∀ s < 2 * 2 ^ m, ∃ E, PB E (exp (z s)) ∧ ∀ v, ∑ x, v x ^ 2 = 1 → nsq (A s) v ≤ 1 + E v / 2 ^ m) :
    (mprod A (2 * 2 ^ m)).trace ≤ exp (∑ s ∈ range (2 * 2 ^ m), z s / (2 * 2 ^ m)) := by
  have h1 : ∀ (c : ℕ → ℝ) n, mprod (fun s => exp (-c s) • A s) n = exp (-∑ s ∈ range n, c s) • mprod A n := by
    intro c n; induction n with
    --> c : ℕ → ℝ  ⊢ mprod (fun s => rexp (-c s) • A s) 0 = rexp (-∑ s ∈ range 0, c s) • mprod A 0
    | zero => simp [mprod]
    --> c : ℕ → ℝ;  n : ℕ;  ih : mprod (fun s => rexp (-c s) • A s) n = rexp (-∑ s ∈ range n, c s) • mprod A n
    --> ⊢ mprod (fun s => rexp (-c s) • A s) (n + 1) = rexp (-∑ s ∈ range (n + 1), c s) • mprod A (n + 1)
    | succ n ih => simp [mprod, ih, sum_range_succ, exp_add, smul_smul]
  have := holder1 m (fun s => exp (-(z s / (2 * 2 ^ m))) • A s) 1 fun s hs => by
    --> s : ℕ;  hs : s < 2 * 2 ^ m
    --> ⊢ (((rexp (-(z s / (2 * 2 ^ m))) • A s).transpose * rexp (-(z s / (2 * 2 ^ m))) • A s) ^ 2 ^ m).trace ≤ 1
    obtain ⟨E, hE, hA⟩ := h s hs
    --> E : (α → ℝ) → ℝ;  hE : PB E (rexp (z s))
    --> hA : ∀ (v : α → ℝ), ∑ x, v x ^ 2 = 1 → nsq (A s) v ≤ 1 + E v / 2 ^ m
    obtain ⟨v, l, hv, hl⟩ := spectral ((A s).transpose * A s : Matrix α α ℝ) (by simp [Matrix.mul_apply, mul_comm])
    --> v : α → α → ℝ;  l : α → ℝ;  hv : ON v
    --> hl : ∀ (x y : α), ((A s).transpose * A s) x y = ∑ k, l k * v k x * v k y
    simp only [Matrix.transpose_smul, smul_mul_smul, smul_pow, Matrix.trace_smul, smul_eq_mul]
    --> ⊢ (rexp (-(z s / (2 * 2 ^ m))) * rexp (-(z s / (2 * 2 ^ m)))) ^ 2 ^ m * (((A s).transpose * A s) ^ 2 ^ m).trace ≤ 1
    rw [trace_spec hv hl, ← exp_add, ← exp_nat_mul]
    --> ⊢ rexp (↑(2 ^ m) * (-(z s / (2 * 2 ^ m)) + -(z s / (2 * 2 ^ m)))) * ∑ k, l k ^ 2 ^ m ≤ 1
    have : ((2 ^ m : ℕ) : ℝ) * (-(z s / (2 * 2 ^ m)) + -(z s / (2 * 2 ^ m))) = - z s := by
      push_cast; field_simp; /-> ⊢ z s * (-1 + -1) = -(z s * 2) -/ ring
    rw [this, exp_neg, inv_mul_le_one₀ (exp_pos _)]
    --> ⊢ ∑ k, l k ^ 2 ^ m ≤ rexp (z s)
    refine le_trans (sum_le_sum fun k _ => ?_) (hE v hv)
    --> k : α;  x✝ : k ∈ univ  ⊢ l k ^ 2 ^ m ≤ rexp (E (v k))
    rw [← bf_eig hv hl k, ← nsq_eq]
    --> ⊢ nsq (A s) (v k) ^ 2 ^ m ≤ rexp (E (v k))
    calc _ ≤ exp (E (v k) / 2 ^ m) ^ 2 ^ m := pow_le_pow_left₀ (by unfold nsq; /-> ⊢ 0 ≤ ∑ x, (∑ y, A s x y * v k y) ^ 2 -/ positivity)
            ((hA _ (hv.sq k)).trans (by linarith [add_one_le_exp (E (v k) / 2 ^ m)])) _
      _ = _ := by rw [← exp_nat_mul]; congr 1; push_cast; /-> ⊢ 2 ^ m * (E (v k) / 2 ^ m) = E (v k) -/ field_simp
  --> this : (mprod (fun s => rexp (-(z s / (2 * 2 ^ m))) • A s) (2 * 2 ^ m)).trace ≤ 1
  rwa [h1, Matrix.trace_smul, smul_eq_mul, exp_neg, inv_mul_le_one₀ (exp_pos _)] at this

lemma path_open (A : ℕ → Matrix α α ℝ) (n : ℕ) (B : Matrix α α ℝ) :
    (mprod A n * B).trace = ∑ x : Fin (n + 1) → α,
      (∏ s : Fin n, A s (x s.castSucc) (x s.succ)) * B (x (Fin.last n)) (x 0) := …  -- left out, as it's proved elsewhere

lemma path_sum (A : ℕ → Matrix α α ℝ) (M : ℕ) [NeZero M] :
    (mprod A M).trace = ∑ x : Fin M → α, ∏ s : Fin M, A s (x s) (x (s + 1)) := by
  obtain ⟨n, rfl⟩ := Nat.exists_eq_succ_of_ne_zero (NeZero.ne M)
  --> n : ℕ  ⊢ (mprod A n.succ).trace = ∑ x, ∏ s, A (↑s) (x s) (x (s + 1))
  rw [mprod, path_open]; refine sum_congr rfl fun x _ => ?_
  --> x : Fin (n + 1) → α;  x✝ : x ∈ univ
  --> ⊢ (∏ s, A (↑s) (x s.castSucc) (x s.succ)) * A n (x (Fin.last n)) (x 0) = ∏ s, A (↑s) (x s) (x (s + 1))
  rw [Fin.prod_univ_castSucc]; /-> ⊢ … = (∏ i, A (↑i.castSucc) (x i.castSucc) (x (i.castSucc + 1))) * A (↑(Fin.last n)) (x (Fin.last n)) (x (Fin.last n + 1)) -/ simp

lemma unit_le {v : α → ℝ} (h : ∑ x, v x ^ 2 = 1) (x : α) : |v x| ≤ 1 := by
  rw [← sq_le_one_iff_abs_le_one, ← h]
  --> ⊢ v x ^ 2 ≤ ∑ x, v x ^ 2
  exact single_le_sum (f := fun x => v x ^ 2) (fun _ _ => sq_nonneg _) (mem_univ x)

lemma bf_le (A : α → α → ℝ) {v : α → ℝ} (h : ∑ x, v x ^ 2 = 1) : |bf A v v| ≤ ∑ x, ∑ y, |A x y| := by
  refine (abs_sum_le_sum_abs _ _).trans (sum_le_sum fun x _ => (abs_sum_le_sum_abs _ _).trans (sum_le_sum fun y _ => ?_))
  --> x : α;  x✝¹ : x ∈ univ;  y : α;  x✝ : y ∈ univ  ⊢ |v x * A x y * v y| ≤ |A x y|
  rw [abs_mul, abs_mul]; grw [unit_le h x, unit_le h y]; /-> ⊢ 1 * |A x y| * 1 ≤ |A x y| -/ simp

lemma bf_def (A : α → α → ℝ) (u v : α → ℝ) : bf A u v = ∑ x, u x * ∑ y, A x y * v y := by
  simp [bf, mul_sum, mul_assoc]

/-- Matrices `1 + ε B` near the identity, uniformly over a compact set of parameters. -/
lemma near_one {P : Type} [TopologicalSpace P] {S : Set P} (hS : IsCompact S) (B : ℝ → P → α → α → ℝ)
    (hB : ∀ x y, Continuous fun q : ℝ × P => B q.1 q.2 x y) {δ : ℝ} (hδ : 0 < δ) :
    ∀ᶠ ε in 𝓝 (0 : ℝ), ∀ p ∈ S, 0 ≤ ε → ∀ v, ∑ x, v x ^ 2 = 1 →
      nsq (fun x y => (if x = y then 1 else 0) + ε * B ε p x y) v ≤ 1 + 2 * ε * (bf (B 0 p) v v + δ) := by
  have hc : IsCompact (S ×ˢ Metric.closedBall (0 : α → ℝ) 1) := hS.prod (isCompact_closedBall _ _)
  have h1 : ∀ x y, Continuous fun q : ℝ × P × (α → ℝ) => B q.1 q.2.1 x y := fun x y =>
    (hB x y).comp (f := fun q : ℝ × P × (α → ℝ) => (q.1, q.2.1)) (by fun_prop)
  have h2 : ∀ x y, Continuous fun q : ℝ × P × (α → ℝ) => B 0 q.2.1 x y := fun x y =>
    (hB x y).comp (f := fun q : ℝ × P × (α → ℝ) => (0, q.2.1)) (by fun_prop)
  have := hc.eventually_forall_of_forall_eventually (x₀ := (0 : ℝ))
    (P := fun ε q => bf (B ε q.1) q.2 q.2 + ε / 2 * nsq (B ε q.1) q.2 < bf (B 0 q.1) q.2 q.2 + δ) fun q _ =>
      ContinuousAt.eventually_lt (Continuous.continuousAt (by unfold bf nsq; /-> q : P × (α → ℝ);  x✝ : q ∈ S ×ˢ Metric.closedBall 0 1  ⊢ Continuous[instTopologicalSpaceProd, _] fun z => ∑ x, ∑ y, z.2.2 x * B z.1 z.2.1 x y * z.2.2 y + z.1 / 2 * ∑ x, (∑ y, B z.1 z.2.1 x y * z.2.2 y) ^ 2 -/ fun_prop))
        (Continuous.continuousAt (by unfold bf; fun_prop)) (by simpa)
  --> this : ∀ᶠ (x : ℝ) in 𝓝 0, ∀ y ∈ S ×ˢ Metric.closedBall 0 1, bf (B x y.1) y.2 y.2 + x / 2 * nsq (B x y.1) y.2 < bf (B 0 y.1) y.2 y.2 + δ
  filter_upwards [this] with ε h p hp hε v hv
  --> ε : ℝ
  --> h : ∀ y ∈ S ×ˢ Metric.closedBall 0 1, bf (B ε y.1) y.2 y.2 + ε / 2 * nsq (B ε y.1) y.2 < bf (B 0 y.1) y.2 y.2 + δ
  --> p : P;  hp : p ∈ S;  hε : 0 ≤ ε;  v : α → ℝ;  hv : ∑ x, v x ^ 2 = 1
  have h3 := h (p, v) ⟨hp, by simpa [pi_norm_le_iff_of_nonneg] using unit_le hv⟩
  --> h3 : bf (B ε (p, v).1) (p, v).2 (p, v).2 + ε / 2 * nsq (B ε (p, v).1) (p, v).2 < bf (B 0 (p, v).1) (p, v).2 (p, v).2 + δ
  have : nsq (fun x y => (if x = y then 1 else 0) + ε * B ε p x y) v =
      ∑ x, v x ^ 2 + 2 * ε * bf (B ε p) v v + ε ^ 2 * nsq (B ε p) v := by
    rw [bf_def, nsq, nsq, mul_sum, mul_sum, ← sum_add_distrib, ← sum_add_distrib]
    --> ⊢ ∑ x, (∑ y, ((if x = y then 1 else 0) + ε * B ε p x y) * v y) ^ 2 = ∑ x, (v x ^ 2 + 2 * ε * (v x * ∑ y, B ε p x y * v y) + ε ^ 2 * (∑ y, B ε p x y * v y) ^ 2)
    refine sum_congr rfl fun x _ => ?_
    --> x : α;  x✝ : x ∈ univ  ⊢ … = … + ε ^ 2 * (∑ y, B ε p x y * v y) ^ 2
    simp [add_mul, sum_add_distrib, mul_assoc, ← mul_sum]; /-> ⊢ (v x + ε * ∑ i, B ε p x i * v i) ^ 2 = v x ^ 2 + 2 * (ε * (v x * ∑ y, B ε p x y * v y)) + ε ^ 2 * (∑ y, B ε p x y * v y) ^ 2 -/ ring
  rw [this, hv]; dsimp at h3; /-> h3 : bf (B ε p) v v + ε / 2 * nsq (B ε p) v < bf (B 0 p) v v + δ  ⊢ 1 + 2 * ε * bf (B ε p) v v + ε ^ 2 * nsq (B ε p) v ≤ 1 + 2 * ε * (bf (B 0 p) v v + δ) -/ nlinarith

/-- A Gram matrix near the identity has an inverse root near the identity. -/
lemma gram_fix (Γ : ℕ → α → α → ℝ) (hs : ∀ n x y, Γ n x y = Γ n y x)
    (hΓ : ∀ x y, Tendsto (fun n => Γ n x y) atTop (𝓝 (if x = y then 1 else 0))) :
    ∃ C : ℕ → α → α → ℝ, (∀ x y, Tendsto (fun n => C n x y) atTop (𝓝 (if x = y then 1 else 0))) ∧
      ∀ᶠ n in atTop, ∀ k l, bf (Γ n) (C n k) (C n l) = if k = l then 1 else 0 := by
  choose v l hv hl using fun n => spectral (Γ n) (hs n)
  --> v : ℕ → α → α → ℝ;  l : ℕ → α → ℝ;  hv : ∀ (n : ℕ), ON (v n)
  --> hl : ∀ (n : ℕ) (x y : α), Γ n x y = ∑ k, l n k * v n k x * v n k y
  have h1 : ∀ k, Tendsto (fun n => l n k) atTop (𝓝 1) := fun k => by
    --> k : α  ⊢ Tendsto (fun n => l n k) atTop (𝓝 1)
    rw [tendsto_iff_norm_sub_tendsto_zero]
    --> ⊢ Tendsto (fun e => ‖l e k - 1‖) atTop (𝓝 0)
    have : Tendsto (fun n => ∑ x, ∑ y, |Γ n x y - if x = y then 1 else 0|) atTop (𝓝 0) := by
      simpa using tendsto_finset_sum univ fun x _ => tendsto_finset_sum univ fun y _ =>
        ((hΓ x y).sub_const (if x = y then 1 else 0)).abs
    refine squeeze_zero (fun _ => norm_nonneg _) (fun n => le_trans (le_of_eq ?_) (bf_le _ ((hv n).sq k))) this
    --> n : ℕ  ⊢ ‖l n k - 1‖ = |bf (fun x y => Γ n x y - if x = y then 1 else 0) (v n k) (v n k)|
    rw [← bf_eig (hv n) (hl n) k]
    --> ⊢ ‖bf (Γ n) (v n k) (v n k) - 1‖ = |bf (fun x y => Γ n x y - if x = y then 1 else 0) (v n k) (v n k)|
    simp [bf, mul_sub, sub_mul, hv n k k]
  refine ⟨fun n x y => ∑ k, (√(l n k))⁻¹ * v n k x * v n k y, fun x y => ?_, ?_⟩
  --> x y : α
  --> ⊢ Tendsto (fun n => (fun n x y => ∑ k, (√(l n k))⁻¹ * v n k x * v n k y) n x y) atTop (𝓝 (if x = y then 1 else 0))
  · have : ∀ n, ∑ k, (√(l n k))⁻¹ * v n k x * v n k y =
        (if x = y then 1 else 0) + ∑ k, ((√(l n k))⁻¹ - 1) * v n k x * v n k y := fun n => by
      --> n : ℕ
      --> ⊢ ∑ k, (√(l n k))⁻¹ * v n k x * v n k y = (if x = y then 1 else 0) + ∑ k, ((√(l n k))⁻¹ - 1) * v n k x * v n k y
      rw [← (hv n).flip x y, ← sum_add_distrib]; /-> ⊢ … = ∑ x_1, ((fun x k => v n k x) x x_1 * (fun x k => v n k x) y x_1 + ((√(l n x_1))⁻¹ - 1) * v n x_1 x * v n x_1 y) -/ exact sum_congr rfl fun _ _ => by ring
    simp_rw [this]
    --> ⊢ Tendsto (fun n => (if x = y then 1 else 0) + ∑ k, ((√(l n k))⁻¹ - 1) * v n k x * v n k y) atTop (𝓝 (if x = y then 1 else 0))
    have h2 : ∀ k, Tendsto (fun n => ((√(l n k))⁻¹ - 1) * v n k x * v n k y) atTop (𝓝 0) := fun k => by
      --> k : α  ⊢ Tendsto (fun n => ((√(l n k))⁻¹ - 1) * v n k x * v n k y) atTop (𝓝 0)
      have := ((((h1 k).sqrt).inv₀ (by simp)).sub_const 1).abs
      --> this : Tendsto (fun x => |(√(l x k))⁻¹ - 1|) atTop (𝓝 |(√1)⁻¹ - 1|)
      simp only [sqrt_one, inv_one, sub_self, abs_zero] at this
      --> this : Tendsto (fun x => |(√(l x k))⁻¹ - 1|) atTop (𝓝 0)
      refine squeeze_zero_norm (fun n => ?_) this
      --> n : ℕ  ⊢ ‖((√(l n k))⁻¹ - 1) * v n k x * v n k y‖ ≤ |(√(l n k))⁻¹ - 1|
      simp only [norm_eq_abs, abs_mul]; grw [unit_le ((hv n).sq k) x, unit_le ((hv n).sq k) y]; /-> ⊢ |(√(l n k))⁻¹ - 1| * 1 * 1 ≤ |(√(l n k))⁻¹ - 1| -/ simp
    simpa using (tendsto_finset_sum univ fun k _ => h2 k).const_add (if x = y then 1 else 0)
  --> ⊢ ∀ᶠ (n : ℕ) in atTop, ∀ (k l_1 : α), bf (Γ n) ((fun n x y => ∑ k, (√(l n k))⁻¹ * v n k x * v n k y) n k) ((fun n x y => ∑ k, (√(l n k))⁻¹ * v n k x * v n k y) n l_1) = if k = l_1 then 1 else 0
  · filter_upwards [eventually_all.2 fun k => (h1 k).eventually_const_lt one_pos] with n hn x y
    --> n : ℕ;  hn : ∀ (i : α), 0 < l n i;  x y : α
    --> ⊢ (bf (Γ n) (fun y => …) fun y_1 => ∑ k, (√(l n k))⁻¹ * v n k y * v n k y_1) = if x = y then 1 else 0
    rw [bf_spec (hl n), ← (hv n).flip x y]
    --> ⊢ ∑ k, l n k * ((∑ x_1, (∑ k, (√(l n k))⁻¹ * v n k x * v n k x_1) * v n k x_1) * ∑ x, (∑ k, (√(l n k))⁻¹ * v n k y * v n k x) * v n k x) = ∑ x_1, (fun x k => v n k x) x x_1 * (fun x k => v n k x) y x_1
    refine sum_congr rfl fun k _ => ?_
    --> k : α;  x✝ : k ∈ univ  ⊢ … = (fun x k => v n k x) x k * (fun x k => v n k x) y k
    rw [(hv n).coef, (hv n).coef]
    --> ⊢ l n k * ((√(l n k))⁻¹ * v n k x * ((√(l n k))⁻¹ * v n k y)) = …
    have := sqrt_pos.2 (hn k)
    --> this : 0 < √(l n k)
    field_simp; /-> ⊢ l n k * v n k x * v n k y = √(l n k) ^ 2 * v n k x * v n k y -/ rw [sq_sqrt (hn k).le]

lemma peierls_lim (Γ H : ℕ → α → α → ℝ) (H0 : α → α → ℝ) (hs : ∀ n x y, Γ n x y = Γ n y x)
    (hΓ : ∀ x y, Tendsto (fun n => Γ n x y) atTop (𝓝 (if x = y then 1 else 0)))
    (hH : ∀ x y, Tendsto (fun n => H n x y) atTop (𝓝 (H0 x y))) (β Z : ℝ)
    (h : ∀ᶠ n in atTop, ∀ C : α → α → ℝ, (∀ k l, bf (Γ n) (C k) (C l) = if k = l then 1 else 0) →
      ∑ k, exp (-β * bf (H n) (C k) (C k)) ≤ Z) : ∑ k, exp (-β * H0 k k) ≤ Z := by
  obtain ⟨C, h1, h2⟩ := gram_fix Γ hs hΓ
  --> C : ℕ → α → α → ℝ;  h1 : ∀ (x y : α), Tendsto (fun n => C n x y) atTop (𝓝 (if x = y then 1 else 0))
  --> h2 : ∀ᶠ (n : ℕ) in atTop, ∀ (k l : α), bf (Γ n) (C n k) (C n l) = if k = l then 1 else 0
  have : ∀ k, Tendsto (fun n => bf (H n) (C n k) (C n k)) atTop (𝓝 (H0 k k)) := fun k => by
    --> k : α  ⊢ Tendsto (fun n => bf (H n) (C n k) (C n k)) atTop (𝓝 (H0 k k))
    simpa [bf] using tendsto_finset_sum univ fun x _ => tendsto_finset_sum univ fun y _ =>
      ((h1 k x).mul (hH x y)).mul (h1 k y)
  refine le_of_tendsto (tendsto_finset_sum univ fun k _ => ((this k).const_mul (-β)).rexp) ?_
  --> ⊢ ∀ᶠ (c : ℕ) in atTop, ∑ c_1, rexp (-β * bf (H c) (C c c_1) (C c c_1)) ≤ Z
  filter_upwards [h, h2] with n a b using a _ b
end

/-! ## Lattice partition functions -/
section
variable {G Ω Ω' : Type} [Fintype G] [DecidableEq G] [AddCommGroup G] [Fintype Ω] [DecidableEq Ω]
  [Fintype Ω'] [DecidableEq Ω'] {d : ℕ}

def Zc (e : Fin d → G) (w : Ω → ℝ) (K : Ω → Ω → ℝ) : ℝ :=
  ∑ ω : G → Ω, (∏ i, w (ω i)) * ∏ i, ∏ k, K (ω i) (ω (i + e k))

omit [AddCommGroup G] in
lemma fiber (i : G) (F : (G → Ω) → ℝ) :
    ∑ x : G → Ω, ∑ z, F (Function.update x i z) = Fintype.card Ω * ∑ x, F x := by
  have h : Function.Involutive (fun p : (G → Ω) × Ω => (Function.update p.1 i p.2, p.1 i)) := by
    intro p; /-> p : (G → Ω) × Ω  ⊢ (fun p => (Function.update p.1 i p.2, p.1 i)) ((fun p => (Function.update p.1 i p.2, p.1 i)) p) = p -/ simp
  have := h.bijective.sum_comp (fun p => F p.1)
  --> this : ∑ i_1, F (Function.update i_1.1 i i_1.2, i_1.1 i).1 = ∑ i, F i.1
  simpa [Fintype.sum_prod_type, mul_sum] using this

omit [AddCommGroup G] in
lemma fiber_le (i : G) {F F' : (G → Ω) → ℝ}
    (h : ∀ x, ∑ z, F (Function.update x i z) ≤ ∑ z, F' (Function.update x i z)) : ∑ x, F x ≤ ∑ x, F' x := by
  rcases isEmpty_or_nonempty Ω with hΩ | hΩ
  --> hΩ : IsEmpty Ω
  · have : Nonempty G := ⟨i⟩
    simp
  --> hΩ : Nonempty Ω
  have := sum_le_sum fun x (_ : x ∈ univ) => h x
  --> this : ∑ i_1, ∑ z, F (Function.update i_1 i z) ≤ ∑ i_1, ∑ z, F' (Function.update i_1 i z)
  rw [fiber, fiber] at this
  --> this : ↑(Fintype.card Ω) * ∑ x, F x ≤ ↑(Fintype.card Ω) * ∑ x, F' x
  exact le_of_mul_le_mul_left this (by simpa using Fintype.card_pos)

omit [AddCommGroup G] in
lemma fiber_eq (i : G) {F F' : (G → Ω) → ℝ}
    (h : ∀ x, ∑ z, F (Function.update x i z) = ∑ z, F' (Function.update x i z)) : ∑ x, F x = ∑ x, F' x :=
  le_antisymm (fiber_le i fun x => (h x).le) (fiber_le i fun x => (h x).ge)

/-- The one-site matrix `h` at the site `i`. -/
def op (i : G) (h : Ω → Ω → ℝ) (x y : G → Ω) : ℝ :=
  (∏ j ∈ univ.erase i, if x j = y j then 1 else 0) * h (x i) (y i)

omit [AddCommGroup G] in
lemma op_apply (i : G) (h : Ω → Ω → ℝ) (u : (G → Ω) → ℝ) (x : G → Ω) :
    ∑ y, op i h x y * u y = ∑ z, h (x i) z * u (Function.update x i z) := by
  symm
  --> ⊢ ∑ z, h (x i) z * u (Function.update x i z) = ∑ y, op i h x y * u y
  refine Fintype.sum_of_injective (Function.update x i) (Function.update_injective _ _) _ _ (fun y hy => ?_) fun z => ?_
  --> y : G → Ω;  hy : y ∉ Set.range (Function.update x i)  ⊢ op i h x y * u y = 0
  · rw [op, prod_boole, if_neg]; /-> ⊢ 0 * h (x i) (y i) * u y = 0 -/ simp
    --> ⊢ ¬∀ i_1 ∈ univ.erase i, x i_1 = y i_1
    intro h; refine hy ⟨y i, funext fun j => ?_⟩
    --> h : ∀ i_1 ∈ univ.erase i, x i_1 = y i_1;  j : G  ⊢ Function.update x i (y i) j = y j
    by_cases hj : j = i
    --> hj : j = i
    · simp [hj]
    --> hj : ¬j = i
    · simp [hj, h j]
  --> z : Ω
  --> ⊢ h (x i) z * u (Function.update x i z) = op i h x (Function.update x i z) * u (Function.update x i z)
  · rw [op, prod_boole, if_pos]; /-> ⊢ h (x i) z * u (Function.update x i z) = 1 * h (x i) (Function.update x i z i) * u (Function.update x i z) -/ simp
    --> ⊢ ∀ i_1 ∈ univ.erase i, x i_1 = Function.update x i z i_1
    intro j hj; /-> j : G;  hj : j ∈ univ.erase i  ⊢ x j = Function.update x i z j -/ simp [ne_of_mem_erase hj]

omit [AddCommGroup G] in
lemma prod_delta (x y : G → Ω) : (∏ j, if x j = y j then (1 : ℝ) else 0) = if x = y then 1 else 0 := by
  simp [prod_boole, funext_iff]

def cpl (e : Fin d → G) (X : Ω → ℝ) (x : G → Ω) : ℝ := ∑ i, ∑ k, X (x i) * X (x (i + e k))

/-- The form of the lattice Hamiltonian. -/
def ham (e : Fin d → G) (h : Ω → Ω → ℝ) (J : ℝ) (X : Ω → ℝ) (u : (G → Ω) → ℝ) : ℝ :=
  ∑ i, bf (op i h) u u - J * ∑ x, cpl e X x * u x ^ 2

def transfer (e : Fin d → G) (T : Ω → Ω → ℝ) (c : ℝ) (X : Ω → ℝ) : Matrix (G → Ω) (G → Ω) ℝ :=
  Matrix.of fun x y => exp (c / 2 * cpl e X x) * (∏ i, T (x i) (y i)) * exp (c / 2 * cpl e X y)

def pw {M : ℕ} [NeZero M] (T : Ω → Ω → ℝ) (x : Fin M → Ω) : ℝ := ∏ s, T (x s) (x (s + 1))

lemma trace_transfer (e : Fin d → G) (T : Ω → Ω → ℝ) (c : ℝ) (X : Ω → ℝ) (M : ℕ) [NeZero M] :
    (transfer e T c X ^ M).trace = Zc e (pw (M := M) T) fun x y => exp (c * ∑ s, X (x s) * X (y s)) := by
  rw [← mprod_const, path_sum, Zc, ← (Equiv.piComm fun (_ : G) (_ : Fin M) => Ω).sum_comp]
  --> ⊢ ∑ i, ∏ s, transfer e T c X ((Equiv.piComm fun x x_1 => Ω) i s) ((Equiv.piComm fun x x_1 => Ω) i (s + 1)) = ∑ ω, (∏ i, pw T (ω i)) * ∏ i, ∏ k, rexp (c * ∑ s, X (ω i s) * X (ω (i + e k) s))
  refine sum_congr rfl fun ω _ => ?_
  --> ω : G → Fin M → Ω;  x✝ : ω ∈ univ
  --> ⊢ ∏ s, transfer e T c X ((Equiv.piComm fun x x_1 => Ω) ω s) ((Equiv.piComm fun x x_1 => Ω) ω (s + 1)) = …
  simp only [transfer, Matrix.of_apply, prod_mul_distrib, pw, ← exp_sum]
  --> ⊢ (rexp (∑ x, c / 2 * cpl e X ((Equiv.piComm fun x x_1 => Ω) ω x)) * ∏ x, ∏ i, T ((Equiv.piComm fun x x_1 => Ω) ω x i) ((Equiv.piComm fun x x_1 => Ω) ω (x + 1) i)) * rexp (∑ x, c / 2 * cpl e X ((Equiv.piComm fun x x_1 => Ω) ω (x + 1))) = (∏ i, ∏ s, T (ω i s) (ω i (s + 1))) * rexp (∑ x, ∑ x_1, c * ∑ s, X (ω x s) * X (ω (x + e x_1) s))
  rw [mul_right_comm, ← exp_add, mul_comm, Finset.prod_comm]
  --> ⊢ (∏ y, ∏ x, T ((Equiv.piComm fun x x_1 => Ω) ω x y) ((Equiv.piComm fun x x_1 => Ω) ω (x + 1) y)) * rexp (∑ x, … + ∑ x, …) = …
  congr 2
  --> ⊢ ∑ x, c / 2 * cpl e X ((Equiv.piComm fun x x_1 => Ω) ω x) + ∑ x, c / 2 * cpl e X ((Equiv.piComm fun x x_1 => Ω) ω (x + 1)) = ∑ x, ∑ x_1, c * ∑ s, X (ω x s) * X (ω (x + e x_1) s)
  have := Equiv.sum_comp (Equiv.addRight (1 : Fin M)) fun s => c / 2 * cpl e X (Equiv.piComm _ ω s)
  --> this : ∑ i, c / 2 * cpl e X ((Equiv.piComm fun a b => Ω) ω ((Equiv.addRight 1) i)) = ∑ i, c / 2 * cpl e X ((Equiv.piComm fun a b => Ω) ω i)
  simp only [Equiv.coe_addRight] at this
  --> this : ∑ i, c / 2 * cpl e X ((Equiv.piComm fun a b => Ω) ω (i + 1)) = …
  rw [this, ← sum_add_distrib]
  --> ⊢ ∑ x, (… + c / 2 * cpl e X ((Equiv.piComm fun a b => Ω) ω x)) = …
  simp_rw [← add_mul, add_halves, cpl, mul_sum]
  --> ⊢ ∑ x, ∑ x_1, ∑ i, c * (X ((Equiv.piComm fun x x_2 => Ω) ω x x_1) * X ((Equiv.piComm fun x x_2 => Ω) ω x (x_1 + e i))) = ∑ x, ∑ x_1, ∑ i, c * (X (ω x i) * X (ω (x + e x_1) i))
  rw [sum_comm]; /-> ⊢ ∑ y, ∑ x, ∑ i, c * (X ((Equiv.piComm fun x x_1 => Ω) ω x y) * X ((Equiv.piComm fun x x_1 => Ω) ω x (y + e i))) = … -/ exact sum_congr rfl fun i _ => sum_comm

lemma sum_shift (g : G) (f : G → ℝ) : ∑ i, f (i + g) = ∑ i, f i := Equiv.sum_comp (Equiv.addRight g) f

lemma Zc_smul (e : Fin d → G) (w : Ω → ℝ) (K : Ω → Ω → ℝ) (c : ℝ) :
    Zc e (fun a => c * w a) K = c ^ Fintype.card G * Zc e w K := by
  simp [Zc, prod_mul_distrib, mul_sum, mul_assoc]

lemma tendsto_M : Tendsto (fun m : ℕ => 2 * 2 ^ m) atTop atTop :=
  tendsto_atTop_mono (fun m => by have := m.lt_two_pow_self; simp only [id]; omega) tendsto_id

lemma tendsto_eps : Tendsto (fun m : ℕ => (2 * 2 ^ m : ℝ)⁻¹) atTop (𝓝 0) := by
  simpa [Function.comp_def] using (tendsto_inv_atTop_nhds_zero_nat (𝕜 := ℝ)).comp tendsto_M

/-- The Lie product formula, in the direction needed for the lower bound. -/
lemma trotter_up (e : Fin d → G) (h : Ω → Ω → ℝ) (hs : ∀ x y, h x y = h y x) (J β Z : ℝ) (X : Ω → ℝ)
    (hZ : ∀ᶠ m : ℕ in atTop, Zc e (pw (M := 2 * 2 ^ m) fun x y => (if x = y then 1 else 0) - (2 * 2 ^ m)⁻¹ * (β * h x y))
      (fun x y => exp ((2 * 2 ^ m)⁻¹ * (β * J) * ∑ s, X (x s) * X (y s))) ≤ Z)
    {κ : Type} [Fintype κ] [DecidableEq κ] (u : κ → (G → Ω) → ℝ) (hu : ON u) :
    ∑ k, exp (-β * ham e h J X (u k)) ≤ Z := by
  let S := fun ε : ℝ => transfer e (fun x y => (if x = y then 1 else 0) - ε * (β * h x y)) (ε * (β * J)) X
  have h1 : ∀ x y, HasDerivAt (fun ε => S ε x y)
      (-β * (∑ i, op i h x y - J * if x = y then cpl e X x else 0)) 0 := fun x y => by
    --> x y : G → Ω
    --> ⊢ HasDerivAt (fun ε => S ε x y) (-β * (∑ i, op i h x y - J * if x = y then cpl e X x else 0)) 0
    have a : ∀ x, HasDerivAt (fun ε : ℝ => exp (ε * (β * J) / 2 * cpl e X x)) (β * J / 2 * cpl e X x) 0 := fun x => by
      --> ⊢ HasDerivAt (fun ε => rexp (ε * (β * J) / 2 * cpl e X x)) (β * J / 2 * cpl e X x) 0
      simpa using ((((hasDerivAt_id (0 : ℝ)).mul_const (β * J)).div_const 2).mul_const (cpl e X x)).exp
    have b := HasDerivAt.fun_finset_prod (u := univ) fun i _ =>
      ((hasDerivAt_id (0 : ℝ)).mul_const (β * h (x i) (y i))).const_sub (if x i = y i then 1 else 0)
    --> b : HasDerivAt (fun x_1 => ∏ i, ((if x i = y i then 1 else 0) - id x_1 * (β * h (x i) (y i)))) (∑ i, (∏ j ∈ univ.erase i, ((if x j = y j then 1 else 0) - id 0 * (β * h (x j) (y j)))) • -(1 * (β * h (x i) (y i)))) 0
    refine (((a x).fun_mul b).fun_mul (a y)).congr_deriv ?_
    simp only [id, zero_mul, sub_zero, zero_div, exp_zero, one_mul, mul_one, smul_eq_mul, prod_delta]
    --> ⊢ (β * J / 2 * cpl e X x * if x = y then 1 else 0) + ∑ x_1, (∏ x_2 ∈ univ.erase x_1, if x x_2 = y x_2 then 1 else 0) * -(β * h (x x_1) (y x_1)) + (if x = y then 1 else 0) * (β * J / 2 * cpl e X y) = -β * …
    have : ∑ i, (∏ j ∈ univ.erase i, if x j = y j then 1 else 0) * -(β * h (x i) (y i)) = -β * ∑ i, op i h x y := by
      rw [mul_sum]; /-> ⊢ ∑ i, (∏ j ∈ univ.erase i, if x j = y j then 1 else 0) * -(β * h (x i) (y i)) = ∑ i, -β * op i h x y -/ exact sum_congr rfl fun i _ => by rw [op]; /-> i : G;  x✝ : i ∈ univ  ⊢ … = -β * ((∏ j ∈ univ.erase i, if x j = y j then 1 else 0) * h (x i) (y i)) -/ ring
    rw [this]; split_ifs with hxy
    --> hxy : x = y
    --> ⊢ β * J / 2 * cpl e X x * 1 + -β * ∑ i, op i h x y + 1 * (β * J / 2 * cpl e X y) = -β * (∑ i, op i h x y - J * cpl e X x)
    · subst hxy; ring
    --> hxy : ¬x = y
    --> ⊢ β * J / 2 * cpl e X x * 0 + -β * ∑ i, op i h x y + 0 * (β * J / 2 * cpl e X y) = -β * (∑ i, op i h x y - J * 0)
    · ring
  have h2 : ∀ k, Tendsto (fun m : ℕ => bf (S (m : ℝ)⁻¹) (u k) (u k) ^ m) atTop (𝓝 (exp (-β * ham e h J X (u k)))) := fun k => by
    --> k : κ  ⊢ Tendsto (fun m => bf (S (↑m)⁻¹) (u k) (u k) ^ m) atTop (𝓝 (rexp (-β * ham e h J X (u k))))
    have a : HasDerivAt (fun ε => bf (S ε) (u k) (u k)) (-β * ham e h J X (u k)) 0 := by
      refine (HasDerivAt.fun_sum fun x _ => HasDerivAt.fun_sum fun y _ => ((h1 x y).const_mul (u k x)).mul_const (u k y)).congr_deriv ?_
      --> ⊢ ∑ i, ∑ i_1, u k i * (-β * (∑ i_2, op i_2 h i i_1 - J * if i = i_1 then cpl e X i else 0)) * u k i_1 = -β * ham e h J X (u k)
      simp_rw [ham, bf]; rw [sum_comm (s := (univ : Finset G)), mul_sum, ← sum_sub_distrib, mul_sum]
      --> ⊢ … = ∑ i, -β * (∑ x, ∑ y, u k i * op x h i y * u k y - J * (cpl e X i * u k i ^ 2))
      refine sum_congr rfl fun x _ => ?_
      --> x : G → Ω;  x✝ : x ∈ univ
      --> ⊢ ∑ i, u k x * (-β * (∑ i_1, op i_1 h x i - J * if x = i then cpl e X x else 0)) * u k i = -β * (∑ x_1, ∑ y, u k x * op x_1 h x y * u k y - J * (cpl e X x * u k x ^ 2))
      rw [sum_comm]
      --> ⊢ … = -β * (∑ y, ∑ x_1, u k x * op x_1 h x y * u k y - J * (cpl e X x * u k x ^ 2))
      simp only [mul_sub, sub_mul, sum_sub_distrib, mul_sum, sum_mul]
      --> ⊢ ∑ x_1, ∑ i, u k x * (-β * op i h x x_1) * u k x_1 - ∑ x_1, u k x * (-β * (J * if x = x_1 then cpl e X x else 0)) * u k x_1 = ∑ x_1, ∑ i, -β * (u k x * op i h x x_1 * u k x_1) - -β * (J * (cpl e X x * u k x ^ 2))
      congr 1
      --> ⊢ ∑ x_1, ∑ i, u k x * (-β * op i h x x_1) * u k x_1 = ∑ x_1, ∑ i, -β * (u k x * op i h x x_1 * u k x_1)
      · exact sum_congr rfl fun _ _ => sum_congr rfl fun _ _ => by ring
      --> ⊢ ∑ x_1, u k x * (-β * (J * if x = x_1 then cpl e X x else 0)) * u k x_1 = -β * (J * (cpl e X x * u k x ^ 2))
      · simp; /-> ⊢ u k x * (β * (J * cpl e X x)) * u k x = β * (J * (cpl e X x * u k x ^ 2)) -/ ring
    have b : bf (S 0) (u k) (u k) = 1 := by simp [bf, S, transfer, prod_delta, hu k k]
    have c := a.tendsto_slope_zero_right.comp (tendsto_inv_atTop_nhdsGT_zero.comp (tendsto_natCast_atTop_atTop (R := ℝ)))
    --> c : Tendsto ((fun t => t⁻¹ • (bf (S (0 + t)) (u k) (u k) - bf (S 0) (u k) (u k))) ∘ (fun r => r⁻¹) ∘ Nat.cast) atTop (𝓝 (-β * ham e h J X (u k)))
    simp only [Function.comp_def, inv_inv, zero_add, b, smul_eq_mul] at c
    --> c : Tendsto (fun x => ↑x * (bf (S (↑x)⁻¹) (u k) (u k) - 1)) atTop (𝓝 (-β * ham e h J X (u k)))
    simpa using Real.tendsto_one_add_pow_exp_of_tendsto c
  refine le_of_tendsto ((tendsto_finset_sum univ fun k _ => h2 k).comp tendsto_M) ?_
  --> ⊢ ∀ᶠ (c : ℕ) in atTop, ((fun b => ∑ c, bf (S (↑b)⁻¹) (u c) (u c) ^ b) ∘ fun m => 2 * 2 ^ m) c ≤ Z
  filter_upwards [hZ] with m hm
  --> m : ℕ
  --> hm : (Zc e (pw fun x y => (if x = y then 1 else 0) - (2 * 2 ^ m)⁻¹ * (β * h x y)) fun x y => rexp ((2 * 2 ^ m)⁻¹ * (β * J) * ∑ s, X (x s) * X (y s))) ≤ Z
  --> ⊢ ((fun b => ∑ c, bf (S (↑b)⁻¹) (u c) (u c) ^ b) ∘ fun m => 2 * 2 ^ m) m ≤ Z
  rw [← trace_transfer] at hm
  --> hm : (transfer e (fun x y => …) ((2 * 2 ^ m)⁻¹ * (β * J)) X ^ (2 * 2 ^ m)).trace ≤ Z
  obtain ⟨v, l, hv, hl⟩ := spectral (S (2 * 2 ^ m)⁻¹) fun x y => by
    --> x y : G → Ω  ⊢ S (2 * 2 ^ m)⁻¹ x y = S (2 * 2 ^ m)⁻¹ y x
    simp only [S, transfer, Matrix.of_apply, hs (x _), eq_comm (a := x _)]; /-> ⊢ (rexp ((2 * 2 ^ m)⁻¹ * (β * J) / 2 * cpl e X x) * ∏ x_1, ((if y x_1 = x x_1 then 1 else 0) - (2 * 2 ^ m)⁻¹ * (β * h (y x_1) (x x_1)))) * rexp ((2 * 2 ^ m)⁻¹ * (β * J) / 2 * cpl e X y) = (rexp ((2 * 2 ^ m)⁻¹ * (β * J) / 2 * cpl e X y) * ∏ x_1, ((if y x_1 = x x_1 then 1 else 0) - (2 * 2 ^ m)⁻¹ * (β * h (y x_1) (x x_1)))) * rexp ((2 * 2 ^ m)⁻¹ * (β * J) / 2 * cpl e X x) -/ ring
  --> v : (G → Ω) → (G → Ω) → ℝ;  l : (G → Ω) → ℝ;  hv : ON v
  --> hl : ∀ (x y : G → Ω), S (2 * 2 ^ m)⁻¹ x y = ∑ k, l k * v k x * v k y
  rw [trace_spec hv hl] at hm
  --> hm : ∑ k, l k ^ (2 * 2 ^ m) ≤ Z
  refine le_trans ?_ hm
  --> ⊢ ((fun b => ∑ c, bf (S (↑b)⁻¹) (u c) (u c) ^ b) ∘ fun m => 2 * 2 ^ m) m ≤ ∑ k, l k ^ (2 * 2 ^ m)
  simpa using peierls hv hl (Even.convexOn_pow (even_two_mul (2 ^ m))) (fun x => (even_two_mul _).pow_nonneg x) hu
end

/-! ## Replacing the non-static modes by Gaussians, site by site -/
section
open ProbabilityTheory
open scoped ENNReal
variable {G : Type} [Fintype G] [DecidableEq G] [AddCommGroup G] {d : ℕ}

lemma factor_site {α R : Type} [CommMonoid R] (e : Fin d → G) (he : ∀ k, e k ≠ 0) (K : α → α → R) (c : G → α) (i : G) :
    ∃ r, ∀ a, ∏ j, ∏ k, K (Function.update c i a j) (Function.update c i a (j + e k)) =
      r * ∏ k, K a (c (i + e k)) * K (c (i - e k)) a := by
  refine ⟨∏ k, ∏ j ∈ (univ.erase i).erase (i - e k), K (c j) (c (j + e k)), fun a => ?_⟩
  --> a : α  ⊢ … = (∏ k, ∏ j ∈ (univ.erase i).erase (i - e k), K (c j) (c (j + e k))) * …
  rw [Finset.prod_comm, ← prod_mul_distrib]; refine prod_congr rfl fun k _ => ?_
  --> k : Fin d;  x✝ : k ∈ univ
  --> ⊢ ∏ x, K (Function.update c i a x) (Function.update c i a (x + e k)) = (∏ j ∈ (univ.erase i).erase (i - e k), K (c j) (c (j + e k))) * (K a (c (i + e k)) * K (c (i - e k)) a)
  rw [← mul_prod_erase _ _ (mem_univ i), ← mul_prod_erase (a := i - e k) _ _ (by simp [he k]), ← mul_assoc, mul_comm]
  --> ⊢ (∏ x ∈ (univ.erase i).erase (i - e k), …) * (K (Function.update c i a i) (Function.update c i a (i + e k)) * K (Function.update c i a (i - e k)) (Function.update c i a (i - e k + e k))) = …
  congr 1
  --> ⊢ ∏ x ∈ (univ.erase i).erase (i - e k), … = ∏ j ∈ (univ.erase i).erase (i - e k), K (c j) (c (j + e k))
  · refine prod_congr rfl fun j hj => ?_
    --> j : G;  hj : j ∈ (univ.erase i).erase (i - e k)
    --> ⊢ K (Function.update c i a j) (Function.update c i a (j + e k)) = K (c j) (c (j + e k))
    simp [eq_sub_iff_add_eq] at hj; /-> hj : ¬j + e k = i ∧ ¬j = i -/ simp [hj.1, hj.2]
  --> ⊢ … * … = K a (c (i + e k)) * K (c (i - e k)) a
  · simp [he k]

lemma replace {α : Type} [MeasurableSpace α] (μ : Measure α) [SigmaFinite μ] (e : Fin d → G) (he : ∀ k, e k ≠ 0)
    (w w' : α → ℝ≥0∞) (K : α → α → ℝ≥0∞) (hw : Measurable w) (hw' : Measurable w')
    (hK : Measurable (Function.uncurry K)) (ok : α → Prop) (hok : ∀ a, ¬ ok a → w a = 0 ∧ w' a = 0)
    (h : ∀ l r : Fin d → α, (∀ k, ok (l k)) → (∀ k, ok (r k)) →
      ∫⁻ a, w a * ∏ k, K a (r k) * K (l k) a ∂μ ≤ ∫⁻ a, w' a * ∏ k, K a (r k) * K (l k) a ∂μ) :
    ∫⁻ c : G → α, (∏ i, w (c i)) * ∏ i, ∏ k, K (c i) (c (i + e k)) ∂Measure.pi (fun _ => μ) ≤
    ∫⁻ c : G → α, (∏ i, w' (c i)) * ∏ i, ∏ k, K (c i) (c (i + e k)) ∂Measure.pi (fun _ => μ) := by
  let F := fun (S : Finset G) (c : G → α) => (∏ i, (if i ∈ S then w' else w) (c i)) * ∏ i, ∏ k, K (c i) (c (i + e k))
  have hF : ∀ S, Measurable (F S) := fun S =>
    (Finset.measurable_prod _ fun i _ => by split_ifs <;> fun_prop).mul (by fun_prop)
  suffices ∀ S, ∫⁻ c, F ∅ c ∂Measure.pi (fun _ => μ) ≤ ∫⁻ c, F S c ∂Measure.pi (fun _ => μ) by
    --> this : ∀ (S : Finset G), (∫⁻ (c : G → α), F ∅ c ∂Measure.pi fun x => μ) ≤ ∫⁻ (c : G → α), F S c ∂Measure.pi fun x => μ
    simpa [F] using this univ
  --> ⊢ ∀ (S : Finset G), (∫⁻ (c : G → α), F ∅ c ∂Measure.pi fun x => μ) ≤ ∫⁻ (c : G → α), F S c ∂Measure.pi fun x => μ
  intro S
  --> S : Finset G
  induction S using Finset.induction_on with
  --> ⊢ (∫⁻ (c : G → α), F ∅ c ∂Measure.pi fun x => μ) ≤ ∫⁻ (c : G → α), F ∅ c ∂Measure.pi fun x => μ
  | empty => rfl
  | insert i S hi ih =>
    --> i : G;  hi : i ∉ S
    --> ih : (∫⁻ (c : G → α), F ∅ c ∂Measure.pi fun x => μ) ≤ ∫⁻ (c : G → α), F S c ∂Measure.pi fun x => μ
    --> ⊢ (∫⁻ (c : G → α), F ∅ c ∂Measure.pi fun x => μ) ≤ ∫⁻ (c : G → α), F (insert i S) c ∂Measure.pi fun x => μ
    refine ih.trans (lintegral_le_of_lmarginal_le {i} (hF _) (hF _) fun c => ?_)
    --> c : G → α  ⊢ (∫⋯∫⁻_{i}, F S ∂fun x => μ) c ≤ (∫⋯∫⁻_{i}, F (insert i S) ∂fun x => μ) c
    obtain ⟨r, hr⟩ := factor_site e he K c i
    --> r : ℝ≥0∞
    --> hr : ∀ (a : α), ∏ j, ∏ k, K (Function.update c i a j) (Function.update c i a (j + e k)) = r * ∏ k, K a (c (i + e k)) * K (c (i - e k)) a
    have : ∀ (S : Finset G) a, F S (Function.update c i a) = (∏ j ∈ univ.erase i, (if j ∈ S then w' else w) (c j)) * r *
        ((if i ∈ S then w' else w) a * ∏ k, K a (c (i + e k)) * K (c (i - e k)) a) := fun S a => by
      --> hi : i ∉ S✝
      --> ih : (∫⁻ (c : G → α), F ∅ c ∂Measure.pi fun x => μ) ≤ ∫⁻ (c : G → α), F S✝ c ∂Measure.pi fun x => μ
      --> a : α
      --> ⊢ F S (Function.update c i a) = (∏ j ∈ univ.erase i, (if j ∈ S then w' else w) (c j)) * r * ((if i ∈ S then w' else w) a * ∏ k, K a (c (i + e k)) * K (c (i - e k)) a)
      simp only [F]; rw [hr, ← mul_prod_erase _ _ (mem_univ i), Function.update_self,
        prod_congr rfl (fun j hj => by rw [Function.update_of_ne (ne_of_mem_erase hj)])]; /-> ⊢ ((if i ∈ S then w' else w) a * ∏ j ∈ univ.erase i, (if j ∈ S then w' else w) (c j)) * (r * …) = (∏ j ∈ univ.erase i, (if j ∈ S then w' else w) (c j)) * r * ((if i ∈ S then w' else w) a * ∏ k, K a (c (i + e k)) * K (c (i - e k)) a) -/ ring
    have h2 : ∏ j ∈ univ.erase i, (if j ∈ insert i S then w' else w) (c j) = ∏ j ∈ univ.erase i, (if j ∈ S then w' else w) (c j) :=
      prod_congr rfl fun j hj => by simp [ne_of_mem_erase hj]
    simp only [lmarginal_singleton, this, h2, hi, mem_insert_self, if_true, if_false]
    --> ⊢ ∫⁻ (xᵢ : α), (∏ j ∈ univ.erase i, (if j ∈ S then w' else w) (c j)) * r * (w xᵢ * ∏ k, K xᵢ (c (i + e k)) * K (c (i - e k)) xᵢ) ∂μ ≤ ∫⁻ (xᵢ : α), (∏ j ∈ univ.erase i, (if j ∈ S then w' else w) (c j)) * r * (w' xᵢ * ∏ k, K xᵢ (c (i + e k)) * K (c (i - e k)) xᵢ) ∂μ
    rw [lintegral_const_mul _ (by fun_prop), lintegral_const_mul _ (by fun_prop)]
    --> ⊢ … * ∫⁻ (a : α), w a * ∏ k, K a (c (i + e k)) * K (c (i - e k)) a ∂μ ≤ … * ∫⁻ (a : α), w' a * ∏ k, K a (c (i + e k)) * K (c (i - e k)) a ∂μ
    by_cases hc : ∀ j, j ≠ i → ok (c j)
    --> hc : ∀ (j : G), j ≠ i → ok (c j)
    · exact mul_le_mul' le_rfl (h _ _ (fun k => hc _ (by simp [he k])) fun k => hc _ (by simp [he k]))
    --> hc : ¬∀ (j : G), j ≠ i → ok (c j)
    · push Not at hc; obtain ⟨j, h1, h2⟩ := hc
      --> j : G;  h1 : j ≠ i;  h2 : ¬ok (c j)
      rw [prod_eq_zero (i := j) (by simpa) (by split_ifs <;> simp [hok _ h2])]; /-> ⊢ 0 * r * … ≤ 0 * r * … -/ simp

lemma gint1 (h l : ℝ) (hl : l < 1) :
    ∫ z, exp (h * z + l * z ^ 2 / 2) ∂gaussianReal 0 1 = exp (h ^ 2 / (2 * (1 - l)) - log (1 - l) / 2) := by
  have h0 : 0 < 1 - l := by linarith
  have : ∀ z, gaussianPDFReal 0 1 z • exp (h * z + l * z ^ 2 / 2) =
      (√(2 * π))⁻¹ * exp (h ^ 2 / (2 * (1 - l))) * exp (-((1 - l) / 2) * (z - h / (1 - l)) ^ 2) := fun z => by
    --> z : ℝ
    --> ⊢ gaussianPDFReal 0 1 z • rexp (h * z + l * z ^ 2 / 2) = (√(2 * π))⁻¹ * rexp (h ^ 2 / (2 * (1 - l))) * rexp (-((1 - l) / 2) * (z - h / (1 - l)) ^ 2)
    simp only [gaussianPDFReal, NNReal.coe_one, mul_one, smul_eq_mul, mul_assoc, ← exp_add]
    --> ⊢ (√(2 * π))⁻¹ * rexp (-(z - 0) ^ 2 / 2 + (h * z + l * z ^ 2 / 2)) = (√(2 * π))⁻¹ * rexp (h ^ 2 / (2 * (1 - l)) + -((1 - l) / 2) * (z - h / (1 - l)) ^ 2)
    congr 2; field_simp; /-> ⊢ (-(z - 0) ^ 2 + z * (2 * h + z * l)) * (1 - l) = h ^ 2 + -(z * (1 - l) - h) ^ 2 -/ ring
  rw [integral_gaussianReal_eq_integral_smul one_ne_zero]; simp_rw [this]
  --> ⊢ ∫ (x : ℝ), (√(2 * π))⁻¹ * rexp (h ^ 2 / (2 * (1 - l))) * rexp (-((1 - l) / 2) * (x - h / (1 - l)) ^ 2) = …
  rw [integral_const_mul, integral_sub_right_eq_self (fun z => exp (-((1 - l) / 2) * z ^ 2)), integral_gaussian,
    exp_sub, exp_half, exp_log h0, show π / ((1 - l) / 2) = 2 * π / (1 - l) by field_simp, sqrt_div (by positivity)]
  --> ⊢ (√(2 * π))⁻¹ * rexp (h ^ 2 / (2 * (1 - l))) * (√(2 * π) / √(1 - l)) = rexp (h ^ 2 / (2 * (1 - l))) / √(1 - l)
  field_simp

abbrev gam (κ : Type) [Fintype κ] : Measure (κ → ℝ) := Measure.pi fun _ => gaussianReal 0 1

lemma gint {κ : Type} [Fintype κ] (c : ℝ) (h l : κ → ℝ) (hl : ∀ n, l n < 1) :
    ∫⁻ z, .ofReal (exp (c + ∑ n, (h n * z n + l n * z n ^ 2 / 2))) ∂gam κ =
      .ofReal (exp (c + ∑ n, (h n ^ 2 / (2 * (1 - l n)) - log (1 - l n) / 2))) := by
  have : ∫ z, exp (c + ∑ n, (h n * z n + l n * z n ^ 2 / 2)) ∂gam κ =
      exp (c + ∑ n, (h n ^ 2 / (2 * (1 - l n)) - log (1 - l n) / 2)) := by
    simp only [exp_add c, exp_sum]
    --> ⊢ ∫ (z : κ → ℝ), rexp c * ∏ x, rexp (h x * z x + l x * z x ^ 2 / 2) ∂gam κ = rexp c * ∏ x, rexp (h x ^ 2 / (2 * (1 - l x)) - log (1 - l x) / 2)
    rw [integral_const_mul, integral_fintype_prod_eq_prod (fun n z => exp (h n * z + l n * z ^ 2 / 2))]
    --> ⊢ rexp c * ∏ i, ∫ (x : ℝ), rexp (h i * x + l i * x ^ 2 / 2) ∂gaussianReal 0 1 = …
    simp only [gint1 _ _ (hl _)]
  rw [← this, ofReal_integral_eq_lintegral_ofReal (Integrable.of_integral_ne_zero (by rw [this]; /-> ⊢ rexp (c + ∑ n, (h n ^ 2 / (2 * (1 - l n)) - log (1 - l n) / 2)) ≠ 0 -/ positivity))
    (.of_forall fun _ => (exp_pos _).le)]

lemma gam_rot {ι : Type} [Fintype ι] [DecidableEq ι] {v : ι → ι → ℝ} (hv : ON v) :
    (gam ι).map (fun z k => ∑ x, z x * v k x) = gam ι := by
  let f : EuclideanSpace ℝ ι →ₗᵢ[ℝ] EuclideanSpace ℝ ι :=
    { toFun := fun z => WithLp.toLp 2 fun k => ∑ x, z x * v k x
      map_add' := fun _ _ => by ext; /-> x✝¹ x✝ : EuclideanSpace ℝ ι;  i✝ : ι  ⊢ (WithLp.toLp 2 fun k => ∑ x, (x✝¹ + x✝).ofLp x * v k x).ofLp i✝ = ((WithLp.toLp 2 fun k => ∑ x, x✝¹.ofLp x * v k x) + WithLp.toLp 2 fun k => ∑ x, x✝.ofLp x * v k x).ofLp i✝ -/ simp [add_mul, sum_add_distrib]
      map_smul' := fun _ _ => by ext; /-> x✝¹ : ℝ;  x✝ : EuclideanSpace ℝ ι;  i✝ : ι  ⊢ (WithLp.toLp 2 fun k => ∑ x, (x✝¹ • x✝).ofLp x * v k x).ofLp i✝ = ((RingHom.id ℝ) x✝¹ • WithLp.toLp 2 fun k => ∑ x, x✝.ofLp x * v k x).ofLp i✝ -/ simp [mul_sum, mul_assoc]
      norm_map' := fun z => by simp [EuclideanSpace.norm_eq, hv.flip.norm] }
  have := congrArg (Measure.map WithLp.ofLp) (stdGaussian_map (f.toLinearIsometryEquiv rfl))
  --> this : Measure.map WithLp.ofLp (Measure.map (⇑(f.toLinearIsometryEquiv ⋯)) (stdGaussian (EuclideanSpace ℝ ι))) = Measure.map WithLp.ofLp (stdGaussian (EuclideanSpace ℝ ι))
  rw [← map_pi_eq_stdGaussian, Measure.map_map (by fun_prop) (by fun_prop), Measure.map_map (by fun_prop) (by fun_prop),
    Measure.map_map (by fun_prop) (by fun_prop)] at this
  --> this : Measure.map ((WithLp.ofLp ∘ ⇑(f.toLinearIsometryEquiv ⋯)) ∘ WithLp.toLp 2) (Measure.pi fun x => gaussianReal 0 1) = Measure.map (WithLp.ofLp ∘ WithLp.toLp 2) (Measure.pi fun x => gaussianReal 0 1)
  exact this.trans Measure.map_id

lemma gam_quad {κ : Type} [Fintype κ] [DecidableEq κ] {v : κ → G → G → ℝ} (hv : ∀ n, ON (v n)) (l : G → κ → ℝ) (hl : ∀ k n, l k n < 1) :
    ∫⁻ z : G → κ → ℝ, .ofReal (exp (∑ n, ∑ k, l k n * (∑ i, z i n * v n k i) ^ 2 / 2)) ∂Measure.pi (fun _ => gam κ) =
      .ofReal (exp (∑ n, ∑ k, -(log (1 - l k n) / 2))) := by
  have h1 := Measure.infinitePi_map_curry (fun (_ : G) (_ : κ) => gaussianReal 0 1)
  --> h1 : Measure.map (⇑(MeasurableEquiv.curry G κ ℝ)) (Measure.infinitePi fun p => gaussianReal 0 1) = Measure.infinitePi fun i => Measure.infinitePi fun j => gaussianReal 0 1
  simp only [Measure.infinitePi_eq_pi] at h1
  --> h1 : Measure.map (⇑(MeasurableEquiv.curry G κ ℝ)) (Measure.pi fun p => gaussianReal 0 1) = Measure.pi fun i => Measure.pi fun j => gaussianReal 0 1
  have h2 := gam_rot (v := fun p q : G × κ => if p.2 = q.2 then v p.2 p.1 q.1 else 0) fun p q => by
    --> p q : G × κ
    --> ⊢ ∑ x, (fun p q => if p.2 = q.2 then v p.2 p.1 q.1 else 0) p x * (fun p q => if p.2 = q.2 then v p.2 p.1 q.1 else 0) q x = if p = q then 1 else 0
    by_cases h : p.2 = q.2 <;> simp [Fintype.sum_prod_type, Prod.ext_iff, h, hv _ _ _]
  --> h2 : Measure.map (fun z k => ∑ x, z x * if k.2 = x.2 then v k.2 k.1 x.1 else 0) (gam (G × κ)) = gam (G × κ)
  have h3 := gint 0 0 (fun p : G × κ => l p.1 p.2) fun p => hl _ _
  --> h3 : ∫⁻ (z : G × κ → ℝ), ENNReal.ofReal (rexp (0 + ∑ n, (0 n * z n + l n.1 n.2 * z n ^ 2 / 2))) ∂gam (G × κ) = ENNReal.ofReal (rexp (0 + ∑ n, (0 n ^ 2 / (2 * (1 - l n.1 n.2)) - log (1 - l n.1 n.2) / 2)))
  rw [← h2, lintegral_map (by fun_prop) (by fun_prop)] at h3
  --> h3 : ∫⁻ (a : G × κ → ℝ), ENNReal.ofReal (rexp (0 + ∑ n, (0 n * (fun k => ∑ x, a x * if k.2 = x.2 then v k.2 k.1 x.1 else 0) n + l n.1 n.2 * (fun k => ∑ x, a x * if k.2 = x.2 then v k.2 k.1 x.1 else 0) n ^ 2 / 2))) ∂gam (G × κ) = …
  rw [← h1, lintegral_map_equiv]
  --> ⊢ (∫⁻ (a : G × κ → ℝ), ENNReal.ofReal (rexp (∑ n, ∑ k, l k n * (∑ i, (MeasurableEquiv.curry G κ ℝ) a i n * v n k i) ^ 2 / 2)) ∂Measure.pi fun p => gaussianReal 0 1) = …
  simpa [Fintype.sum_prod_type_right, MeasurableEquiv.curry, sum_ite_irrel] using h3

/-- The number of walks of length `p` from `g` to the origin. -/
def cw {H : Type} [AddCommGroup H] [DecidableEq H] (e : Fin d → H) : ℕ → H → ℕ
  | 0, g => if g = 0 then 1 else 0
  | p + 1, g => ∑ k, (cw e p (g + e k) + cw e p (g - e k))

def Walks {H : Type} [AddCommGroup H] [DecidableEq H] (e : Fin d → H) : Prop :=
  cw e 1 0 = 0 ∧ cw e 2 0 = 2 * d ∧ cw e 3 0 = 0 ∧ cw e 4 0 + 6 * d = 12 * d ^ 2 ∧ cw e 5 0 = 0

lemma Walks.ne {e : Fin d → G} (h : Walks e) (k : Fin d) : e k ≠ 0 := by
  have := h.1; simp [cw] at this; /-> this : ∀ (i : Fin d), ¬e i = 0 -/ exact this k

def gaussF (d : ℕ) (ρ τ : ℝ) : ℝ := d * τ ^ 2 / 2 + (6 * d ^ 2 - 3 * d) * (1 / 4 + ρ ^ 2 / 6 + ρ ^ 3 / (1 - ρ)) * τ ^ 4

lemma log_det (e : Fin d → G) (he : Walks e) (ρ ym : ℝ) (hρ : ρ < 1) (y : G → ℝ) (h0 : ∀ i, 0 ≤ y i ∧ y i ≤ ym) (h1 : ym ^ 2 * (2 * d) ≤ ρ) :
    ∃ (v : G → G → ℝ) (a : G → ℝ), ON v ∧ (∀ k, a k < 1) ∧ (∀ z : G → ℝ, ∑ i, ∑ k, y i * z i * (y (i + e k) * z (i + e k)) = ∑ k, a k * (∑ i, z i * v k i) ^ 2 / 2) ∧
      ∑ k, -(log (1 - a k) / 2) ≤ ∑ i, gaussF d ρ (y i ^ 2) - ∑ i, ∑ k, (y i ^ 2 - y (i + e k) ^ 2) ^ 2 / 4 := by
  let A : Matrix G G ℝ := Matrix.of fun i j => ∑ k, ((if i + e k = j then 1 else 0) + if i - e k = j then 1 else 0)
  have hA : ∀ i (u : G → ℝ), ∑ j, A i j * u j = ∑ k, (u (i + e k) + u (i - e k)) := fun i u => by
    --> i : G;  u : G → ℝ  ⊢ ∑ j, A i j * u j = ∑ k, (u (i + e k) + u (i - e k))
    simp only [A, Matrix.of_apply, sum_mul]; rw [sum_comm]; /-> ⊢ ∑ y, ∑ x, ((if i + e y = x then 1 else 0) + if i - e y = x then 1 else 0) * u x = ∑ k, (u (i + e k) + u (i - e k)) -/ simp [add_mul, sum_add_distrib]
  have hs : ∀ i j, A i j = A j i := fun i j => by
    --> i j : G  ⊢ A i j = A j i
    simp only [A, Matrix.of_apply]; refine sum_congr rfl fun k _ => ?_
    --> k : Fin d;  x✝ : k ∈ univ
    --> ⊢ ((if i + e k = j then 1 else 0) + if i - e k = j then 1 else 0) = (if j + e k = i then 1 else 0) + if j - e k = i then 1 else 0
    rw [add_comm]; /-> ⊢ ((if i - e k = j then 1 else 0) + if i + e k = j then 1 else 0) = … -/ simp [sub_eq_iff_eq_add, eq_comm (a := i), eq_comm (a := j)]
  have hb : ∀ u : G → ℝ, bf A u u = 2 * ∑ i, ∑ k, u i * u (i + e k) := fun u => by
    --> u : G → ℝ  ⊢ bf A u u = 2 * ∑ i, ∑ k, u i * u (i + e k)
    refine (bf_def _ _ _).trans ?_; simp only [hA]; simp only [two_mul, mul_sum, mul_add, sum_add_distrib]
    --> ⊢ ∑ x, ∑ i, u x * u (x + e i) + ∑ x, ∑ i, u x * u (x - e i) = ∑ x, ∑ k, u x * u (x + e k) + ∑ x, ∑ k, u x * u (x + e k)
    congr 1; rw [sum_comm, sum_comm (s := (univ : Finset G))]
    --> ⊢ ∑ y, ∑ x, u x * u (x - e y) = ∑ y, ∑ x, u x * u (x + e y)
    exact sum_congr rfl fun k _ => by rw [← sum_shift (e k)]; /-> k : Fin d;  x✝ : k ∈ univ  ⊢ ∑ i, u (i + e k) * u (i + e k - e k) = ∑ x, u x * u (x + e k) -/ simp [mul_comm]
  let T : Matrix G G ℝ := Matrix.of fun i j => y i * A i j * y j
  obtain ⟨v, a, hv, ha⟩ := spectral T fun i j => by simp only [T, Matrix.of_apply, hs i]; /-> i j : G  ⊢ y i * A j i * y j = y j * A j i * y i -/ ring
  --> v : G → G → ℝ;  a : G → ℝ;  hv : ON v;  ha : ∀ (x y : G), T x y = ∑ k, a k * v k x * v k y
  have hT : ∀ z : G → ℝ, bf T z z = 2 * ∑ i, ∑ k, y i * z i * (y (i + e k) * z (i + e k)) := fun z =>
    Eq.trans (sum_congr rfl fun _ _ => sum_congr rfl fun _ _ => by simp only [T, Matrix.of_apply]; ring) (hb fun i => y i * z i)
  have y0 := fun i => (h0 i).1
  --> y0 : ∀ (i : G), 0 ≤ y i
  have y1 := fun i => (h0 i).2
  --> y1 : ∀ (i : G), y i ≤ ym
  have hx : ∀ k, |a k| ≤ ρ := fun j => by
    --> j : G  ⊢ |a j| ≤ ρ
    have : ∑ i, (y i * v j i) ^ 2 ≤ ym ^ 2 := (sum_le_sum (g := fun i => ym ^ 2 * v j i ^ 2) fun i _ => by rw [mul_pow]; gcongr; exacts [y0 i, y1 i]).trans (by rw [← mul_sum, hv.sq, mul_one])
    rw [← bf_eig hv ha, hT, sum_comm, abs_mul, abs_two, ← le_div_iff₀' two_pos]
    --> ⊢ |∑ y_1, ∑ x, y x * v j x * (y (x + e y_1) * v j (x + e y_1))| ≤ ρ / 2
    refine (abs_sum_le_sum_abs _ _).trans ((sum_le_sum (g := fun _ => ym ^ 2) fun k _ => le_trans (abs_le_of_sq_le_sq ?_ (by positivity)) this).trans (by simp; /-> ⊢ ↑d * ym ^ 2 ≤ ρ / 2 -/ linarith))
    --> k : Fin d;  x✝ : k ∈ univ
    --> ⊢ (∑ x, y x * v j x * (y (x + e k) * v j (x + e k))) ^ 2 ≤ (∑ i, (y i * v j i) ^ 2) ^ 2
    refine (sum_mul_sq_le_sq_mul_sq _ _ _).trans ?_
    --> ⊢ (∑ i, (y i * v j i) ^ 2) * ∑ i, (y (i + e k) * v j (i + e k)) ^ 2 ≤ (∑ i, (y i * v j i) ^ 2) ^ 2
    rw [sum_shift (e k) fun i => (y i * v j i) ^ 2, ← pow_two]
  have hp : ∀ p i j, (A ^ p) i j = cw e p (i - j) := fun p => by
    --> p : ℕ  ⊢ ∀ (i j : G), (A ^ p) i j = ↑(cw e p (i - j))
    induction p with
    --> ⊢ ∀ (i j : G), (A ^ 0) i j = ↑(cw e 0 (i - j))
    | zero => simp [cw, Matrix.one_apply, sub_eq_zero]
    --> ih : ∀ (i j : G), (A ^ p) i j = ↑(cw e p (i - j))
    --> ⊢ ∀ (i j : G), (A ^ (p + 1)) i j = ↑(cw e (p + 1) (i - j))
    | succ p ih => intro i j; rw [pow_succ', Matrix.mul_apply, hA]; /-> i j : G  ⊢ ∑ k, ((A ^ p) (i + e k) j + (A ^ p) (i - e k) j) = ↑(cw e (p + 1) (i - j)) -/ simp [ih, cw, sub_right_comm i j, add_sub_right_comm]
  have A0 : ∀ i j, 0 ≤ A i j := fun i j => by simp only [A, Matrix.of_apply]; /-> i j : G  ⊢ 0 ≤ ∑ k, ((if i + e k = j then 1 else 0) + if i - e k = j then 1 else 0) -/ positivity
  have dom : ∀ p i j, |(T ^ p) i j| ≤ (ym * ym) ^ p * (A ^ p) i j := fun p i => by
    --> p : ℕ;  i : G  ⊢ ∀ (j : G), |(T ^ p) i j| ≤ (ym * ym) ^ p * (A ^ p) i j
    induction p with
    --> ⊢ ∀ (j : G), |(T ^ 0) i j| ≤ (ym * ym) ^ 0 * (A ^ 0) i j
    | zero => intro j; simp only [pow_zero, Matrix.one_apply]; /-> j : G  ⊢ |if i = j then 1 else 0| ≤ 1 * if i = j then 1 else 0 -/ split_ifs <;> simp
    | succ p ih =>
      --> ih : ∀ (j : G), |(T ^ p) i j| ≤ (ym * ym) ^ p * (A ^ p) i j
      --> ⊢ ∀ (j : G), |(T ^ (p + 1)) i j| ≤ (ym * ym) ^ (p + 1) * (A ^ (p + 1)) i j
      intro j; simp only [pow_succ, Matrix.mul_apply]; rw [mul_sum]; refine (abs_sum_le_sum_abs _ _).trans (sum_le_sum fun l _ => ?_)
      --> j l : G;  x✝ : l ∈ univ  ⊢ |(T ^ p) i l * T l j| ≤ (ym * ym) ^ p * (ym * ym) * ((A ^ p) i l * A l j)
      have : |T l j| ≤ ym * A l j * ym := by
        have := y0 l; have := y0 j; have := A0 l j; have := (y0 l).trans (y1 l)
        --> this✝² : 0 ≤ y l;  this✝¹ : 0 ≤ y j;  this✝ : 0 ≤ A l j;  this : 0 ≤ ym
        simp only [T, Matrix.of_apply]; rw [abs_of_nonneg (by positivity)]; /-> ⊢ y l * A l j * y j ≤ ym * A l j * ym -/ gcongr <;> apply y1
      rw [abs_mul]; /-> ⊢ |(T ^ p) i l| * |T l j| ≤ (ym * ym) ^ p * (ym * ym) * ((A ^ p) i l * A l j) -/ exact (mul_le_mul (ih l) this (abs_nonneg _) ((abs_nonneg _).trans (ih l))).trans (le_of_eq (by ring))
  have t0 : ∀ p, cw e p 0 = 0 → ∑ k, a k ^ p = 0 := fun p h => by
    --> p : ℕ;  h : cw e p 0 = 0  ⊢ ∑ k, a k ^ p = 0
    rw [← trace_spec hv ha]; /-> ⊢ (T ^ p).trace = 0 -/ exact sum_eq_zero fun i _ => by simpa [hp, h] using dom p i i
  have t2 : ∑ k, a k ^ 2 ≤ ∑ i, (A ^ 2) i i * (y i ^ 2) ^ 2 - ∑ i, ∑ k, (y i ^ 2 - y (i + e k) ^ 2) ^ 2 := by
    have A1 : ∀ i j, A i j ≤ A i j * A j i := fun i j => by rw [hs j i, ← pow_one A, hp]; /-> i j : G  ⊢ ↑(cw e 1 (i - j)) ≤ ↑(cw e 1 (i - j)) * ↑(cw e 1 (i - j)) -/ exact_mod_cast Nat.le_mul_self _
    have sh : ∑ i, ∑ k, (y i ^ 2 - y (i - e k) ^ 2) ^ 2 = ∑ i, ∑ k, (y i ^ 2 - y (i + e k) ^ 2) ^ 2 := by
      rw [sum_comm, sum_comm (s := (univ : Finset G))]; /-> ⊢ ∑ y_1, ∑ x, (y x ^ 2 - y (x - e y_1) ^ 2) ^ 2 = ∑ y_1, ∑ x, (y x ^ 2 - y (x + e y_1) ^ 2) ^ 2 -/ exact sum_congr rfl fun k _ => by rw [← sum_shift (e k)]; /-> k : Fin d;  x✝ : k ∈ univ  ⊢ ∑ i, (y (i + e k) ^ 2 - y (i + e k - e k) ^ 2) ^ 2 = ∑ x, (y x ^ 2 - y (x + e k) ^ 2) ^ 2 -/ exact sum_congr rfl fun _ _ => by rw [add_sub_cancel_right]; /-> x✝¹ : G;  x✝ : x✝¹ ∈ univ  ⊢ (y (x✝¹ + e k) ^ 2 - y x✝¹ ^ 2) ^ 2 = (y x✝¹ ^ 2 - y (x✝¹ + e k) ^ 2) ^ 2 -/ ring
    rw [← trace_spec hv ha]; simp only [Matrix.trace, Matrix.diag, pow_two T, pow_two A, Matrix.mul_apply, sum_mul]
    --> ⊢ ∑ i, ∑ j, T i j * T j i ≤ ∑ x, ∑ i, A x i * A i x * (y x ^ 2) ^ 2 - ∑ i, ∑ k, (y i ^ 2 - y (i + e k) ^ 2) ^ 2
    have : ∑ i, ∑ j, (2 * (T i j * T j i) + A i j * (y i ^ 2 - y j ^ 2) ^ 2) ≤ ∑ i, ∑ j, (A i j * A j i * (y i ^ 2) ^ 2 + A j i * A i j * (y j ^ 2) ^ 2) := sum_le_sum fun i _ => sum_le_sum fun j _ => by
      --> i : G;  x✝¹ : i ∈ univ;  j : G;  x✝ : j ∈ univ
      --> ⊢ 2 * (T i j * T j i) + A i j * (y i ^ 2 - y j ^ 2) ^ 2 ≤ A i j * A j i * (y i ^ 2) ^ 2 + A j i * A i j * (y j ^ 2) ^ 2
      simp only [T, Matrix.of_apply]; /-> ⊢ 2 * (y i * A i j * y j * (y j * A j i * y i)) + A i j * (y i ^ 2 - y j ^ 2) ^ 2 ≤ … -/ linarith [mul_le_mul_of_nonneg_right (A1 i j) (sq_nonneg (y i ^ 2 - y j ^ 2))]
    simp only [sum_add_distrib, ← mul_sum, hA _ fun j => (_ - y j ^ 2) ^ 2] at this
    --> this : 2 * ∑ i, ∑ i_1, T i i_1 * T i_1 i + (∑ x, ∑ x_1, (y x ^ 2 - y (x + e x_1) ^ 2) ^ 2 + ∑ x, ∑ x_1, (y x ^ 2 - y (x - e x_1) ^ 2) ^ 2) ≤ ∑ x, ∑ x_1, A x x_1 * A x_1 x * (y x ^ 2) ^ 2 + ∑ x, ∑ x_1, A x_1 x * A x x_1 * (y x_1 ^ 2) ^ 2
    linarith [sum_comm (s := univ) (t := univ) (f := fun i j => A i j * A j i * (y i ^ 2) ^ 2)]
  have t4 : ∑ k, a k ^ 4 ≤ ∑ i, (A ^ 4) i i * (y i ^ 2) ^ 4 := by
    have p4 : ∀ B : Matrix G G ℝ, B ^ 4 = B * (B * (B * B)) := fun B => by simp [pow_succ']
    rw [← trace_spec hv ha]; simp only [Matrix.trace, Matrix.diag, p4, Matrix.mul_apply, sum_mul, mul_sum]
    --> ⊢ ∑ i, ∑ x, ∑ x_1, ∑ i_1, T i x * (T x x_1 * (T x_1 i_1 * T i_1 i)) ≤ ∑ x, ∑ x_1, ∑ x_2, ∑ i, A x x_1 * (A x_1 x_2 * (A x_2 i * A i x)) * (y x ^ 2) ^ 4
    let F := fun i j k l => A i j * (A j k * (A k l * A l i)) * (y i ^ 2) ^ 4
    have c : ∀ F : G → G → G → G → ℝ, ∑ i, ∑ j, ∑ k, ∑ l, F j k l i = ∑ i, ∑ j, ∑ k, ∑ l, F i j k l := fun F =>
      sum_comm.trans (sum_congr rfl fun _ _ => sum_comm.trans (sum_congr rfl fun _ _ => sum_comm))
    have : ∑ i, ∑ j, ∑ k, ∑ l, 4 * (T i j * (T j k * (T k l * T l i))) ≤ ∑ i, ∑ j, ∑ k, ∑ l, (F i j k l + F j k l i + F k l i j + F l i j k) :=
      sum_le_sum fun i _ => sum_le_sum fun j _ => sum_le_sum fun k _ => sum_le_sum fun l _ => by
        --> i : G;  x✝³ : i ∈ univ;  j : G;  x✝² : j ∈ univ;  k : G;  x✝¹ : k ∈ univ;  l : G;  x✝ : l ∈ univ
        --> ⊢ 4 * (T i j * (T j k * (T k l * T l i))) ≤ F i j k l + F j k l i + F k l i j + F l i j k
        have := mul_nonneg (mul_nonneg (A0 i j) (mul_nonneg (A0 j k) (mul_nonneg (A0 k l) (A0 l i))))
          (show 0 ≤ (y i ^ 4 - y j ^ 4) ^ 2 + (y k ^ 4 - y l ^ 4) ^ 2 + 2 * (y i ^ 2 * y j ^ 2 - y k ^ 2 * y l ^ 2) ^ 2 by positivity)
        --> this : 0 ≤ A i j * (A j k * (A k l * A l i)) * ((y i ^ 4 - y j ^ 4) ^ 2 + (y k ^ 4 - y l ^ 4) ^ 2 + 2 * (y i ^ 2 * y j ^ 2 - y k ^ 2 * y l ^ 2) ^ 2)
        simp only [T, F, Matrix.of_apply]; /-> ⊢ 4 * (y i * A i j * y j * (y j * A j k * y k * (y k * A k l * y l * (y l * A l i * y i)))) ≤ A i j * (A j k * (A k l * A l i)) * (y i ^ 2) ^ 4 + A j k * (A k l * (A l i * A i j)) * (y j ^ 2) ^ 4 + A k l * (A l i * (A i j * A j k)) * (y k ^ 2) ^ 4 + A l i * (A i j * (A j k * A k l)) * (y l ^ 2) ^ 4 -/ linarith only [this]
    simp only [sum_add_distrib, ← mul_sum _ _ (4 : ℝ)] at this
    --> this : 4 * ∑ i, ∑ i_1, ∑ i_2, ∑ i_3, T i i_1 * (T i_1 i_2 * (T i_2 i_3 * T i_3 i)) ≤ ∑ x, ∑ x_1, ∑ x_2, ∑ x_3, F x x_1 x_2 x_3 + ∑ x, ∑ x_1, ∑ x_2, ∑ x_3, F x_1 x_2 x_3 x + ∑ x, ∑ x_1, ∑ x_2, ∑ x_3, F x_2 x_3 x x_1 + ∑ x, ∑ x_1, ∑ x_2, ∑ x_3, F x_3 x x_1 x_2
    change _ ≤ ∑ i, ∑ j, ∑ k, ∑ l, F i j k l
    --> ⊢ ∑ i, ∑ x, ∑ x_1, ∑ i_1, T i x * (T x x_1 * (T x_1 i_1 * T i_1 i)) ≤ ∑ i, ∑ j, ∑ k, ∑ l, F i j k l
    linarith only [this, c F, c fun i j k l => F j k l i, c fun i j k l => F k l i j]
  have ρ0 : 0 ≤ ρ := (abs_nonneg _).trans (hx 0)
  have ρ1 : 0 < 1 - ρ := by linarith
  refine ⟨v, a, hv, fun k => (le_abs_self _).trans_lt ((hx k).trans_lt hρ), fun z => ?_, ?_⟩
  --> z : G → ℝ
  --> ⊢ ∑ i, ∑ k, y i * z i * (y (i + e k) * z (i + e k)) = ∑ k, a k * (∑ i, z i * v k i) ^ 2 / 2
  · have := hT z; rw [bf_spec ha] at this; simp only [← sum_div, pow_two, this]; /-> this : ∑ k, a k * ((∑ x, z x * v k x) * ∑ x, z x * v k x) = 2 * ∑ i, ∑ k, y i * z i * (y (i + e k) * z (i + e k))  ⊢ … = (2 * ∑ i, ∑ k, y i * z i * (y (i + e k) * z (i + e k))) / 2 -/ ring
  --> ⊢ ∑ k, -(log (1 - a k) / 2) ≤ ∑ i, gaussF d ρ (y i ^ 2) - ∑ i, ∑ k, (y i ^ 2 - y (i + e k) ^ 2) ^ 2 / 4
  calc _ ≤ ∑ k, (1 / 2 * a k ^ 1 + 1 / 4 * a k ^ 2 + 1 / 6 * a k ^ 3 + 1 / 10 * a k ^ 5 + 1 / 2 * (1 / 4 + ρ ^ 2 / 6 + ρ ^ 3 / (1 - ρ)) * a k ^ 4) := sum_le_sum fun k _ => by
        --> k : G;  x✝ : k ∈ univ
        --> ⊢ -(log (1 - a k) / 2) ≤ 1 / 2 * a k ^ 1 + 1 / 4 * a k ^ 2 + 1 / 6 * a k ^ 3 + 1 / 10 * a k ^ 5 + 1 / 2 * (1 / 4 + ρ ^ 2 / 6 + ρ ^ 3 / (1 - ρ)) * a k ^ 4
        have hx := hx k
        --> hx : |a k| ≤ ρ
        have b := (abs_le.1 (abs_log_sub_add_sum_range_le (hx.trans_lt hρ) 6)).1
        --> b : -(|a k| ^ (6 + 1) / (1 - |a k|)) ≤ ∑ i ∈ range 6, a k ^ (i + 1) / (↑i + 1) + log (1 - a k)
        have c : |a k| ^ 4 * (|a k| ^ 3 / (1 - |a k|)) ≤ |a k| ^ 4 * (ρ ^ 3 / (1 - ρ)) := by gcongr
        have c' : a k ^ 4 * |a k| ^ 2 ≤ a k ^ 4 * ρ ^ 2 := by gcongr
        rw [← mul_div_assoc, ← pow_add, Even.pow_abs (n := 4) (by decide)] at c
        --> c : |a k| ^ (4 + 3) / (1 - |a k|) ≤ a k ^ 4 * (ρ ^ 3 / (1 - ρ))
        rw [sq_abs] at c'
        --> c' : a k ^ 4 * a k ^ 2 ≤ a k ^ 4 * ρ ^ 2
        simp only [sum_range_succ, sum_range_zero] at b; norm_num only at b c; /-> b : -(|a k| ^ 7 / (1 - |a k|)) ≤ 0 + a k ^ 1 / 1 + a k ^ 2 / 2 + a k ^ 3 / 3 + a k ^ 4 / 4 + a k ^ 5 / 5 + a k ^ 6 / 6 + log (1 - a k);  c : |a k| ^ 7 / (1 - |a k|) ≤ a k ^ 4 * (ρ ^ 3 / (1 - ρ)) -/ linarith only [b, c, c']
    _ ≤ _ := by
      obtain ⟨a1, a2, a3, a4, a5⟩ := he
      --> a1 : cw e 1 0 = 0;  a2 : cw e 2 0 = 2 * d;  a3 : cw e 3 0 = 0;  a4 : cw e 4 0 + 6 * d = 12 * d ^ 2
      --> a5 : cw e 5 0 = 0
      have : (cw e 4 0 : ℝ) = 12 * d ^ 2 - 6 * d := eq_sub_of_add_eq (by exact_mod_cast a4)
      simp only [sum_add_distrib, ← mul_sum, t0 1 a1, t0 3 a3, t0 5 a5]; grw [t2, t4]
      --> ⊢ 1 / 2 * 0 + 1 / 4 * (∑ i, (A ^ 2) i i * (y i ^ 2) ^ 2 - ∑ i, ∑ k, (y i ^ 2 - y (i + e k) ^ 2) ^ 2) + 1 / 6 * 0 + 1 / 10 * 0 + … * ∑ i, (A ^ 4) i i * (y i ^ 2) ^ 4 ≤ …
      simp only [hp, sub_self, a2, this, gaussF, sum_add_distrib, ← sum_div, ← mul_sum]; push_cast; apply le_of_eq; /-> ⊢ 1 / 2 * 0 + 1 / 4 * (2 * ↑d * ∑ i, (y i ^ 2) ^ 2 - …) + 1 / 6 * 0 + 1 / 10 * 0 + … * ((12 * ↑d ^ 2 - 6 * ↑d) * ∑ i, (y i ^ 2) ^ 4) = (↑d * ∑ i, (y i ^ 2) ^ 2) / 2 + (6 * ↑d ^ 2 - 3 * ↑d) * (1 / 4 + ρ ^ 2 / 6 + ρ ^ 3 / (1 - ρ)) * ∑ i, (y i ^ 2) ^ 4 - (∑ i, ∑ i_1, (y i ^ 2 - y (i + e i_1) ^ 2) ^ 2) / 4 -/ ring

lemma gauss_bound {κ : Type} [Fintype κ] [DecidableEq κ] (e : Fin d → G) (he : Walks e) (ρ τm : ℝ) (hρ : ρ < 1) (τ : G → κ → ℝ)
    (h0 : ∀ i n, 0 ≤ τ i n ∧ τ i n ≤ τm) (h1 : τm * (2 * d) ≤ ρ) :
    ∫⁻ z : G → κ → ℝ, .ofReal (exp (∑ n, ∑ i, ∑ k, √(τ i n) * z i n * (√(τ (i + e k) n) * z (i + e k) n))) ∂Measure.pi (fun _ => gam κ) ≤
      .ofReal (exp (∑ i, ∑ n, gaussF d ρ (τ i n) - ∑ i, ∑ k, ∑ n, (τ i n - τ (i + e k) n) ^ 2 / 4)) := by
  choose v a hv h2 h3 h4 using fun n => log_det e he ρ √τm hρ (fun i => √(τ i n)) (fun i => ⟨sqrt_nonneg _, sqrt_le_sqrt (h0 i n).2⟩)
    (by rwa [sq_sqrt ((h0 0 n).1.trans (h0 0 n).2)])
  --> v : κ → G → G → ℝ;  a : κ → G → ℝ;  hv : ∀ (n : κ), ON (v n);  h2 : ∀ (n : κ) (k : G), a n k < 1
  --> h3 : ∀ (n : κ) (z : G → ℝ), ∑ i, ∑ k, √(τ i n) * z i * (√(τ (i + e k) n) * z (i + e k)) = ∑ k, a n k * (∑ i, z i * v n k i) ^ 2 / 2
  --> h4 : ∀ (n : κ), ∑ k, -(log (1 - a n k) / 2) ≤ ∑ i, gaussF d ρ (√(τ i n) ^ 2) - ∑ i, ∑ k, (√(τ i n) ^ 2 - √(τ (i + e k) n) ^ 2) ^ 2 / 4
  simp only [fun n (z : G → κ → ℝ) => h3 n fun i => z i n, sq_sqrt (h0 _ _).1] at h4 ⊢
  --> h4 : ∀ (n : κ), ∑ k, -(log (1 - a n k) / 2) ≤ ∑ x, gaussF d ρ (τ x n) - ∑ x, ∑ x_1, (τ x n - τ (x + e x_1) n) ^ 2 / 4
  --> ⊢ (∫⁻ (z : G → κ → ℝ), ENNReal.ofReal (rexp (∑ x, ∑ k, a x k * (∑ i, z i x * v x k i) ^ 2 / 2)) ∂Measure.pi fun x => gam κ) ≤ …
  rw [gam_quad hv (fun k n => a n k) fun k n => h2 n k]
  --> ⊢ ENNReal.ofReal (rexp (∑ n, ∑ k, -(log (1 - a n k) / 2))) ≤ …
  refine ENNReal.ofReal_le_ofReal (exp_le_exp.2 ((sum_le_sum fun n _ => h4 n).trans (le_of_eq ?_)))
  --> ⊢ ∑ i, (∑ x, gaussF d ρ (τ x i) - ∑ x, ∑ x_1, (τ x i - τ (x + e x_1) i) ^ 2 / 4) = ∑ i, ∑ n, gaussF d ρ (τ i n) - …
  rw [sum_sub_distrib]; /-> ⊢ ∑ x, ∑ x_1, gaussF d ρ (τ x_1 x) - ∑ x, ∑ x_1, ∑ x_2, (τ x_1 x - τ (x_1 + e x_2) x) ^ 2 / 4 = … -/ exact congrArg₂ _ sum_comm (sum_comm.trans (sum_congr rfl fun _ _ => sum_comm))

lemma gauss_trunc (ρ gm Cg δ Q0 : ℝ) (hρ0 : 0 < ρ) (hρ : ρ < 1) (hgm : 0 < gm) (hδ : 0 < δ) : ∃ Q, Q0 ≤ Q ∧
    ∀ (κ : Type) [Fintype κ] (g H : κ → ℝ) (b : ℝ), (∀ n, 0 ≤ g n ∧ g n ≤ gm) → ∑ n, g n ≤ Cg → gm ^ 2 * ∑ n, H n ^ 2 ≤ ρ ^ 2 * Q →
      ENNReal.ofReal (exp (b + ∑ n, g n * H n ^ 2 / 2 - δ)) ≤
        ∫⁻ z, (if ∑ n, g n * z n ^ 2 ≤ Q then 1 else 0) * .ofReal (exp (b + ∑ n, H n * (√(g n) * z n))) ∂gam κ := by
  have hρ1 : 0 < 1 - ρ := by linarith
  set c := (1 - ρ) / gm with hc
  have c0 : 0 < c := by positivity
  have e0 : 0 < 1 - exp (-δ) := by simpa
  obtain ⟨Q, hQ0, hQ⟩ := ((eventually_ge_atTop Q0).and ((tendsto_id.const_mul_atTop (r := c * (1 - ρ) / 2) (by positivity)).eventually_ge_atTop
    (c * Cg / (2 * ρ) - log (1 - exp (-δ))))).exists
  --> Q : ℝ;  hQ0 : Q0 ≤ Q;  hQ : c * Cg / (2 * ρ) - log (1 - rexp (-δ)) ≤ c * (1 - ρ) / 2 * id Q
  refine ⟨Q, hQ0, fun κ _ g H b hg hC hH => ?_⟩
  --> κ : Type;  x✝ : Fintype κ;  g H : κ → ℝ;  b : ℝ;  hg : ∀ (n : κ), 0 ≤ g n ∧ g n ≤ gm
  --> hC : ∑ n, g n ≤ Cg;  hH : gm ^ 2 * ∑ n, H n ^ 2 ≤ ρ ^ 2 * Q
  have hl : ∀ n, ρ ≤ 1 - c * g n := fun n => by
    --> n : κ  ⊢ ρ ≤ 1 - c * g n
    have : c * gm = 1 - ρ := by rw [hc]; /-> ⊢ (1 - ρ) / gm * gm = 1 - ρ -/ field_simp
    nlinarith [hg n]
  have i1 := gint b (fun n => H n * √(g n)) 0 (by simp)
  --> i1 : ∫⁻ (z : κ → ℝ), ENNReal.ofReal (rexp (b + ∑ n, (H n * √(g n) * z n + 0 n * z n ^ 2 / 2))) ∂gam κ = ENNReal.ofReal (rexp (b + ∑ n, ((H n * √(g n)) ^ 2 / (2 * (1 - 0 n)) - log (1 - 0 n) / 2)))
  have i2 := gint (b - c * Q / 2) (fun n => H n * √(g n)) (fun n => c * g n) fun n => by linarith [hl n]
  --> i2 : ∫⁻ (z : κ → ℝ), ENNReal.ofReal (rexp (b - c * Q / 2 + ∑ n, (H n * √(g n) * z n + c * g n * z n ^ 2 / 2))) ∂gam κ = ENNReal.ofReal (rexp (b - c * Q / 2 + ∑ n, ((H n * √(g n)) ^ 2 / (2 * (1 - c * g n)) - log (1 - c * g n) / 2)))
  simp only [mul_pow, sq_sqrt (hg _).1, mul_comm (H _ ^ 2)] at i1 i2
  --> i1 : … = ENNReal.ofReal (rexp (b + ∑ x, (g x * H x ^ 2 / (2 * (1 - 0 x)) - log (1 - 0 x) / 2)))
  --> i2 : … = ENNReal.ofReal (rexp (b - c * Q / 2 + ∑ x, (g x * H x ^ 2 / (2 * (1 - c * g x)) - log (1 - c * g x) / 2)))
  simp only [Pi.zero_apply, zero_mul, zero_div, add_zero, sub_zero, log_one, mul_one, mul_assoc] at i1
  --> i1 : ∫⁻ (z : κ → ℝ), ENNReal.ofReal (rexp (b + ∑ x, H x * (√(g x) * z x))) ∂gam κ = ENNReal.ofReal (rexp (b + ∑ x, g x * H x ^ 2 / 2))
  set m := b + ∑ n, g n * H n ^ 2 / 2 with hm
  --> ⊢ ENNReal.ofReal (rexp (m - δ)) ≤ …
  have i3 : b - c * Q / 2 + ∑ n, (g n * H n ^ 2 / (2 * (1 - c * g n)) - log (1 - c * g n) / 2) ≤ m + log (1 - exp (-δ)) := by
    have : ∑ n, (g n * H n ^ 2 / (2 * (1 - c * g n)) - log (1 - c * g n) / 2) ≤
        ∑ n, (g n * H n ^ 2 / 2 + c / (2 * ρ) * (g n + gm ^ 2 * H n ^ 2)) := sum_le_sum fun n _ => by
      --> n : κ;  x✝ : n ∈ univ
      --> ⊢ g n * H n ^ 2 / (2 * (1 - c * g n)) - log (1 - c * g n) / 2 ≤ g n * H n ^ 2 / 2 + c / (2 * ρ) * (g n + gm ^ 2 * H n ^ 2)
      have p := hρ0.trans_le (hl n)
      --> p : 0 < 1 - c * g n
      have a := one_sub_inv_le_log_of_pos p
      --> a : 1 - (1 - c * g n)⁻¹ ≤ log (1 - c * g n)
      obtain ⟨g0, g1⟩ := hg n
      --> g0 : 0 ≤ g n;  g1 : g n ≤ gm
      have b : c / (2 * (1 - c * g n)) * (g n + g n ^ 2 * H n ^ 2) ≤ c / (2 * ρ) * (g n + gm ^ 2 * H n ^ 2) := by gcongr; /-> ⊢ ρ ≤ 1 - c * g n -/ exact hl n
      have : g n * H n ^ 2 / (2 * (1 - c * g n)) - (1 - (1 - c * g n)⁻¹) / 2 =
          g n * H n ^ 2 / 2 + c / (2 * (1 - c * g n)) * (g n + g n ^ 2 * H n ^ 2) := by
        generalize hq : 1 - c * g n = q at p; field_simp; rw [← hq]; /-> q : ℝ;  hq : 1 - c * g n = q;  p : 0 < q  ⊢ g n * H n ^ 2 - (1 - c * g n - 1) = g n * (H n ^ 2 * (1 - c * g n) + c * (1 + g n * H n ^ 2)) -/ ring
      linarith
    rw [sum_add_distrib, ← mul_sum, sum_add_distrib, ← mul_sum] at this
    --> this : … ≤ ∑ x, g x * H x ^ 2 / 2 + c / (2 * ρ) * (∑ x, g x + gm ^ 2 * ∑ i, H i ^ 2)
    have h2 : c / (2 * ρ) * (∑ n, g n + gm ^ 2 * ∑ n, H n ^ 2) ≤ c / (2 * ρ) * (Cg + ρ ^ 2 * Q) := by gcongr
    have h3 : c / (2 * ρ) * (Cg + ρ ^ 2 * Q) = c * Cg / (2 * ρ) + c * ρ * Q / 2 := by field_simp
    simp only [id] at hQ; /-> hQ : c * Cg / (2 * ρ) - log (1 - rexp (-δ)) ≤ c * (1 - ρ) / 2 * Q -/ linarith
  refine ENNReal.le_of_add_le_add_right (ENNReal.ofReal_ne_top (r := exp (m + log (1 - exp (-δ))))) ?_
  --> ⊢ ENNReal.ofReal (rexp (m - δ)) + ENNReal.ofReal (rexp (m + log (1 - rexp (-δ)))) ≤ … + ENNReal.ofReal (rexp (m + log (1 - rexp (-δ))))
  rw [← ENNReal.ofReal_add (exp_pos _).le (exp_pos _).le,
    show exp (m - δ) + exp (m + log (1 - exp (-δ))) = exp m by rw [sub_eq_add_neg m, exp_add, exp_add m, exp_log e0]; ring, ← i1]
  --> ⊢ ∫⁻ (z : κ → ℝ), ENNReal.ofReal (rexp (b + ∑ x, H x * (√(g x) * z x))) ∂gam κ ≤ …
  grw [← i3, ← i2, ← lintegral_add_right _ (by fun_prop)]
  --> ⊢ … ≤ ∫⁻ (a : κ → ℝ), (if ∑ n, g n * a n ^ 2 ≤ Q then 1 else 0) * ENNReal.ofReal (rexp (b + ∑ n, H n * (√(g n) * a n))) + ENNReal.ofReal (rexp (b - c * Q / 2 + ∑ n, (H n * √(g n) * a n + c * g n * a n ^ 2 / 2))) ∂gam κ
  refine lintegral_mono fun z => ?_
  --> z : κ → ℝ
  --> ⊢ … ≤ (if ∑ n, g n * z n ^ 2 ≤ Q then 1 else 0) * ENNReal.ofReal (rexp (b + ∑ n, H n * (√(g n) * z n))) + ENNReal.ofReal (rexp (b - c * Q / 2 + ∑ n, (H n * √(g n) * z n + c * g n * z n ^ 2 / 2)))
  split_ifs with h
  --> h : ∑ n, g n * z n ^ 2 ≤ Q
  --> ⊢ ENNReal.ofReal (rexp (b + ∑ x, H x * (√(g x) * z x))) ≤ 1 * ENNReal.ofReal (rexp (b + ∑ n, H n * (√(g n) * z n))) + ENNReal.ofReal (rexp (b - c * Q / 2 + ∑ n, (H n * √(g n) * z n + c * g n * z n ^ 2 / 2)))
  · simp
  --> h : ¬∑ n, g n * z n ^ 2 ≤ Q
  --> ⊢ ENNReal.ofReal (rexp (b + ∑ x, H x * (√(g x) * z x))) ≤ 0 * ENNReal.ofReal (rexp (b + ∑ n, H n * (√(g n) * z n))) + ENNReal.ofReal (rexp (b - c * Q / 2 + ∑ n, (H n * √(g n) * z n + c * g n * z n ^ 2 / 2)))
  · simp only [zero_mul, zero_add]; gcongr 2
    --> ⊢ b + ∑ x, H x * (√(g x) * z x) ≤ b - c * Q / 2 + ∑ n, (H n * √(g n) * z n + c * g n * z n ^ 2 / 2)
    simp only [sum_add_distrib, mul_assoc, ← sum_div, ← mul_sum]; /-> ⊢ b + ∑ x, H x * (√(g x) * z x) ≤ b - c * Q / 2 + (∑ x, H x * (√(g x) * z x) + (c * ∑ i, g i * z i ^ 2) / 2) -/ nlinarith

lemma lint_split {Ω Z : Type} [Fintype Ω] [MeasurableSpace Ω] [MeasurableSingletonClass Ω] [MeasurableSpace Z]
    (γ : Measure Z) [IsProbabilityMeasure γ] (F : (G → Ω × Z) → ℝ≥0∞) (hF : Measurable F) :
    ∫⁻ c, F c ∂Measure.pi (fun _ => Measure.count.prod γ) = ∑ ω : G → Ω, ∫⁻ z, F (fun i => (ω i, z i)) ∂Measure.pi (fun _ => γ) := by
  rw [← (measurePreserving_arrowProdEquivProdArrow Ω Z G _ _).symm.lintegral_comp hF, lintegral_prod _ (by fun_prop), lintegral_fintype]
  --> ⊢ ∑ x, (∫⁻ (y : G → Z), F ((MeasurableEquiv.arrowProdEquivProdArrow Ω Z G).symm (x, y)) ∂Measure.pi fun i => γ) * (Measure.pi fun i => Measure.count) {x} = …
  refine sum_congr rfl fun ω _ => ?_
  --> ω : G → Ω;  x✝ : ω ∈ univ
  --> ⊢ (∫⁻ (y : G → Z), F (… (ω, y)) ∂Measure.pi fun i => γ) * (Measure.pi fun i => Measure.count) {ω} = …
  simp; /-> ⊢ … = ∫⁻ (z : G → Z), F fun i => (ω i, z i) ∂Measure.pi fun i => γ -/ rfl

lemma sum_sub {Ω Ω' R : Type} [Fintype Ω] [Fintype Ω'] [AddCommMonoid R] (f : Ω → Ω') (hf : f.Injective) (F : (G → Ω') → R)
    (h : ∀ ω i, ω i ∉ Set.range f → F ω = 0) : ∑ ω, F ω = ∑ ω : G → Ω, F fun i => f (ω i) := by
  refine (Fintype.sum_of_injective _ hf.comp_left _ _ (fun ω hω => ?_) fun _ => rfl).symm
  --> ω : G → Ω';  hω : ω ∉ Set.range fun x => f ∘ x  ⊢ F ω = 0
  by_contra hn
  --> hn : ¬F ω = 0  ⊢ False
  choose g hg using fun i => not_not.1 (mt (h ω i) hn)
  --> g : G → Ω;  hg : ∀ (i : G), f (g i) = ω i
  exact hω ⟨g, funext hg⟩

def Zs {Ω : Type} [Fintype Ω] (e : Fin d → G) (t : ℝ) (p s : Ω → ℝ) : ℝ := Zc e p fun a b => exp (t * (s a * s b))

def Zk {Ω : Type} [Fintype Ω] (e : Fin d → G) (t : ℝ) (p s : Ω → ℝ) (k : Ω → Ω → ℝ) : ℝ := Zc e p fun a b => exp (t * (s a * s b) - k a b)

lemma Zc_nonneg {Ω : Type} [Fintype Ω] (e : Fin d → G) {w : Ω → ℝ} (hw : ∀ a, 0 ≤ w a) (K : Ω → Ω → ℝ) :
    0 ≤ Zc e w fun a b => exp (K a b) := sum_nonneg fun _ _ => mul_nonneg (prod_nonneg fun _ _ => hw _) (by positivity)

lemma ofReal_Zc {Ω : Type} [Fintype Ω] (e : Fin d → G) {w : Ω → ℝ} (hw : ∀ a, 0 ≤ w a) (K : Ω → Ω → ℝ) :
    ENNReal.ofReal (Zc e w fun a b => exp (K a b)) =
      ∑ ω : G → Ω, (∏ i, ENNReal.ofReal (w (ω i))) * ∏ i, ∏ k, ENNReal.ofReal (exp (K (ω i) (ω (i + e k)))) := by
  rw [Zc, ENNReal.ofReal_sum_of_nonneg fun _ _ => mul_nonneg (prod_nonneg fun _ _ => hw _) (by positivity)]
  --> ⊢ ∑ i, ENNReal.ofReal ((∏ i_1, w (i i_1)) * ∏ i_1, ∏ k, rexp (K (i i_1) (i (i_1 + e k)))) = …
  refine sum_congr rfl fun ω _ => ?_
  --> ω : G → Ω;  x✝ : ω ∈ univ
  --> ⊢ ENNReal.ofReal ((∏ i, w (ω i)) * ∏ i, ∏ k, rexp (K (ω i) (ω (i + e k)))) = …
  rw [ENNReal.ofReal_mul' (by positivity), ENNReal.ofReal_prod_of_nonneg fun _ _ => hw _, ENNReal.ofReal_prod_of_nonneg fun _ _ => by positivity]
  --> ⊢ (∏ i, ENNReal.ofReal (w (ω i))) * ∏ i, ENNReal.ofReal (∏ k, rexp (K (ω i) (ω (i + e k)))) = …
  simp only [ENNReal.ofReal_prod_of_nonneg fun _ _ => (exp_pos _).le]

lemma field_le {t L : ℝ} (ht : 0 ≤ t) {l r : Fin d → ℝ} (hl : ∀ k, |l k| ≤ L) (hr : ∀ k, |r k| ≤ L) :
    |t * ∑ k, (r k + l k)| ≤ t * (2 * d * L) := by
  rw [abs_mul, abs_of_nonneg ht]; gcongr
  --> ⊢ |∑ k, (r k + l k)| ≤ 2 * ↑d * L
  refine (abs_sum_le_sum_abs _ _).trans ((sum_le_sum fun k _ => (abs_add_le _ _).trans (add_le_add (hr k) (hl k))).trans ?_)
  --> ⊢ ∑ i, (L + L) ≤ 2 * ↑d * L
  simp; /-> ⊢ ↑d * L + ↑d * L ≤ 2 * ↑d * L -/ linarith

lemma nonstatic_up (t ρ gm Cg δ L : ℝ) (ht : 0 ≤ t) (hρ0 : 0 < ρ) (hρ : ρ < 1) (hgm : 0 < gm) (hδ : 0 < δ) (hr : t * gm * (2 * d) ≤ ρ)
    (e : Fin d → G) (he : Walks e) : ∃ R, ∀ (κ Ω Ω' : Type) [Fintype κ] [DecidableEq κ] [Fintype Ω] [Fintype Ω']
      (g : Ω' → κ → ℝ) (w σ : Ω → ℝ) (y : Ω → κ → ℝ) (p s : Ω' → ℝ), (∀ a n, 0 ≤ g a n ∧ g a n ≤ gm) → (∀ a, ∑ n, g a n ≤ Cg) →
      (∀ a, 0 ≤ w a ∧ |σ a| ≤ L ∧ ∑ n, y a n ^ 2 ≤ L ^ 2) → (∀ a, 0 ≤ p a ∧ |s a| ≤ L) →
      (∀ H0 (H : κ → ℝ), |H0| ≤ t * (2 * d * L) → ∑ n, H n ^ 2 ≤ R →
        ∑ a, w a * exp (H0 * σ a + ∑ n, H n * y a n) ≤ ∑ a, p a * exp (H0 * s a + ∑ n, g a n * H n ^ 2 / 2 - δ)) →
      Zc e w (fun a b => exp (t * (σ a * σ b + ∑ n, y a n * y b n))) ≤
        Zk e t (fun a => p a * exp (∑ n, gaussF d ρ (t * g a n))) s fun a b => ∑ n, (t * g a n - t * g b n) ^ 2 / 4 := by
  obtain ⟨Q, hQ0, hQ⟩ := gauss_trunc ρ gm Cg δ (L ^ 2) hρ0 hρ hgm hδ
  --> Q : ℝ;  hQ0 : L ^ 2 ≤ Q
  --> hQ : ∀ (κ : Type) [inst : Fintype κ] (g H : κ → ℝ) (b : ℝ), (∀ (n : κ), 0 ≤ g n ∧ g n ≤ gm) → ∑ n, g n ≤ Cg → gm ^ 2 * ∑ n, H n ^ 2 ≤ ρ ^ 2 * Q → ENNReal.ofReal (rexp (b + ∑ n, g n * H n ^ 2 / 2 - δ)) ≤ ∫⁻ (z : κ → ℝ), (if ∑ n, g n * z n ^ 2 ≤ Q then 1 else 0) * ENNReal.ofReal (rexp (b + ∑ n, H n * (√(g n) * z n))) ∂gam κ
  have Q0 : 0 ≤ Q := (sq_nonneg _).trans hQ0
  refine ⟨(t * (2 * d)) ^ 2 * Q, fun κ Ω Ω' _ _ _ _ g w σ y p s hg hC hw hp h => ?_⟩
  --> κ Ω Ω' : Type;  x✝³ : Fintype κ;  x✝² : DecidableEq κ;  x✝¹ : Fintype Ω;  x✝ : Fintype Ω'
  --> g : Ω' → κ → ℝ;  w σ : Ω → ℝ;  y : Ω → κ → ℝ;  p s : Ω' → ℝ
  --> hg : ∀ (a : Ω') (n : κ), 0 ≤ g a n ∧ g a n ≤ gm;  hC : ∀ (a : Ω'), ∑ n, g a n ≤ Cg
  --> hw : ∀ (a : Ω), 0 ≤ w a ∧ |σ a| ≤ L ∧ ∑ n, y a n ^ 2 ≤ L ^ 2;  hp : ∀ (a : Ω'), 0 ≤ p a ∧ |s a| ≤ L
  --> h : ∀ (H0 : ℝ) (H : κ → ℝ), |H0| ≤ t * (2 * ↑d * L) → ∑ n, H n ^ 2 ≤ (t * (2 * ↑d)) ^ 2 * Q → ∑ a, w a * rexp (H0 * σ a + ∑ n, H n * y a n) ≤ ∑ a, p a * rexp (H0 * s a + ∑ n, g a n * H n ^ 2 / 2 - δ)
  letI : MeasurableSpace (Ω ⊕ Ω') := ⊤
  let S : (Ω ⊕ Ω') × (κ → ℝ) → ℝ := fun c => c.1.elim σ s
  let Y : κ → (Ω ⊕ Ω') × (κ → ℝ) → ℝ := fun n c => c.1.elim (y · n) fun a => √(g a n) * c.2 n
  let W : (Ω ⊕ Ω') × (κ → ℝ) → ℝ≥0∞ := fun c => c.1.elim (fun a => .ofReal (w a)) fun _ => 0
  let W' : (Ω ⊕ Ω') × (κ → ℝ) → ℝ≥0∞ := fun c => c.1.elim (fun _ => 0) fun a => .ofReal (p a) * if ∑ n, g a n * c.2 n ^ 2 ≤ Q then 1 else 0
  have mS : Measurable S := measurable_from_top.comp measurable_fst
  have mW : Measurable W := measurable_from_top.comp measurable_fst
  have mY : ∀ n, Measurable (Y n) := fun n => measurable_from_prod_countable_right (by rintro (a | a) <;> dsimp [Y] <;> fun_prop)
  have mW' : Measurable W' := measurable_from_prod_countable_right (by
    --> ⊢ ∀ (x : Ω ⊕ Ω'), Measurable fun y => W' (x, y)
    rintro (a | a)
    --> a : Ω  ⊢ Measurable fun y => W' (Sum.inl a, y)
    · exact measurable_const
    --> a : Ω'  ⊢ Measurable fun y => W' (Sum.inr a, y)
    · exact (Measurable.ite (measurableSet_le (by fun_prop) measurable_const) measurable_const measurable_const).const_mul _)
  have key := replace (Measure.count.prod (gam κ)) e he.ne W W' (fun a b => .ofReal (exp (t * (S a * S b + ∑ n, Y n a * Y n b)))) mW mW'
    (by unfold Function.uncurry; fun_prop) (fun c => ∑ n, Y n c ^ 2 ≤ Q) (by
      --> ⊢ ∀ (a : (Ω ⊕ Ω') × (κ → ℝ)), ¬∑ n, Y n a ^ 2 ≤ Q → W a = 0 ∧ W' a = 0
      rintro ⟨a | a, z⟩ h
      --> z : κ → ℝ;  a : Ω;  h : ¬∑ n, Y n (Sum.inl a, z) ^ 2 ≤ Q
      --> ⊢ W (Sum.inl a, z) = 0 ∧ W' (Sum.inl a, z) = 0
      · exact absurd ((hw a).2.2.trans hQ0) h
      --> z : κ → ℝ;  a : Ω';  h : ¬∑ n, Y n (Sum.inr a, z) ^ 2 ≤ Q
      --> ⊢ W (Sum.inr a, z) = 0 ∧ W' (Sum.inr a, z) = 0
      · simp only [Y, Sum.elim_inr, mul_pow, sq_sqrt (hg _ _).1] at h; simp [W, W', h]) (fun l r hl hr' => by
      --> l r : Fin d → (Ω ⊕ Ω') × (κ → ℝ);  hl : ∀ (k : Fin d), ∑ n, Y n (l k) ^ 2 ≤ Q
      --> hr' : ∀ (k : Fin d), ∑ n, Y n (r k) ^ 2 ≤ Q
      --> ⊢ ∫⁻ (a : (Ω ⊕ Ω') × (κ → ℝ)), W a * ∏ k, ENNReal.ofReal (rexp (t * (S a * S (r k) + ∑ n, Y n a * Y n (r k)))) * ENNReal.ofReal (rexp (t * (S (l k) * S a + ∑ n, Y n (l k) * Y n a))) ∂Measure.count.prod (gam κ) ≤ ∫⁻ (a : (Ω ⊕ Ω') × (κ → ℝ)), W' a * ∏ k, ENNReal.ofReal (rexp (t * (S a * S (r k) + ∑ n, Y n a * Y n (r k)))) * ENNReal.ofReal (rexp (t * (S (l k) * S a + ∑ n, Y n (l k) * Y n a))) ∂Measure.count.prod (gam κ)
      let H0 := t * ∑ k, (S (r k) + S (l k))
      let H := fun n => t * ∑ k, (Y n (r k) + Y n (l k))
      have hS : ∀ c, |S c| ≤ L := by rintro ⟨a | a, z⟩; /-> z : κ → ℝ;  a : Ω  ⊢ |S (Sum.inl a, z)| ≤ L -/ exacts [(hw a).2.1, (hp a).2]
      have hH : ∑ n, H n ^ 2 ≤ (t * (2 * d)) ^ 2 * Q := by
        calc _ ≤ ∑ n, t ^ 2 * (d * ∑ k, 2 * (Y n (r k) ^ 2 + Y n (l k) ^ 2)) := sum_le_sum fun n _ => by
              --> n : κ;  x✝ : n ∈ univ  ⊢ H n ^ 2 ≤ t ^ 2 * (↑d * ∑ k, 2 * (Y n (r k) ^ 2 + Y n (l k) ^ 2))
              simp only [H, mul_pow]; grw [sq_sum_le_card_mul_sum_sq]; simp only [card_univ, Fintype.card_fin]; gcongr; /-> i : Fin d;  a✝ : i ∈ univ  ⊢ (Y n (r i) + Y n (l i)) ^ 2 ≤ 2 * (Y n (r i) ^ 2 + Y n (l i) ^ 2) -/ exact add_sq_le
          _ ≤ t ^ 2 * (d * ∑ k : Fin d, 2 * (Q + Q)) := by
              rw [← mul_sum, ← mul_sum, sum_comm]; gcongr with k; rw [← mul_sum, sum_add_distrib]; /-> k : Fin d;  a✝ : k ∈ univ  ⊢ 2 * (∑ x, Y x (r k) ^ 2 + ∑ x, Y x (l k) ^ 2) ≤ 2 * (Q + Q) -/ linarith [hl k, hr' k]
          _ = _ := by simp; /-> ⊢ t ^ 2 * (↑d * (↑d * (2 * (Q + Q)))) = (t * (2 * ↑d)) ^ 2 * Q -/ ring
      have : ∀ a, ∏ k, ENNReal.ofReal (exp (t * (S a * S (r k) + ∑ n, Y n a * Y n (r k)))) * ENNReal.ofReal (exp (t * (S (l k) * S a + ∑ n, Y n (l k) * Y n a)))
          = .ofReal (exp (H0 * S a + ∑ n, H n * Y n a)) := fun a => by
        --> a : (Ω ⊕ Ω') × (κ → ℝ)  ⊢ … = ENNReal.ofReal (rexp (H0 * S a + ∑ n, H n * Y n a))
        simp only [← ENNReal.ofReal_mul (exp_pos _).le, ← exp_add]
        --> ⊢ ∏ x, ENNReal.ofReal (rexp (t * (S a * S (r x) + ∑ n, Y n a * Y n (r x)) + t * (S (l x) * S a + ∑ n, Y n (l x) * Y n a))) = …
        rw [← ENNReal.ofReal_prod_of_nonneg fun _ _ => (exp_pos _).le, ← exp_sum]; congr 2
        --> ⊢ ∑ x, … = H0 * S a + ∑ n, H n * Y n a
        simp only [H0, H, mul_sum, sum_mul]; rw [sum_comm, ← sum_add_distrib]; refine sum_congr rfl fun k _ => ?_
        --> k : Fin d;  x✝ : k ∈ univ
        --> ⊢ t * (S a * S (r k) + ∑ n, Y n a * Y n (r k)) + t * (S (l k) * S a + ∑ n, Y n (l k) * Y n a) = t * (S (r k) + S (l k)) * S a + ∑ x, t * (Y x (r k) + Y x (l k)) * Y x a
        simp only [mul_assoc, ← mul_sum, add_mul, sum_add_distrib, mul_comm (Y _ a)]; /-> ⊢ t * (S a * S (r k) + ∑ x, Y x (r k) * Y x a) + … = t * (S (r k) * S a + S (l k) * S a) + t * (∑ x, Y x (r k) * Y x a + ∑ x, Y x (l k) * Y x a) -/ ring
      simp only [this]
      --> ⊢ ∫⁻ (a : (Ω ⊕ Ω') × (κ → ℝ)), W a * ENNReal.ofReal (rexp (H0 * S a + ∑ n, H n * Y n a)) ∂Measure.count.prod (gam κ) ≤ ∫⁻ (a : (Ω ⊕ Ω') × (κ → ℝ)), W' a * ENNReal.ofReal (rexp (H0 * S a + ∑ n, H n * Y n a)) ∂Measure.count.prod (gam κ)
      rw [lintegral_prod _ (by fun_prop), lintegral_prod _ (by fun_prop)]
      --> ⊢ ∫⁻ (x : Ω ⊕ Ω'), ∫⁻ (y : κ → ℝ), W (x, y) * ENNReal.ofReal (rexp (H0 * S (x, y) + ∑ n, H n * Y n (x, y))) ∂gam κ ∂Measure.count ≤ ∫⁻ (x : Ω ⊕ Ω'), ∫⁻ (y : κ → ℝ), W' (x, y) * ENNReal.ofReal (rexp (H0 * S (x, y) + ∑ n, H n * Y n (x, y))) ∂gam κ ∂Measure.count
      simp only [lintegral_fintype, Measure.count_singleton, mul_one, Fintype.sum_sum_type, W, W', S, Y, Sum.elim_inl, Sum.elim_inr,
        zero_mul, lintegral_const, measure_univ, sum_const_zero, zero_add, add_zero, ← ENNReal.ofReal_mul (hw _).1]
      --> ⊢ ∑ x, ENNReal.ofReal (w x * rexp (H0 * σ x + ∑ x_1, H x_1 * y x x_1)) ≤ ∑ a₂, ∫⁻ (y : κ → ℝ), (ENNReal.ofReal (p a₂) * if ∑ x, g a₂ x * y x ^ 2 ≤ Q then 1 else 0) * ENNReal.ofReal (rexp (H0 * s a₂ + ∑ x, H x * (√(g a₂ x) * y x))) ∂gam κ
      rw [← ENNReal.ofReal_sum_of_nonneg fun a _ => mul_nonneg (hw a).1 (exp_pos _).le]
      --> ⊢ ENNReal.ofReal (∑ i, w i * rexp (H0 * σ i + ∑ x, H x * y i x)) ≤ …
      grw [h H0 H (field_le ht (fun _ => hS _) fun _ => hS _) hH]
      --> ⊢ ENNReal.ofReal (∑ a, p a * rexp (H0 * s a + ∑ n, g a n * H n ^ 2 / 2 - δ)) ≤ …
      rw [ENNReal.ofReal_sum_of_nonneg fun a _ => mul_nonneg (hp a).1 (exp_pos _).le]
      --> ⊢ ∑ i, ENNReal.ofReal (p i * rexp (H0 * s i + ∑ n, g i n * H n ^ 2 / 2 - δ)) ≤ …
      refine sum_le_sum fun a _ => ?_
      --> a : Ω';  x✝ : a ∈ univ
      --> ⊢ ENNReal.ofReal (p a * rexp (H0 * s a + ∑ n, g a n * H n ^ 2 / 2 - δ)) ≤ ∫⁻ (y : κ → ℝ), (ENNReal.ofReal (p a) * if ∑ x, g a x * y x ^ 2 ≤ Q then 1 else 0) * ENNReal.ofReal (rexp (H0 * s a + ∑ x, H x * (√(g a x) * y x))) ∂gam κ
      simp only [mul_assoc (ENNReal.ofReal _)]
      --> ⊢ … ≤ ∫⁻ (y : κ → ℝ), ENNReal.ofReal (p a) * ((if ∑ x, g a x * y x ^ 2 ≤ Q then 1 else 0) * …) ∂gam κ
      rw [lintegral_const_mul' _ _ ENNReal.ofReal_ne_top, ENNReal.ofReal_mul (hp a).1]
      --> ⊢ ENNReal.ofReal (p a) * ENNReal.ofReal (rexp …) ≤ ENNReal.ofReal (p a) * ∫⁻ (a_1 : κ → ℝ), (if ∑ x, g a x * a_1 x ^ 2 ≤ Q then 1 else 0) * ENNReal.ofReal (rexp (H0 * s a + ∑ x, H x * (√(g a x) * a_1 x))) ∂gam κ
      refine mul_le_mul' le_rfl (hQ κ (g a) H _ (hg a) (hC a) ?_)
      --> ⊢ gm ^ 2 * ∑ n, H n ^ 2 ≤ ρ ^ 2 * Q
      grw [hH, ← hr]; /-> ⊢ gm ^ 2 * ((t * (2 * ↑d)) ^ 2 * Q) ≤ (t * gm * (2 * ↑d)) ^ 2 * Q -/ linarith)
  --> key : (∫⁻ (c : G → (Ω ⊕ Ω') × (κ → ℝ)), (∏ i, W (c i)) * ∏ i, ∏ k, ENNReal.ofReal (rexp (t * (S (c i) * S (c (i + e k)) + ∑ n, Y n (c i) * Y n (c (i + e k))))) ∂Measure.pi fun x => Measure.count.prod (gam κ)) ≤ ∫⁻ (c : G → (Ω ⊕ Ω') × (κ → ℝ)), (∏ i, W' (c i)) * ∏ i, ∏ k, ENNReal.ofReal (rexp (t * (S (c i) * S (c (i + e k)) + ∑ n, Y n (c i) * Y n (c (i + e k))))) ∂Measure.pi fun x => Measure.count.prod (gam κ)
  rw [lint_split _ _ (by fun_prop), lint_split _ _ (by fun_prop), sum_sub Sum.inl Sum.inl_injective, sum_sub Sum.inr Sum.inr_injective] at key
  · unfold Zk
    --> ⊢ … ≤ Zc e … fun a b => rexp (t * (s a * s b) - (fun a b => …) a b)
    have p0 : ∀ a, 0 ≤ p a * exp (∑ n, gaussF d ρ (t * g a n)) := fun a => mul_nonneg (hp a).1 (exp_pos _).le
    rw [← ENNReal.ofReal_le_ofReal_iff (Zc_nonneg e p0 _), ofReal_Zc e fun a => (hw a).1, ofReal_Zc e p0]
    --> ⊢ ∑ ω, (∏ i, ENNReal.ofReal (w (ω i))) * ∏ i, ∏ k, ENNReal.ofReal (rexp (t * (σ (ω i) * σ (ω (i + e k)) + ∑ n, y (ω i) n * y (ω (i + e k)) n))) ≤ ∑ ω, (∏ i, ENNReal.ofReal (p (ω i) * rexp (∑ n, gaussF d ρ (t * g (ω i) n)))) * ∏ i, ∏ k, ENNReal.ofReal (rexp (t * (s (ω i) * s (ω (i + e k))) - … (ω i) (ω (i + e k))))
    refine le_trans (by simp [W, S, Y]) (key.trans (sum_le_sum fun ω _ => ?_))
    --> ω : G → Ω';  x✝ : ω ∈ univ
    --> ⊢ (∫⁻ (z : G → κ → ℝ), (∏ i, W' ((fun i => ((fun i => Sum.inr (ω i)) i, z i)) i)) * ∏ i, ∏ k, ENNReal.ofReal (rexp (t * (S ((fun i => ((fun i => Sum.inr (ω i)) i, z i)) i) * S ((fun i => ((fun i => Sum.inr (ω i)) i, z i)) (i + e k)) + ∑ n, Y n ((fun i => ((fun i => Sum.inr (ω i)) i, z i)) i) * Y n ((fun i => ((fun i => Sum.inr (ω i)) i, z i)) (i + e k))))) ∂Measure.pi fun x => gam κ) ≤ …
    refine le_trans (b := ((∏ i, ENNReal.ofReal (p (ω i))) * ∏ i, ∏ k, ENNReal.ofReal (exp (t * (s (ω i) * s (ω (i + e k)))))) *
      .ofReal (exp (∑ i, ∑ n, gaussF d ρ (t * g (ω i) n) - ∑ i, ∑ k, ∑ n, (t * g (ω i) n - t * g (ω (i + e k)) n) ^ 2 / 4))) ?_ (le_of_eq (by
        --> ⊢ ((∏ i, ENNReal.ofReal (p (ω i))) * ∏ i, ∏ k, ENNReal.ofReal (rexp (t * (s (ω i) * s (ω (i + e k)))))) * ENNReal.ofReal (rexp (∑ i, ∑ n, gaussF d ρ (t * g (ω i) n) - ∑ i, ∑ k, ∑ n, (t * g (ω i) n - t * g (ω (i + e k)) n) ^ 2 / 4)) = …
        simp only [ENNReal.ofReal_mul (hp _).1, prod_mul_distrib, ← ENNReal.ofReal_prod_of_nonneg fun _ _ => (exp_pos _).le, ← exp_sum, mul_assoc, ← ENNReal.ofReal_mul (exp_pos _).le, ← exp_add, sum_sub_distrib]
        --> ⊢ (∏ i, ENNReal.ofReal (p (ω i))) * ENNReal.ofReal (rexp (∑ x, ∑ x_1, t * (s (ω x) * s (ω (x + e x_1))) + …)) = (∏ i, ENNReal.ofReal (p (ω i))) * ENNReal.ofReal (rexp (∑ i, ∑ n, gaussF d ρ (t * g (ω i) n) + (∑ x, ∑ x_1, t * (s (ω x) * s (ω (x + e x_1))) - ∑ x, ∑ x_1, ∑ n, (t * g (ω x) n - t * g (ω (x + e x_1)) n) ^ 2 / 4)))
        congr 3; /-> ⊢ ∑ x, ∑ x_1, t * (s (ω x) * s (ω (x + e x_1))) + (∑ i, ∑ n, gaussF d ρ (t * g (ω i) n) - ∑ i, ∑ k, ∑ n, (t * g (ω i) n - t * g (ω (i + e k)) n) ^ 2 / 4) = ∑ i, ∑ n, gaussF d ρ (t * g (ω i) n) + (∑ x, ∑ x_1, t * (s (ω x) * s (ω (x + e x_1))) - ∑ x, ∑ x_1, ∑ n, (t * g (ω x) n - t * g (ω (x + e x_1)) n) ^ 2 / 4) -/ ring))
    --> ⊢ … ≤ ((∏ i, ENNReal.ofReal (p (ω i))) * ∏ i, ∏ k, ENNReal.ofReal (rexp (t * (s (ω i) * s (ω (i + e k)))))) * ENNReal.ofReal (rexp (∑ i, ∑ n, gaussF d ρ (t * g (ω i) n) - ∑ i, ∑ k, ∑ n, (t * g (ω i) n - t * g (ω (i + e k)) n) ^ 2 / 4))
    grw [← gauss_bound e he ρ (t * gm) hρ (fun i n => t * g (ω i) n) (fun i n => ⟨mul_nonneg ht (hg _ n).1, mul_le_mul_of_nonneg_left (hg _ n).2 ht⟩) hr]
    --> ⊢ … ≤ … * ∫⁻ (z : G → κ → ℝ), ENNReal.ofReal (rexp (∑ n, ∑ i, ∑ k, √(t * g (ω i) n) * z i n * (√(t * g (ω (i + e k)) n) * z (i + e k) n))) ∂Measure.pi fun x => gam κ
    rw [← lintegral_const_mul _ (by fun_prop)]
    --> ⊢ … ≤ ∫⁻ (a : G → κ → ℝ), … * ENNReal.ofReal (rexp (∑ n, ∑ i, ∑ k, √(t * g (ω i) n) * a i n * (√(t * g (ω (i + e k)) n) * a (i + e k) n))) ∂Measure.pi fun x => gam κ
    refine lintegral_mono fun z => ?_
    --> z : G → κ → ℝ
    --> ⊢ … ≤ … * ENNReal.ofReal (rexp (∑ n, ∑ i, ∑ k, √(t * g (ω i) n) * z i n * (√(t * g (ω (i + e k)) n) * z (i + e k) n)))
    rw [mul_assoc]
    --> ⊢ … ≤ (∏ i, ENNReal.ofReal (p (ω i))) * ((∏ i, …) * …)
    refine mul_le_mul' (prod_le_prod' fun i _ => by dsimp [W']; split_ifs <;> simp) (le_of_eq ?_)
    simp only [← ENNReal.ofReal_prod_of_nonneg fun _ _ => (exp_pos _).le, ← exp_sum, ← ENNReal.ofReal_mul (exp_pos _).le, ← exp_add, S, Y,
      Sum.elim_inr, mul_add, sum_add_distrib, mul_sum]
    --> ⊢ ENNReal.ofReal (rexp (∑ x, ∑ x_1, t * (s (ω x) * s (ω (x + e x_1))) + ∑ x, ∑ x_1, ∑ i, t * (√(g (ω x) i) * z x i * (√(g (ω (x + e x_1)) i) * z (x + e x_1) i)))) = ENNReal.ofReal (rexp (∑ x, ∑ x_1, t * (s (ω x) * s (ω (x + e x_1))) + ∑ n, …))
    congr 3; rw [sum_comm (s := (univ : Finset κ))]; refine sum_congr rfl fun i _ => ?_
    --> i : G;  x✝ : i ∈ univ
    --> ⊢ ∑ x, ∑ i_1, t * (√(g (ω i) i_1) * z i i_1 * (√(g (ω (i + e x)) i_1) * z (i + e x) i_1)) = ∑ x, ∑ k, √(t * g (ω i) x) * z i x * (√(t * g (ω (i + e k)) x) * z (i + e k) x)
    rw [sum_comm]; refine sum_congr rfl fun n _ => sum_congr rfl fun k _ => ?_
    --> n : κ;  x✝¹ : n ∈ univ;  k : Fin d;  x✝ : k ∈ univ
    --> ⊢ t * (√(g (ω i) n) * z i n * (√(g (ω (i + e k)) n) * z (i + e k) n)) = √(t * g (ω i) n) * z i n * (√(t * g (ω (i + e k)) n) * z (i + e k) n)
    rw [sqrt_mul ht, sqrt_mul ht]; /-> ⊢ … = √t * √(g (ω i) n) * z i n * (√t * √(g (ω (i + e k)) n) * z (i + e k) n) -/ linear_combination -(√(g (ω i) n) * z i n * √(g (ω (i + e k)) n) * z (i + e k) n) * sq_sqrt ht
  --> ⊢ ∀ (ω : G → Ω ⊕ Ω') (i : G), ω i ∉ Set.range Sum.inr → (∫⁻ (z : G → κ → ℝ), (∏ i, W' ((fun i => (ω i, z i)) i)) * ∏ i, ∏ k, ENNReal.ofReal (rexp (t * (S ((fun i => (ω i, z i)) i) * S ((fun i => (ω i, z i)) (i + e k)) + ∑ n, Y n ((fun i => (ω i, z i)) i) * Y n ((fun i => (ω i, z i)) (i + e k))))) ∂Measure.pi fun x => gam κ) = 0
  · intro ω i hi
    --> ω : G → Ω ⊕ Ω';  i : G;  hi : ω i ∉ Set.range Sum.inr
    refine (lintegral_congr fun z => ?_).trans lintegral_zero
    --> z : G → κ → ℝ
    --> ⊢ (∏ i, W' ((fun i => (ω i, z i)) i)) * ∏ i, ∏ k, ENNReal.ofReal (rexp (t * (S ((fun i => (ω i, z i)) i) * S ((fun i => (ω i, z i)) (i + e k)) + ∑ n, Y n ((fun i => (ω i, z i)) i) * Y n ((fun i => (ω i, z i)) (i + e k))))) = 0
    rw [prod_eq_zero (mem_univ i), zero_mul]
    --> ⊢ W' ((fun i => (ω i, z i)) i) = 0
    cases h : ω i <;> simp [h, W'] at hi ⊢
  --> ⊢ ∀ (ω : G → Ω ⊕ Ω') (i : G), ω i ∉ Set.range Sum.inl → (∫⁻ (z : G → κ → ℝ), (∏ i, W ((fun i => (ω i, z i)) i)) * ∏ i, ∏ k, ENNReal.ofReal (rexp (t * (S ((fun i => (ω i, z i)) i) * S ((fun i => (ω i, z i)) (i + e k)) + ∑ n, Y n ((fun i => (ω i, z i)) i) * Y n ((fun i => (ω i, z i)) (i + e k))))) ∂Measure.pi fun x => gam κ) = 0
  · intro ω i hi
    --> ω : G → Ω ⊕ Ω';  i : G;  hi : ω i ∉ Set.range Sum.inl
    refine (lintegral_congr fun z => ?_).trans lintegral_zero
    --> z : G → κ → ℝ
    --> ⊢ (∏ i, W ((fun i => (ω i, z i)) i)) * ∏ i, ∏ k, ENNReal.ofReal (rexp (t * (S ((fun i => (ω i, z i)) i) * S ((fun i => (ω i, z i)) (i + e k)) + ∑ n, Y n ((fun i => (ω i, z i)) i) * Y n ((fun i => (ω i, z i)) (i + e k))))) = 0
    rw [prod_eq_zero (mem_univ i), zero_mul]
    --> ⊢ W ((fun i => (ω i, z i)) i) = 0
    cases h : ω i <;> simp [h, W] at hi ⊢

lemma scalar_le {Ω Ω' : Type} [Fintype Ω] [Fintype Ω'] (e : Fin d → G) (he : ∀ k, e k ≠ 0) (t L : ℝ) (ht : 0 ≤ t)
    (w σ : Ω → ℝ) (p s : Ω' → ℝ) (hw : ∀ a, 0 ≤ w a ∧ |σ a| ≤ L) (hp : ∀ a, 0 ≤ p a ∧ |s a| ≤ L)
    (h : ∀ H, |H| ≤ t * (2 * d * L) → ∑ a, w a * exp (H * σ a) ≤ ∑ a, p a * exp (H * s a)) : Zs e t w σ ≤ Zs e t p s := by
  letI : MeasurableSpace (Ω ⊕ Ω') := ⊤
  let S := Sum.elim σ s
  have key := replace Measure.count e he (Sum.elim (fun a => .ofReal (w a)) fun _ => 0) (Sum.elim (fun _ => 0) fun a => .ofReal (p a))
    (fun a b => .ofReal (exp (t * (S a * S b)))) .of_discrete .of_discrete .of_discrete (fun _ => True) (by simp) fun l r _ _ => by
      --> l r : Fin d → Ω ⊕ Ω';  x✝¹ x✝ : ∀ (k : Fin d), True
      --> ⊢ ∫⁻ (a : Ω ⊕ Ω'), Sum.elim (fun a => ENNReal.ofReal (w a)) (fun x => 0) a * ∏ k, ENNReal.ofReal (rexp (t * (S a * S (r k)))) * ENNReal.ofReal (rexp (t * (S (l k) * S a))) ∂Measure.count ≤ ∫⁻ (a : Ω ⊕ Ω'), Sum.elim (fun x => 0) (fun a => ENNReal.ofReal (p a)) a * ∏ k, ENNReal.ofReal (rexp (t * (S a * S (r k)))) * ENNReal.ofReal (rexp (t * (S (l k) * S a))) ∂Measure.count
      have hS : ∀ c, |S c| ≤ L := by rintro (a | a); /-> a : Ω  ⊢ |S (Sum.inl a)| ≤ L -/ exacts [(hw a).2, (hp a).2]
      have : ∀ a, ∏ k, ENNReal.ofReal (exp (t * (S a * S (r k)))) * ENNReal.ofReal (exp (t * (S (l k) * S a)))
          = .ofReal (exp ((t * ∑ k, (S (r k) + S (l k))) * S a)) := fun a => by
        --> a : Ω ⊕ Ω'  ⊢ … = ENNReal.ofReal (rexp ((t * ∑ k, (S (r k) + S (l k))) * S a))
        simp only [← ENNReal.ofReal_mul (exp_pos _).le, ← exp_add]
        --> ⊢ ∏ x, ENNReal.ofReal (rexp (t * (S a * S (r x)) + t * (S (l x) * S a))) = …
        rw [← ENNReal.ofReal_prod_of_nonneg fun _ _ => (exp_pos _).le, ← exp_sum, mul_sum, sum_mul]; congr 2
        --> ⊢ ∑ x, (t * (S a * S (r x)) + t * (S (l x) * S a)) = ∑ i, t * (S (r i) + S (l i)) * S a
        exact sum_congr rfl fun k _ => by ring
      have h := ENNReal.ofReal_le_ofReal (h _ (field_le ht (fun k => hS (l k)) fun k => hS (r k)))
      --> h : ENNReal.ofReal (∑ a, w a * rexp ((t * ∑ k, (S (r k) + S (l k))) * σ a)) ≤ ENNReal.ofReal (∑ a, p a * rexp ((t * ∑ k, (S (r k) + S (l k))) * s a))
      rw [ENNReal.ofReal_sum_of_nonneg fun a _ => mul_nonneg (hp a).1 (exp_pos _).le,
        ENNReal.ofReal_sum_of_nonneg fun a _ => mul_nonneg (hw a).1 (exp_pos _).le] at h
      --> h : ∑ i, ENNReal.ofReal (w i * rexp ((t * ∑ k, (S (r k) + S (l k))) * σ i)) ≤ ∑ i, ENNReal.ofReal (p i * rexp ((t * ∑ k, (S (r k) + S (l k))) * s i))
      simp only [this]
      --> ⊢ ∫⁻ (a : Ω ⊕ Ω'), … * ENNReal.ofReal (rexp ((t * ∑ k, (S (r k) + S (l k))) * S a)) ∂Measure.count ≤ ∫⁻ (a : Ω ⊕ Ω'), … * ENNReal.ofReal (rexp ((t * ∑ k, (S (r k) + S (l k))) * S a)) ∂Measure.count
      simpa [lintegral_fintype, ENNReal.ofReal_mul' (exp_pos _).le, S] using h
  --> key : (∫⁻ (c : G → Ω ⊕ Ω'), (∏ i, Sum.elim (fun a => ENNReal.ofReal (w a)) (fun x => 0) (c i)) * ∏ i, ∏ k, ENNReal.ofReal (rexp (t * (S (c i) * S (c (i + e k))))) ∂Measure.pi fun x => Measure.count) ≤ ∫⁻ (c : G → Ω ⊕ Ω'), (∏ i, Sum.elim (fun x => 0) (fun a => ENNReal.ofReal (p a)) (c i)) * ∏ i, ∏ k, ENNReal.ofReal (rexp (t * (S (c i) * S (c (i + e k))))) ∂Measure.pi fun x => Measure.count
  rw [lintegral_fintype, lintegral_fintype, sum_sub Sum.inl Sum.inl_injective, sum_sub Sum.inr Sum.inr_injective] at key
  · unfold Zs
    --> ⊢ (Zc e w fun a b => rexp (t * (σ a * σ b))) ≤ Zc e p fun a b => rexp (t * (s a * s b))
    rw [← ENNReal.ofReal_le_ofReal_iff (Zc_nonneg e (fun a => (hp a).1) _), ofReal_Zc e fun a => (hw a).1, ofReal_Zc e fun a => (hp a).1]
    --> ⊢ ∑ ω, (∏ i, ENNReal.ofReal (w (ω i))) * ∏ i, ∏ k, ENNReal.ofReal (rexp (t * (σ (ω i) * σ (ω (i + e k))))) ≤ ∑ ω, (∏ i, ENNReal.ofReal (p (ω i))) * ∏ i, ∏ k, ENNReal.ofReal (rexp (t * (s (ω i) * s (ω (i + e k)))))
    simpa [S] using key
  --> ⊢ ∀ (ω : G → Ω ⊕ Ω') (i : G), ω i ∉ Set.range Sum.inr → ((∏ i, Sum.elim (fun x => 0) (fun a => ENNReal.ofReal (p a)) (ω i)) * ∏ i, ∏ k, ENNReal.ofReal (rexp (t * (S (ω i) * S (ω (i + e k)))))) * (Measure.pi fun x => Measure.count) {ω} = 0
  all_goals
    intro ω i hi
    rw [prod_eq_zero (mem_univ i), zero_mul, zero_mul]
    cases h : ω i <;> simp [h] at hi ⊢

/-- Replacing the sites one by one also removes a weak pair interaction `k`. -/
lemma pair_le {Ω : Type} [Fintype Ω] (e : Fin d → G) (he : ∀ k, e k ≠ 0) (hd : 0 < d) (t L : ℝ) (ht : 0 ≤ t) (w p s r : Ω → ℝ) (k : Ω → Ω → ℝ) (hk : ∀ a b, k a b = k b a)
    (hw : ∀ a, 0 ≤ w a) (hp : ∀ a, 0 ≤ p a ∧ |s a| ≤ L)
    (h1 : ∀ b H, |H| ≤ t * (2 * d * L) → ∑ a, w a * exp (2 * d * (-k a b - r b)) * exp (H * s a) ≤ ∑ a, p a * exp (H * s a))
    (h2 : ∀ H, |H| ≤ t * (2 * d * L) → ∑ a, w a * exp (2 * d * r a) * exp (H * s a) ≤ ∑ a, p a * exp (H * s a)) : Zk e t w s k ≤ Zs e t p s := by
  letI : MeasurableSpace (Ω ⊕ Ω) := ⊤
  let S := Sum.elim s s
  let R : Ω ⊕ Ω → ℝ := Sum.elim r fun _ => 0
  let U : Ω ⊕ Ω → Ω ⊕ Ω → ℝ := Sum.elim (fun a => Sum.elim (fun b => -k a b) fun _ => r a) fun _ => R
  have hU : ∀ a b, U a b = U b a := by rintro (a | a) (b | b) <;> simp [U, R, hk a]
  have key := replace Measure.count e he (Sum.elim (fun a => .ofReal (w a)) fun _ => 0) (Sum.elim (fun _ => 0) fun a => .ofReal (p a))
    (fun a b => .ofReal (exp (t * (S a * S b) + U a b))) .of_discrete .of_discrete .of_discrete (fun _ => True) (by simp) fun l u _ _ => by
      --> l u : Fin d → Ω ⊕ Ω;  x✝¹ x✝ : ∀ (k : Fin d), True
      --> ⊢ ∫⁻ (a : Ω ⊕ Ω), Sum.elim (fun a => ENNReal.ofReal (w a)) (fun x => 0) a * ∏ k, ENNReal.ofReal (rexp (t * (S a * S (u k)) + U a (u k))) * ENNReal.ofReal (rexp (t * (S (l k) * S a) + U (l k) a)) ∂Measure.count ≤ ∫⁻ (a : Ω ⊕ Ω), Sum.elim (fun x => 0) (fun a => ENNReal.ofReal (p a)) a * ∏ k, ENNReal.ofReal (rexp (t * (S a * S (u k)) + U a (u k))) * ENNReal.ofReal (rexp (t * (S (l k) * S a) + U (l k) a)) ∂Measure.count
      have hS : ∀ c, |S c| ≤ L := by rintro (a | a) <;> exact (hp a).2
      have hH := field_le ht (fun k => hS (l k)) fun k => hS (u k)
      --> hH : |t * ∑ k, (S (u k) + S (l k))| ≤ t * (2 * ↑d * L)
      have : ∀ a, ∏ k, ENNReal.ofReal (exp (t * (S a * S (u k)) + U a (u k))) * ENNReal.ofReal (exp (t * (S (l k) * S a) + U (l k) a))
          = .ofReal (exp ((t * ∑ k, (S (u k) + S (l k))) * S a + ∑ j, U a (Sum.elim u l j))) := fun a => by
        --> a : Ω ⊕ Ω
        --> ⊢ … = ENNReal.ofReal (rexp ((t * ∑ k, (S (u k) + S (l k))) * S a + ∑ j, U a (Sum.elim u l j)))
        simp only [← ENNReal.ofReal_mul (exp_pos _).le, ← exp_add]
        --> ⊢ ∏ x, ENNReal.ofReal (rexp (t * (S a * S (u x)) + U a (u x) + (t * (S (l x) * S a) + U (l x) a))) = …
        rw [← ENNReal.ofReal_prod_of_nonneg fun _ _ => (exp_pos _).le, ← exp_sum, mul_sum, sum_mul, Fintype.sum_sum_type, ← sum_add_distrib, ← sum_add_distrib]; congr 2
        --> ⊢ ∑ x, … = ∑ x, (t * (S (u x) + S (l x)) * S a + (U a (Sum.elim u l (Sum.inl x)) + U a (Sum.elim u l (Sum.inr x))))
        exact sum_congr rfl fun k _ => by simp only [Sum.elim_inl, Sum.elim_inr, hU (l k)]; /-> hk : ∀ (a b : Ω), k✝ a b = k✝ b a;  h1 : ∀ (b : Ω) (H : ℝ), |H| ≤ t * (2 * ↑d * L) → ∑ a, w a * rexp (2 * ↑d * (-k✝ a b - r b)) * rexp (H * s a) ≤ ∑ a, p a * rexp (H * s a);  k : Fin d;  x✝ : k ∈ univ  ⊢ t * (S a * S (u k)) + U a (u k) + (t * (S (l k) * S a) + U a (l k)) = t * (S (u k) + S (l k)) * S a + (U a (u k) + U a (l k)) -/ ring
      generalize t * ∑ k, (S (u k) + S (l k)) = H at *; generalize Sum.elim u l = c at *
      --> H : ℝ;  hH : |H| ≤ t * (2 * ↑d * L);  c : Fin d ⊕ Fin d → Ω ⊕ Ω
      --> this : ∀ (a : Ω ⊕ Ω), … = ENNReal.ofReal (rexp (H * S a + ∑ j, U a (c j)))
      have main : ∑ a, w a * exp (H * s a + ∑ j, U (.inl a) (c j)) ≤ ∑ a, p a * exp (H * s a + ∑ j, R (c j)) := by
        have one : ∑ _j : Fin d ⊕ Fin d, (2 * d : ℝ)⁻¹ = 1 := by simp; field_simp; /-> ⊢ 1 + 1 = 2 -/ ring
        have h3 : ∀ b, ∑ a, w a * exp (2 * d * (U (.inl a) b - R b)) * exp (H * s a) ≤ ∑ a, p a * exp (H * s a) := by
          rintro (b | b); /-> b : Ω  ⊢ ∑ a, w a * rexp (2 * ↑d * (U (Sum.inl a) (Sum.inl b) - R (Sum.inl b))) * rexp (H * s a) ≤ ∑ a, p a * rexp (H * s a) -/ exacts [h1 b H hH, by simpa [U, R] using h2 H hH]
        simp only [exp_add, ← mul_assoc, ← sum_mul]; rw [← div_le_iff₀ (exp_pos _), sum_div]
        --> ⊢ ∑ i, w i * rexp (H * s i) * rexp (∑ j, U (Sum.inl i) (c j)) / rexp (∑ j, R (c j)) ≤ ∑ i, p i * rexp (H * s i)
        refine le_trans ?_ ((sum_le_sum fun j (_ : j ∈ univ) => mul_le_mul_of_nonneg_left (h3 (c j)) (show 0 ≤ (2 * d : ℝ)⁻¹ by positivity)).trans (by rw [← sum_mul, one, one_mul]))
        --> ⊢ … ≤ ∑ i, (2 * ↑d)⁻¹ * ∑ a, w a * rexp (2 * ↑d * (U (Sum.inl a) (c i) - R (c i))) * rexp (H * s a)
        simp only [mul_sum]; rw [sum_comm]; refine sum_le_sum fun a _ => ?_
        --> a : Ω;  x✝ : a ∈ univ
        --> ⊢ w a * rexp (H * s a) * rexp (∑ j, U (Sum.inl a) (c j)) / rexp (∑ j, R (c j)) ≤ ∑ x, (2 * ↑d)⁻¹ * (w a * rexp (2 * ↑d * (U (Sum.inl a) (c x) - R (c x))) * rexp (H * s a))
        have j := convexOn_exp.map_sum_le (p := fun j => 2 * d * (U (.inl a) (c j) - R (c j))) (fun _ _ => by positivity) one (by simp)
        --> j : rexp (∑ i, (2 * ↑d)⁻¹ • (2 * ↑d * (U (Sum.inl a) (c i) - R (c i)))) ≤ ∑ i, (2 * ↑d)⁻¹ • rexp (2 * ↑d * (U (Sum.inl a) (c i) - R (c i)))
        simp only [smul_eq_mul, inv_mul_cancel_left₀ (show (2 * d : ℝ) ≠ 0 by positivity), sum_sub_distrib, exp_sub] at j
        --> j : rexp (∑ x, U (Sum.inl a) (c x)) / rexp (∑ x, R (c x)) ≤ ∑ x, (2 * ↑d)⁻¹ * rexp (2 * ↑d * (U (Sum.inl a) (c x) - R (c x)))
        refine le_trans (le_of_eq (by ring)) ((mul_le_mul_of_nonneg_left j (mul_nonneg (hw a) (exp_pos (H * s a)).le)).trans (le_of_eq ?_))
        --> ⊢ w a * rexp (H * s a) * ∑ x, (2 * ↑d)⁻¹ * … = ∑ x, (2 * ↑d)⁻¹ * (w a * rexp (2 * ↑d * (U (Sum.inl a) (c x) - R (c x))) * rexp (H * s a))
        rw [mul_sum]; /-> ⊢ ∑ i, w a * rexp (H * s a) * ((2 * ↑d)⁻¹ * rexp (2 * ↑d * (U (Sum.inl a) (c i) - R (c i)))) = … -/ exact sum_congr rfl fun _ _ => by ring
      have h := ENNReal.ofReal_le_ofReal main
      --> h : ENNReal.ofReal (∑ a, w a * rexp (H * s a + ∑ j, U (Sum.inl a) (c j))) ≤ ENNReal.ofReal (∑ a, p a * rexp (H * s a + ∑ j, R (c j)))
      rw [ENNReal.ofReal_sum_of_nonneg fun a _ => mul_nonneg (hp a).1 (exp_pos _).le, ENNReal.ofReal_sum_of_nonneg fun a _ => mul_nonneg (hw a) (exp_pos _).le] at h
      --> h : ∑ i, ENNReal.ofReal (w i * rexp (H * s i + ∑ j, U (Sum.inl i) (c j))) ≤ ∑ i, ENNReal.ofReal (p i * rexp (H * s i + ∑ j, R (c j)))
      simp only [this]
      --> ⊢ ∫⁻ (a : Ω ⊕ Ω), … * ENNReal.ofReal (rexp (H * S a + ∑ j, U a (c j))) ∂Measure.count ≤ ∫⁻ (a : Ω ⊕ Ω), … * ENNReal.ofReal (rexp (H * S a + ∑ j, U a (c j))) ∂Measure.count
      simpa [lintegral_fintype, ENNReal.ofReal_mul' (exp_pos _).le, S, U] using h
  rw [lintegral_fintype, lintegral_fintype, sum_sub Sum.inl Sum.inl_injective, sum_sub Sum.inr Sum.inr_injective] at key
  · unfold Zs Zk
    --> ⊢ (Zc e w fun a b => rexp (t * (s a * s b) - k a b)) ≤ Zc e p fun a b => rexp (t * (s a * s b))
    rw [← ENNReal.ofReal_le_ofReal_iff (Zc_nonneg e (fun a => (hp a).1) _), ofReal_Zc e hw, ofReal_Zc e fun a => (hp a).1]
    --> ⊢ ∑ ω, (∏ i, ENNReal.ofReal (w (ω i))) * ∏ i, ∏ k_1, ENNReal.ofReal (rexp (t * (s (ω i) * s (ω (i + e k_1))) - k (ω i) (ω (i + e k_1)))) ≤ ∑ ω, (∏ i, ENNReal.ofReal (p (ω i))) * ∏ i, ∏ k, ENNReal.ofReal (rexp (t * (s (ω i) * s (ω (i + e k)))))
    simpa [S, U, R, sub_eq_add_neg] using key
  --> ⊢ ∀ (ω : G → Ω ⊕ Ω) (i : G), ω i ∉ Set.range Sum.inr → ((∏ i, Sum.elim (fun x => 0) (fun a => ENNReal.ofReal (p a)) (ω i)) * ∏ i, ∏ k, ENNReal.ofReal (rexp (t * (S (ω i) * S (ω (i + e k))) + U (ω i) (ω (i + e k))))) * (Measure.pi fun x => Measure.count) {ω} = 0
  all_goals
    intro ω i hi
    rw [prod_eq_zero (mem_univ i), zero_mul, zero_mul]
    cases h : ω i <;> simp [h] at hi ⊢
end

/-! ## One site in a time-dependent field -/
section
lemma root_sum (M : ℕ) [NeZero M] (k : ℤ) :
    ∑ s : Fin M, cos (2 * π * k / M * s) = (if (M : ℤ) ∣ k then (M : ℝ) else 0) ∧ ∑ s : Fin M, sin (2 * π * k / M * s) = 0 := by
  have hp := Complex.isPrimitiveRoot_exp M (NeZero.ne M)
  --> hp : IsPrimitiveRoot (Complex.exp (2 * ↑π * Complex.I / ↑M)) M
  have : ∑ s : Fin M, Complex.exp ((2 * π * k / M * s : ℝ) * Complex.I) = (if (M : ℤ) ∣ k then (M : ℝ) else 0 : ℝ) := by
    have : ∀ s : Fin M, Complex.exp ((2 * π * k / M * s : ℝ) * Complex.I) = (Complex.exp (2 * π * Complex.I / M) ^ k) ^ (s : ℕ) := fun s => by
      --> s : Fin M
      --> ⊢ Complex.exp (↑(2 * π * ↑k / ↑M * ↑↑s) * Complex.I) = (Complex.exp (2 * ↑π * Complex.I / ↑M) ^ k) ^ ↑s
      rw [← Complex.exp_int_mul, ← Complex.exp_nat_mul]; congr 1; push_cast; /-> ⊢ 2 * ↑π * ↑k / ↑M * ↑↑s * Complex.I = ↑↑s * (↑k * (2 * ↑π * Complex.I / ↑M)) -/ ring
    simp only [this]; rw [← sum_range (fun s => (Complex.exp (2 * π * Complex.I / M) ^ k) ^ s)]
    --> ⊢ ∑ i ∈ range M, (Complex.exp (2 * ↑π * Complex.I / ↑M) ^ k) ^ i = ↑(if ↑M ∣ k then ↑M else 0)
    split_ifs with h
    --> h : ↑M ∣ k  ⊢ ∑ i ∈ range M, (Complex.exp (2 * ↑π * Complex.I / ↑M) ^ k) ^ i = ↑↑M
    · simp [(hp.zpow_eq_one_iff_dvd k).2 h]
    --> h : ¬↑M ∣ k  ⊢ ∑ i ∈ range M, (Complex.exp (2 * ↑π * Complex.I / ↑M) ^ k) ^ i = ↑0
    · rw [geom_sum_eq (mt (hp.zpow_eq_one_iff_dvd k).1 h), ← zpow_natCast, ← zpow_mul, (hp.zpow_eq_one_iff_dvd _).2 (dvd_mul_left _ _)]; /-> ⊢ (1 - 1) / (Complex.exp (2 * ↑π * Complex.I / ↑M) ^ k - 1) = ↑0 -/ simp
  exact ⟨by simpa only [Complex.re_sum, Complex.exp_ofReal_mul_I_re, Complex.ofReal_re] using congrArg Complex.re this,
    by simpa only [Complex.im_sum, Complex.exp_ofReal_mul_I_im, Complex.ofReal_im] using congrArg Complex.im this⟩

def cas {M : ℕ} (n s : Fin M) : ℝ := cos (2 * π * n / M * s) + sin (2 * π * n / M * s)
def lap (M n : ℕ) : ℝ := M ^ 2 * (2 - 2 * cos (2 * π * n / M))
def gv (β : ℝ) (m : ℕ → ℝ) (M n : ℕ) : ℝ := if n = 0 then 0 else 1 / (m (n % 2) + lap M n / β)
lemma lap_nonneg (M n : ℕ) : 0 ≤ lap M n := mul_nonneg (by positivity) (by linarith [cos_le_one (2 * π * n / M)])
lemma gv_nonneg {β : ℝ} {m : ℕ → ℝ} (hβ : 0 < β) (hm : ∀ n, 0 < m (n % 2)) (M n : ℕ) : 0 ≤ gv β m M n := by
  have := lap_nonneg M n; have := hm n; unfold gv; /-> this✝ : 0 ≤ lap M n;  this : 0 < m (n % 2)  ⊢ 0 ≤ if n = 0 then 0 else 1 / (m (n % 2) + lap M n / β) -/ positivity
variable {M : ℕ} [NeZero M]

lemma cas_on : ON fun n s : Fin M => cas n s / √M := fun n m => by
  --> ⊢ ∑ x, (fun n s => cas n s / √↑M) n x * (fun n s => cas n s / √↑M) m x = if n = m then 1 else 0
  have h : ∀ s, cas n s * cas m s = cos (2 * π * ((n - m : ℤ) : ℝ) / M * s) + sin (2 * π * ((n + m : ℤ) : ℝ) / M * s) := fun s => by
    --> s : Fin M
    --> ⊢ cas n s * cas m s = cos (2 * π * ↑(↑↑n - ↑↑m) / ↑M * ↑↑s) + sin (2 * π * ↑(↑↑n + ↑↑m) / ↑M * ↑↑s)
    push_cast; simp only [mul_sub, mul_add, sub_div, add_div, sub_mul, add_mul, cos_sub, sin_add, cas]; ring
  have h2 : (M : ℤ) ∣ (n - m : ℤ) ↔ n = m := ⟨fun h => by
    --> h : ↑M ∣ ↑↑n - ↑↑m  ⊢ n = m
    have := Int.eq_zero_of_abs_lt_dvd h (by rw [abs_lt]; omega); omega, by rintro rfl; /-> h : ∀ (s : Fin M), cas n s * cas n s = cos (2 * π * ↑(↑↑n - ↑↑n) / ↑M * ↑↑s) + sin (2 * π * ↑(↑↑n + ↑↑n) / ↑M * ↑↑s)  ⊢ ↑M ∣ ↑↑n - ↑↑n -/ simp⟩
  simp only [div_mul_div_comm, h, ← sum_div, sum_add_distrib, (root_sum M _).1, (root_sum M _).2, h2]
  --> ⊢ ((if n = m then ↑M else 0) + 0) / (√↑M * √↑M) = if n = m then 1 else 0
  split_ifs <;> simp [NeZero.ne M]

lemma cas_succ (n s : Fin M) : cos (2 * π * n / M * (s + 1 : Fin M)) = cos (2 * π * n / M * s + 2 * π * n / M) ∧
    sin (2 * π * n / M * (s + 1 : Fin M)) = sin (2 * π * n / M * s + 2 * π * n / M) := by
  have h : (((s + 1 : Fin M) : ℕ) : ℝ) + M * ((s + 1) / M : ℕ) = s + 1 := by
    norm_cast; /-> ⊢ ↑(s + 1) + M * ((↑s + 1) / M) = ↑s + 1 -/ simp [Fin.val_add, Nat.mod_add_div]
  have h0 : (M : ℝ) ≠ 0 := by simp [NeZero.ne M]
  have : 2 * π * n / M * s + 2 * π * n / M = 2 * π * n / M * (s + 1 : Fin M) + (n * ((s + 1) / M) : ℕ) * (2 * π) := by
    rw [eq_sub_of_add_eq h, Nat.cast_mul]; field_simp; /-> ⊢ ↑↑n * (↑↑s + 1) = ↑↑n * (↑↑s + 1 - ↑M * ↑((↑s + 1) / M) + ↑M * ↑((↑s + 1) / M)) -/ ring
  rw [this, cos_add_nat_mul_two_pi, sin_add_nat_mul_two_pi]; /-> ⊢ cos (2 * π * ↑↑n / ↑M * ↑↑(s + 1)) = cos (2 * π * ↑↑n / ↑M * ↑↑(s + 1)) ∧ sin (2 * π * ↑↑n / ↑M * ↑↑(s + 1)) = sin (2 * π * ↑↑n / ↑M * ↑↑(s + 1)) -/ simp

lemma cas_lap (n s : Fin M) : M ^ 2 * (2 * cas n s - cas n (s + 1) - cas n (s - 1)) = lap M n * cas n s := by
  obtain ⟨s, rfl⟩ : ∃ t, s = t + 1 := ⟨s - 1, by simp⟩
  --> ⊢ ↑M ^ 2 * (2 * cas n (s + 1) - cas n (s + 1 + 1) - cas n (s + 1 - 1)) = lap M ↑n * cas n (s + 1)
  simp only [add_sub_cancel_right, cas, cas_succ, cos_add, sin_add, lap]
  linear_combination (M : ℝ) ^ 2 * (cos (2 * π * n / M * s) + sin (2 * π * n / M * s)) * sin_sq_add_cos_sq (2 * π * n / M)

lemma cas_sq (n s : Fin M) : cas n s ^ 2 ≤ 2 := add_sq_le.trans (by simp)

lemma cas_diff (n s : Fin M) : (M * (cas n s - cas n (s + 1))) ^ 2 ≤ 2 * lap M n := by
  simp only [cas, cas_succ, lap, add_sub_add_comm, mul_pow]; grw [add_sq_le]
  --> ⊢ ↑M ^ 2 * (2 * ((cos (2 * π * ↑↑n / ↑M * ↑↑s) - cos (2 * π * ↑↑n / ↑M * ↑↑s + 2 * π * ↑↑n / ↑M)) ^ 2 + (sin (2 * π * ↑↑n / ↑M * ↑↑s) - sin (2 * π * ↑↑n / ↑M * ↑↑s + 2 * π * ↑↑n / ↑M)) ^ 2)) ≤ 2 * (↑M ^ 2 * (2 - 2 * cos (2 * π * ↑↑n / ↑M)))
  simp only [cos_add, sin_add]; generalize 2 * π * n / M = y; apply le_of_eq
  --> y : ℝ
  --> ⊢ ↑M ^ 2 * (2 * ((cos (y * ↑↑s) - (cos (y * ↑↑s) * cos y - sin (y * ↑↑s) * sin y)) ^ 2 + (sin (y * ↑↑s) - (sin (y * ↑↑s) * cos y + cos (y * ↑↑s) * sin y)) ^ 2)) = 2 * (↑M ^ 2 * (2 - 2 * cos y))
  linear_combination 2 * (M : ℝ) ^ 2 * (((1 - cos y) ^ 2 + sin y ^ 2) * sin_sq_add_cos_sq (y * s) + sin_sq_add_cos_sq y)

lemma cas_inner (a b : Fin M → ℝ) : ∑ s, (∑ n, a n * cas n s) * (∑ n, b n * cas n s) = M * ∑ n, a n * b n := by
  rw [← cas_on.inner a b]; simp only [← mul_div_assoc, ← sum_div, div_mul_eq_mul_div, div_div]; /-> ⊢ … = (↑M * ∑ i, (∑ i_1, a i_1 * cas i_1 i) * ∑ i_1, b i_1 * cas i_1 i) / (√↑M * √↑M) -/ simp [NeZero.ne M]

lemma cas_symm (n s : Fin M) : cas n s = cas s n := by
  unfold cas; /-> ⊢ cos (2 * π * ↑↑n / ↑M * ↑↑s) + sin (2 * π * ↑↑n / ↑M * ↑↑s) = cos (2 * π * ↑↑s / ↑M * ↑↑n) + sin (2 * π * ↑↑s / ↑M * ↑↑n) -/ rw [show 2 * π * n / M * s = 2 * π * s / M * n by ring]

lemma cas_half (h : Fin M) (hh : 2 * h.val = M) (n s : Fin M) : cas n (s + h) = (-1) ^ n.val * cas n s := by
  have a : (((s + h : Fin M) : ℕ) : ℝ) + M * ((s + h) / M : ℕ) = s + h := by norm_cast; /-> ⊢ ↑(s + h) + M * ((↑s + ↑h) / M) = ↑s + ↑h -/ simp [Fin.val_add, Nat.mod_add_div]
  have b : (h.val : ℝ) = M / 2 := by rw [eq_div_iff two_ne_zero]; norm_cast; /-> ⊢ ↑h * 2 = M -/ omega
  have h0 : (M : ℝ) ≠ 0 := by simp [NeZero.ne M]
  have : 2 * π * n / M * (s + h : Fin M) = 2 * π * n / M * s + n * π - (n * ((s + h) / M) : ℕ) * (2 * π) := by
    rw [eq_sub_of_add_eq a, Nat.cast_mul, b]; /-> ⊢ 2 * π * ↑↑n / ↑M * (↑↑s + ↑M / 2 - ↑M * ↑((↑s + ↑h) / M)) = 2 * π * ↑↑n / ↑M * ↑↑s + ↑↑n * π - ↑↑n * ↑((↑s + ↑h) / M) * (2 * π) -/ field_simp
  rw [cas, this, cos_sub_nat_mul_two_pi, sin_sub_nat_mul_two_pi, cos_add_nat_mul_pi, sin_add_nat_mul_pi, cas]; /-> ⊢ (-1) ^ ↑n * cos (2 * π * ↑↑n / ↑M * ↑↑s) + (-1) ^ ↑n * sin (2 * π * ↑↑n / ↑M * ↑↑s) = (-1) ^ ↑n * (cos (2 * π * ↑↑n / ↑M * ↑↑s) + sin (2 * π * ↑↑n / ↑M * ↑↑s)) -/ ring

/-- The cost of the frozen fields at two times half a period apart. -/
def pairQ (κ : ℕ → ℝ) (u v : ℝ) : ℝ := (u + v) ^ 2 / (4 * κ 0) + (u - v) ^ 2 / (4 * κ 1)

lemma field_split (β m1 Cg R : ℝ) (κ : ℕ → ℝ) (hβ : 0 < β) (hκ : ∀ n, 0 < κ (n % 2)) (hm : ∀ n, κ (n % 2) ≤ m1) (hC : ∑ n : Fin M, gv β κ M n ≤ Cg) (H : Fin M → ℝ) (hH : ∑ n, H n ^ 2 ≤ R)
    (h : Fin M) (hh : 2 * h.val = M) :
    ∃ u b : Fin M → ℝ, (∀ s, u s + M * (b s - b (s - 1)) = ∑ n, if n = 0 then 0 else H n * cas n s) ∧ ∑ s, u s = 0 ∧
      ∑ s, (pairQ κ (u s) (u (s + h)) + β * b s ^ 2) = M * ∑ n : Fin M, gv β κ M n * H n ^ 2 ∧ ∀ s, |u s| ≤ Cg / m1⁻¹ + R ∧ |b s| ≤ Cg / β + R := by
  set g := fun n : Fin M => gv β κ M n with hg
  have g0 : ∀ n, 0 ≤ g n := fun n => gv_nonneg hβ hκ _ _
  have g00 : g 0 = 0 := by simp [g, gv]
  have g1 : ∀ n : Fin M, g n * κ (n.val % 2) + g n * lap M n / β = if n = 0 then 0 else 1 := fun n => by
    --> n : Fin M  ⊢ g n * κ (↑n % 2) + g n * lap M ↑n / β = if n = 0 then 0 else 1
    have := lap_nonneg M n; have := hκ n
    --> this✝ : 0 ≤ lap M ↑n;  this : 0 < κ (↑n % 2)
    simp only [g, gv, Fin.val_eq_zero_iff]; split_ifs
    --> h✝ : n = 0  ⊢ 0 * κ (↑n % 2) + 0 * lap M ↑n / β = 0
    · simp
    --> h✝ : ¬n = 0
    --> ⊢ 1 / (κ (↑n % 2) + lap M ↑n / β) * κ (↑n % 2) + 1 / (κ (↑n % 2) + lap M ↑n / β) * lap M ↑n / β = 1
    · field_simp
  have g2 : ∀ n : Fin M, g n * κ (n.val % 2) ≤ 1 ∧ g n * lap M n / β ≤ 1 := fun n => by
    --> n : Fin M  ⊢ g n * κ (↑n % 2) ≤ 1 ∧ g n * lap M ↑n / β ≤ 1
    have := lap_nonneg M n; have := g0 n; have := hκ n
    --> this✝¹ : 0 ≤ lap M ↑n;  this✝ : 0 ≤ g n;  this : 0 < κ (↑n % 2)
    have : 0 ≤ g n * κ (n.val % 2) := by positivity
    have : 0 ≤ g n * lap M n / β := by positivity
    have := g1 n; /-> this : g n * κ (↑n % 2) + g n * lap M ↑n / β = if n = 0 then 0 else 1 -/ split_ifs at this <;> constructor <;> linarith
  let u := fun s => ∑ n, g n * κ (n.val % 2) * H n * cas n s
  let v := fun s => ∑ n, g n * H n * cas n s
  let b := fun s => M / β * (v s - v (s + 1))
  have hb : ∀ s, u s + M * (b s - b (s - 1)) = ∑ n, (if n = 0 then 0 else 1) * H n * cas n s := fun s => by
    --> s : Fin M  ⊢ u s + ↑M * (b s - b (s - 1)) = ∑ n, (if n = 0 then 0 else 1) * H n * cas n s
    simp only [b, u, v, sub_add_cancel, ← sum_sub_distrib, mul_sum, ← sum_add_distrib]
    --> ⊢ ∑ x, (g x * κ (↑x % 2) * H x * cas x s + ↑M * (↑M / β * (g x * H x * cas x s - g x * H x * cas x (s + 1)) - ↑M / β * (g x * H x * cas x (s - 1) - g x * H x * cas x s))) = …
    refine sum_congr rfl fun n _ => ?_
    --> n : Fin M;  x✝ : n ∈ univ
    --> ⊢ g n * κ (↑n % 2) * H n * cas n s + ↑M * (↑M / β * (g n * H n * cas n s - g n * H n * cas n (s + 1)) - ↑M / β * (g n * H n * cas n (s - 1) - g n * H n * cas n s)) = …
    rw [← g1]; field_simp; /-> ⊢ g n * H n * (κ (↑n % 2) * cas n s * β + ↑M ^ 2 * (cas n s - cas n (s + 1) - (cas n (s - 1) - cas n s))) = g n * H n * cas n s * (κ (↑n % 2) * β + lap M ↑n) -/ linear_combination g n * H n * cas_lap n s
  have bd : ∀ (c : Fin M → ℝ) (k : ℝ), 0 < k → (∀ n, c n ^ 2 ≤ 2 * (g n / k)) → |∑ n, c n * H n| ≤ Cg / k + R := fun c k hk h => by
    --> hh : 2 * ↑h✝ = M;  c : Fin M → ℝ;  k : ℝ;  hk : 0 < k;  h : ∀ (n : Fin M), c n ^ 2 ≤ 2 * (g n / k)
    --> ⊢ |∑ n, c n * H n| ≤ Cg / k + R
    grw [abs_sum_le_sum_abs, ← hC, ← hH, sum_div, ← sum_add_distrib]
    --> ⊢ ∑ i, |c i * H i| ≤ ∑ x, (gv β κ M ↑x / k + H x ^ 2)
    refine sum_le_sum fun n _ => ?_
    --> n : Fin M;  x✝ : n ∈ univ  ⊢ |c n * H n| ≤ gv β κ M ↑n / k + H n ^ 2
    have := h n; simp only [g] at this
    --> this : c n ^ 2 ≤ 2 * (gv β κ M ↑n / k)
    rw [abs_le]; /-> ⊢ -(gv β κ M ↑n / k + H n ^ 2) ≤ c n * H n ∧ c n * H n ≤ gv β κ M ↑n / k + H n ^ 2 -/ constructor <;> nlinarith [sq_nonneg (c n + H n), sq_nonneg (c n - H n), sq_nonneg (H n)]
  refine ⟨u, b, fun s => by simp [hb], ?_, ?_, fun s => ⟨?_, ?_⟩⟩
  --> ⊢ ∑ s, u s = 0
  · simpa [g00, show ∀ s : Fin M, cas 0 s = 1 by simp [cas]] using cas_inner (fun n => g n * κ (n.val % 2) * H n) fun n => if n = 0 then 1 else 0
  --> ⊢ ∑ s, (pairQ κ (u s) (u (s + h)) + β * b s ^ 2) = ↑M * ∑ n, gv β κ M ↑n * H n ^ 2
  · have h1 := cas_inner (fun n => g n * H n) fun n => (if n = 0 then 0 else 1) * H n
    --> h1 : ∑ s, (∑ n, g n * H n * cas n s) * ∑ n, (if n = 0 then 0 else 1) * H n * cas n s = ↑M * ∑ n, g n * H n * ((if n = 0 then 0 else 1) * H n)
    have h2 := sum_shift 1 fun s => v s * b (s - 1)
    --> h2 : ∑ i, v (i + 1) * b (i + 1 - 1) = ∑ i, v i * b (i - 1)
    simp only [← hb, add_sub_cancel_right] at h1 h2
    --> h1 : ∑ x, (∑ n, g n * H n * cas n x) * (u x + ↑M * (b x - b (x - 1))) = …
    --> h2 : ∑ x, v (x + 1) * b x = ∑ i, v i * b (i - 1)
    have h3 : ∀ c : ℝ, ∑ s, (u s + c * u (s + h)) ^ 2 = M * ∑ n : Fin M, (g n * κ (n.val % 2) * H n * (1 + c * (-1) ^ n.val)) ^ 2 := fun c => by
      --> c : ℝ
      --> ⊢ ∑ s, (u s + c * u (s + h)) ^ 2 = ↑M * ∑ n, (g n * κ (↑n % 2) * H n * (1 + c * (-1) ^ ↑n)) ^ 2
      have : ∀ s, u s + c * u (s + h) = ∑ n : Fin M, g n * κ (n.val % 2) * H n * (1 + c * (-1) ^ n.val) * cas n s := fun s => by
        --> s : Fin M  ⊢ u s + c * u (s + h) = ∑ n, g n * κ (↑n % 2) * H n * (1 + c * (-1) ^ ↑n) * cas n s
        simp only [u, cas_half h hh, mul_sum, ← sum_add_distrib]; /-> ⊢ ∑ x, (g x * κ (↑x % 2) * H x * cas x s + c * (g x * κ (↑x % 2) * H x * ((-1) ^ ↑x * cas x s))) = … -/ exact sum_congr rfl fun _ _ => by ring
      simp only [this, pow_two, cas_inner]
    have : ∀ s, pairQ κ (u s) (u (s + h)) + β * b s ^ 2 = (u s + 1 * u (s + h)) ^ 2 / (4 * κ 0) + (u s + -1 * u (s + h)) ^ 2 / (4 * κ 1) +
        (v s * (u s + M * (b s - b (s - 1))) - v s * u s + M * (v s * b (s - 1) - v (s + 1) * b s)) := fun s => by
      --> s : Fin M
      --> ⊢ pairQ κ (u s) (u (s + h)) + β * b s ^ 2 = (u s + 1 * u (s + h)) ^ 2 / (4 * κ 0) + (u s + -1 * u (s + h)) ^ 2 / (4 * κ 1) + (v s * (u s + ↑M * (b s - b (s - 1))) - v s * u s + ↑M * (v s * b (s - 1) - v (s + 1) * b s))
      congr 1; unfold pairQ; /-> ⊢ (u s + u (s + h)) ^ 2 / (4 * κ 0) + (u s - u (s + h)) ^ 2 / (4 * κ 1) = … -/ ring
      --> ⊢ β * b s ^ 2 = v s * (u s + ↑M * (b s - b (s - 1))) - v s * u s + ↑M * (v s * b (s - 1) - v (s + 1) * b s)
      generalize b (s - 1) = c; simp only [b]; field_simp; /-> c : ℝ  ⊢ ↑M ^ 2 * (v s - v (s + 1)) ^ 2 = v s * (β * u s + ↑M * (↑M * (v s - v (s + 1)) - β * c) - β * u s) + ↑M * (β * v s * c - ↑M * v (s + 1) * (v s - v (s + 1))) -/ ring
    simp only [this, sum_add_distrib, ← mul_sum, sum_sub_distrib, h2, sub_self, mul_zero, add_zero, ← sum_div, h3]
    --> ⊢ (↑M * ∑ n, (g n * κ (↑n % 2) * H n * (1 + 1 * (-1) ^ ↑n)) ^ 2) / (4 * κ 0) + (↑M * ∑ n, (g n * κ (↑n % 2) * H n * (1 + -1 * (-1) ^ ↑n)) ^ 2) / (4 * κ 1) + (∑ x, v x * (u x + ↑M * (b x - b (x - 1))) - ∑ x, v x * u x) = ↑M * ∑ n, gv β κ M ↑n * H n ^ 2
    rw [h1, cas_inner]; simp only [mul_sum, sum_div, ← sum_sub_distrib, ← sum_add_distrib]; refine sum_congr rfl fun n _ => ?_
    --> n : Fin M;  x✝ : n ∈ univ
    --> ⊢ ↑M * … / (4 * κ 0) + ↑M * … / (4 * κ 1) + (↑M * (g n * H n * ((if n = 0 then 0 else 1) * H n)) - ↑M * (g n * H n * (g n * κ (↑n % 2) * H n))) = ↑M * (gv β κ M ↑n * H n ^ 2)
    change _ = M * (g n * _); split_ifs with h
    --> hh : 2 * ↑h✝ = M
    --> h3 : ∀ (c : ℝ), ∑ s, (u s + c * u (s + h✝)) ^ 2 = ↑M * ∑ n, (g n * κ (↑n % 2) * H n * (1 + c * (-1) ^ ↑n)) ^ 2
    --> this : ∀ (s : Fin M), pairQ κ (u s) (u (s + h✝)) + β * b s ^ 2 = (u s + 1 * u (s + h✝)) ^ 2 / (4 * κ 0) + (u s + -1 * u (s + h✝)) ^ 2 / (4 * κ 1) + …
    --> h : n = 0  ⊢ … + (↑M * (g n * H n * (0 * H n)) - …) = ↑M * (g n * H n ^ 2)
    · simp [h, g00]
    --> hh : 2 * ↑h✝ = M
    --> h3 : ∀ (c : ℝ), ∑ s, (u s + c * u (s + h✝)) ^ 2 = ↑M * ∑ n, (g n * κ (↑n % 2) * H n * (1 + c * (-1) ^ ↑n)) ^ 2
    --> this : ∀ (s : Fin M), pairQ κ (u s) (u (s + h✝)) + β * b s ^ 2 = (u s + 1 * u (s + h✝)) ^ 2 / (4 * κ 0) + (u s + -1 * u (s + h✝)) ^ 2 / (4 * κ 1) + …
    --> h : ¬n = 0  ⊢ … + (↑M * (g n * H n * (1 * H n)) - …) = ↑M * (g n * H n ^ 2)
    have k0 : 0 < κ 0 := hκ 0; have k1 : 0 < κ 1 := hκ 1
    rw [neg_one_pow_eq_pow_mod_two]; /-> ⊢ ↑M * (g n * κ (↑n % 2) * H n * (1 + 1 * (-1) ^ (↑n % 2))) ^ 2 / (4 * κ 0) + ↑M * (g n * κ (↑n % 2) * H n * (1 + -1 * (-1) ^ (↑n % 2))) ^ 2 / (4 * κ 1) + … = ↑M * (g n * H n ^ 2) -/ rcases Nat.mod_two_eq_zero_or_one n with h | h <;> rw [h] <;> field_simp <;> ring
  --> s : Fin M  ⊢ |u s| ≤ Cg / m1⁻¹ + R
  · refine le_trans (le_of_eq (congrArg _ (sum_congr rfl fun n _ => by ring))) (bd (fun n => g n * κ (n.val % 2) * cas n s) _ (inv_pos.2 ((hκ 0).trans_le (hm 0))) fun n => ?_)
    --> n : Fin M  ⊢ (g n * κ (↑n % 2) * cas n s) ^ 2 ≤ 2 * (g n / m1⁻¹)
    have := mul_nonneg (g0 n) (hκ n).le
    --> this : 0 ≤ g n * κ (↑n % 2)
    rw [mul_pow, div_inv_eq_mul]; grw [cas_sq]; /-> ⊢ (g n * κ (↑n % 2)) ^ 2 * 2 ≤ 2 * (g n * m1) -/ nlinarith [g2 n, mul_le_mul_of_nonneg_left (hm n) (g0 n)]
  --> s : Fin M  ⊢ |b s| ≤ Cg / β + R
  · refine le_trans (le_of_eq (congrArg _ ?_)) (bd (fun n => g n / β * (M * (cas n s - cas n (s + 1)))) β hβ fun n => ?_)
    --> ⊢ b s = ∑ n, g n / β * (↑M * (cas n s - cas n (s + 1))) * H n
    · simp only [b, u, v, ← sum_sub_distrib, mul_sum]; /-> ⊢ ∑ i, ↑M / β * (g i * H i * cas i s - g i * H i * cas i (s + 1)) = … -/ exact sum_congr rfl fun n _ => by field_simp
    --> n : Fin M  ⊢ (g n / β * (↑M * (cas n s - cas n (s + 1)))) ^ 2 ≤ 2 * (g n / β)
    have := mul_le_mul_of_nonneg_left (g2 n).2 (div_nonneg (g0 n) hβ.le)
    --> this : g n / β * (g n * lap M ↑n / β) ≤ g n / β * 1
    rw [mul_pow]; grw [cas_diff]; /-> ⊢ (g n / β) ^ 2 * (2 * lap M ↑n) ≤ 2 * (g n / β) -/ linear_combination 2 * this

variable {Ω : Type} [Fintype Ω] [DecidableEq Ω]
def mode (X : Ω → ℝ) (x : Fin M → Ω) (n : Fin M) : ℝ := if n = 0 then 0 else (∑ s, X (x s) * cas n s) / M
def mean (X : Ω → ℝ) (x : Fin M → Ω) : ℝ := (∑ s, X (x s)) / M

lemma parseval (X : Ω → ℝ) (x y : Fin M → Ω) :
    mean X x * mean X y + ∑ n, mode X x n * mode X y n = (∑ s, X (x s) * X (y s)) / M := by
  have h := cas_inner (fun s => X (x s)) fun s => X (y s)
  --> h : ∑ s, (∑ n, X (x n) * cas n s) * ∑ n, X (y n) * cas n s = ↑M * ∑ n, X (x n) * X (y n)
  have h0 : (M : ℝ) ≠ 0 := by simp [NeZero.ne M]
  have : ∀ n, (∑ s, X (x s) * cas s n) * (∑ s, X (y s) * cas s n) =
      M ^ 2 * ((if n = 0 then mean X x * mean X y else 0) + mode X x n * mode X y n) := fun n => by
    --> n : Fin M
    --> ⊢ (∑ s, X (x s) * cas s n) * ∑ s, X (y s) * cas s n = ↑M ^ 2 * ((if n = 0 then mean X x * mean X y else 0) + mode X x n * mode X y n)
    simp only [mode, mean, cas_symm n]; split_ifs with h
    --> h : n = 0  ⊢ … = ↑M ^ 2 * ((∑ s, X (x s)) / ↑M * ((∑ s, X (y s)) / ↑M) + 0 * 0)
    · simp [h, cas]; /-> ⊢ (∑ x_1, X (x x_1)) * ∑ x, X (y x) = ↑M ^ 2 * ((∑ x_1, X (x x_1)) / ↑M * ((∑ x, X (y x)) / ↑M)) -/ field_simp
    --> h : ¬n = 0  ⊢ … = ↑M ^ 2 * (0 + (∑ s, X (x s) * cas s n) / ↑M * ((∑ s, X (y s) * cas s n) / ↑M))
    · field_simp; /-> ⊢ (∑ x_1, X (x x_1) * cas x_1 n) * ∑ x, X (y x) * cas x n = ↑M ^ 2 * 0 + (∑ x_1, X (x x_1) * cas x_1 n) * ∑ x, X (y x) * cas x n -/ simp
  simp only [this, ← mul_sum, sum_add_distrib, sum_ite_eq', mem_univ, if_true] at h
  --> h : ↑M ^ 2 * (mean X x * mean X y + ∑ x_1, mode X x x_1 * mode X y x_1) = ↑M * ∑ n, X (x n) * X (y n)
  rw [eq_div_iff h0]; apply mul_left_cancel₀ h0; /-> ⊢ ↑M * ((mean X x * mean X y + ∑ n, mode X x n * mode X y n) * ↑M) = ↑M * ∑ s, X (x s) * X (y s) -/ linarith

lemma mean_le {X : Ω → ℝ} {L : ℝ} (h : ∀ a, |X a| ≤ L) (x : Fin M → Ω) : |mean X x| ≤ L := by
  rw [mean, abs_div]; grw [abs_sum_le_sum_abs, sum_le_sum fun s _ => h (x s)]; /-> ⊢ (∑ i, L) / |↑M| ≤ L -/ simp [NeZero.ne M]

lemma PB.add {E : (Ω → ℝ) → ℝ} {z : ℝ} (h : PB E (exp z)) (c : ℝ) : PB (fun v => E v + c) (exp (z + c)) := fun v hv => by
  --> ⊢ ∑ k, rexp ((fun v => E v + c) (v k)) ≤ rexp (z + c)
  simp only [exp_add, ← sum_mul]; /-> ⊢ (∑ i, rexp (E (v i))) * rexp c ≤ rexp z * rexp c -/ grw [h v hv]

lemma PB.mono {E E' : (Ω → ℝ) → ℝ} {Z Z' : ℝ} (h : PB E Z) (hE : ∀ v, ∑ x, v x ^ 2 = 1 → E' v ≤ E v) (hZ : Z ≤ Z') : PB E' Z' :=
  fun v hv => (sum_le_sum fun k _ => exp_le_exp.2 (hE _ (hv.sq k))).trans ((h v hv).trans hZ)

lemma exp_slope : ∃ f : ℝ → ℝ, Continuous f ∧ f 0 = 1 ∧ ∀ x, exp x = 1 + x * f x :=
  ⟨dslope exp 0, continuousOn_univ.1 ((continuousOn_dslope univ_mem).2 ⟨by fun_prop, by fun_prop⟩), by simp,
    fun x => by have := sub_smul_dslope exp 0 x; simp at this; /-> this : x * dslope rexp 0 x = rexp x - 1  ⊢ rexp x = 1 + x * dslope rexp 0 x -/ linarith⟩

def static (β : ℝ) (h : Ω → Ω → ℝ) (X : Ω → ℝ) (θ : ℝ) (v : Ω → ℝ) : ℝ := -β * bf h v v + θ * ∑ x, X x * v x ^ 2

lemma site_up (β m1 Cg R Hm δ : ℝ) (hβ : 0 < β) (hδ : 0 < δ) (h : Ω → Ω → ℝ) (X : Ω → ℝ) (W : ℝ → ℝ) (hW : ∀ θ, PB (static β h X θ) (exp (W θ)))
    (hg : ∀ b, |b| ≤ Cg / β + R → ∀ v, ∑ x, v x ^ 2 = 1 → bf h v v - b ^ 2 / 2 - δ / β ≤ bf (fun x y => h x y * exp (b * (X x - X y))) v v) :
    ∀ᶠ m : ℕ in atTop, ∀ κ : ℕ → ℝ, (∀ n, 0 < κ (n % 2)) → (∀ n, κ (n % 2) ≤ m1) → ∑ n : Fin (2 * 2 ^ m), gv β κ (2 * 2 ^ m) n ≤ Cg → ∀ H0 z μ (H : Fin (2 * 2 ^ m) → ℝ), |H0| ≤ Hm → ∑ n, H n ^ 2 ≤ R →
      (∀ u v, W (H0 + u) + W (H0 + v) ≤ 2 * z + μ * (u + v) + pairQ κ u v) →
      ∑ x : Fin (2 * 2 ^ m) → Ω, pw (fun x y => (if x = y then 1 else 0) - (2 * 2 ^ m)⁻¹ * (β * h x y)) x *
        exp (H0 * mean X x + ∑ n, H n * mode X x n) ≤ exp (z + ∑ n : Fin (2 * 2 ^ m), gv β κ (2 * 2 ^ m) n * H n ^ 2 / 2 + 2 * δ) := by
  obtain ⟨f, fc, f0, hf⟩ := exp_slope
  --> f : ℝ → ℝ;  fc : Continuous f;  f0 : f 0 = 1;  hf : ∀ (x : ℝ), rexp x = 1 + x * f x
  have := near_one ((isCompact_closedBall (0 : ℝ) (Hm + (Cg / m1⁻¹ + R))).prod (isCompact_closedBall (0 : ℝ) (Cg / β + R)))
    (fun ε p x y => (if x = y then 1 else 0) * (p.1 * X x * f (ε * p.1 * X x)) - exp (ε * p.1 * X x) * β * (h x y * exp (p.2 * (X x - X y))))
    (fun x y => by fun_prop) hδ
  filter_upwards [tendsto_eps.eventually this] with m hm κ hκ hm1 hC H0 z μ H hH0 hH hP
  --> m : ℕ;  κ : ℕ → ℝ;  hκ : ∀ (n : ℕ), 0 < κ (n % 2);  hm1 : ∀ (n : ℕ), κ (n % 2) ≤ m1
  --> hC : ∑ n, gv β κ (2 * 2 ^ m) ↑n ≤ Cg;  H0 z μ : ℝ;  H : Fin (2 * 2 ^ m) → ℝ;  hH0 : |H0| ≤ Hm
  --> hH : ∑ n, H n ^ 2 ≤ R;  hP : ∀ (u v : ℝ), W (H0 + u) + W (H0 + v) ≤ 2 * z + μ * (u + v) + pairQ κ u v
  obtain ⟨o, ho⟩ : ∃ o : Fin (2 * 2 ^ m), 2 * o.val = 2 * 2 ^ m := ⟨⟨2 ^ m, by simp⟩, rfl⟩
  obtain ⟨u, b, h1, h2, h3, h4⟩ := field_split β m1 Cg R κ hβ hκ hm1 hC H hH o ho
  --> u b : Fin (2 * 2 ^ m) → ℝ
  --> h1 : ∀ (s : Fin (2 * 2 ^ m)), u s + ↑(2 * 2 ^ m) * (b s - b (s - 1)) = ∑ n, if n = 0 then 0 else H n * cas n s
  --> h2 : ∑ s, u s = 0
  --> h3 : ∑ s, (pairQ κ (u s) (u (s + o)) + β * b s ^ 2) = ↑(2 * 2 ^ m) * ∑ n, gv β κ (2 * 2 ^ m) ↑n * H n ^ 2
  --> h4 : ∀ (s : Fin (2 * 2 ^ m)), |u s| ≤ Cg / m1⁻¹ + R ∧ |b s| ≤ Cg / β + R
  let ε : ℝ := (2 * 2 ^ m)⁻¹
  let A := fun s => Matrix.of fun x y => ((if x = y then 1 else 0) - ε * (β * h x y)) * exp (ε * (H0 + u s) * X x + b s * (X x - X y))
  let Z := fun s => W (H0 + u s) + (β * b s ^ 2 / 2 + 2 * δ)
  have key := holder m (fun s => A (Fin.ofNat _ s)) (fun s => Z (Fin.ofNat _ s)) fun s _ => by
    --> s : ℕ;  x✝ : s < 2 * 2 ^ m
    --> ⊢ ∃ E, PB E (rexp (Z (Fin.ofNat (2 * 2 ^ m) s))) ∧ ∀ (v : Ω → ℝ), ∑ x, v x ^ 2 = 1 → nsq (A (Fin.ofNat (2 * 2 ^ m) s)) v ≤ 1 + E v / 2 ^ m
    generalize Fin.ofNat (2 * 2 ^ m) s = s
    --> x✝ : s✝ < 2 * 2 ^ m;  s : Fin (2 * 2 ^ m)
    --> ⊢ ∃ E, PB E (rexp (Z s)) ∧ ∀ (v : Ω → ℝ), ∑ x, v x ^ 2 = 1 → nsq (A s) v ≤ 1 + E v / 2 ^ m
    refine ⟨_, (hW _).add _, fun v hv => ?_⟩
    --> v : Ω → ℝ;  hv : ∑ x, v x ^ 2 = 1
    --> ⊢ nsq (A s) v ≤ 1 + (static β h X (H0 + u s) v + (β * b s ^ 2 / 2 + 2 * δ)) / 2 ^ m
    have := hm (H0 + u s, b s) ⟨by simpa using (abs_add_le _ _).trans (add_le_add hH0 (h4 s).1), by simpa using (h4 s).2⟩ (by positivity) v hv
    refine le_trans (le_of_eq ?_) (this.trans ?_)
    --> ⊢ nsq (A s) v = nsq (fun x y => (if x = y then 1 else 0) + (2 * 2 ^ m)⁻¹ * ((if x = y then 1 else 0) * ((H0 + u s, b s).1 * X x * f ((2 * 2 ^ m)⁻¹ * (H0 + u s, b s).1 * X x)) - rexp ((2 * 2 ^ m)⁻¹ * (H0 + u s, b s).1 * X x) * β * (h x y * rexp ((H0 + u s, b s).2 * (X x - X y))))) v
    · congr 1; ext x y; simp only [A, Matrix.of_apply, exp_add, ε]; split_ifs with hxy
      --> x y : Ω;  hxy : x = y
      --> ⊢ (1 - (2 * 2 ^ m)⁻¹ * (β * h x y)) * (rexp ((2 * 2 ^ m)⁻¹ * (H0 + u s) * X x) * rexp (b s * (X x - X y))) = 1 + (2 * 2 ^ m)⁻¹ * (1 * ((H0 + u s) * X x * f ((2 * 2 ^ m)⁻¹ * (H0 + u s) * X x)) - rexp ((2 * 2 ^ m)⁻¹ * (H0 + u s) * X x) * β * (h x y * rexp (b s * (X x - X y))))
      · subst hxy; simp only [sub_self, mul_zero, exp_zero]; rw [hf]; /-> ⊢ (1 - (2 * 2 ^ m)⁻¹ * (β * h x x)) * ((1 + (2 * 2 ^ m)⁻¹ * (H0 + u s) * X x * …) * 1) = 1 + (2 * 2 ^ m)⁻¹ * (1 * ((H0 + u s) * X x * f ((2 * 2 ^ m)⁻¹ * (H0 + u s) * X x)) - (1 + (2 * 2 ^ m)⁻¹ * (H0 + u s) * X x * f ((2 * 2 ^ m)⁻¹ * (H0 + u s) * X x)) * β * (h x x * 1)) -/ ring
      --> x y : Ω;  hxy : ¬x = y
      --> ⊢ (0 - (2 * 2 ^ m)⁻¹ * (β * h x y)) * (rexp ((2 * 2 ^ m)⁻¹ * (H0 + u s) * X x) * rexp (b s * (X x - X y))) = 0 + (2 * 2 ^ m)⁻¹ * (0 * ((H0 + u s) * X x * f ((2 * 2 ^ m)⁻¹ * (H0 + u s) * X x)) - rexp ((2 * 2 ^ m)⁻¹ * (H0 + u s) * X x) * β * (h x y * rexp (b s * (X x - X y))))
      · ring
    --> ⊢ 1 + 2 * (2 * 2 ^ m)⁻¹ * (bf (fun x y => (if x = y then 1 else 0) * ((H0 + u s, b s).1 * X x * f (0 * (H0 + u s, b s).1 * X x)) - rexp (0 * (H0 + u s, b s).1 * X x) * β * (h x y * rexp ((H0 + u s, b s).2 * (X x - X y)))) v v + δ) ≤ …
    · rw [show (2 * (2 * 2 ^ m)⁻¹ : ℝ) = (2 ^ m)⁻¹ by field_simp, inv_mul_eq_div]; gcongr 2
      --> ⊢ … + δ ≤ static β h X (H0 + u s) v + (β * b s ^ 2 / 2 + 2 * δ)
      have a := mul_le_mul_of_nonneg_left (hg (b s) (h4 s).2 v hv) hβ.le
      --> a : β * (bf h v v - b s ^ 2 / 2 - δ / β) ≤ β * bf (fun x y => h x y * rexp (b s * (X x - X y))) v v
      rw [mul_sub, mul_div_cancel₀ _ hβ.ne'] at a
      --> a : β * (bf h v v - b s ^ 2 / 2) - δ ≤ β * bf (fun x y => h x y * rexp (b s * (X x - X y))) v v
      have : ∀ (c : ℝ) (B : Ω → Ω → ℝ), bf (fun x y => (if x = y then 1 else 0) * (c * X x) - β * B x y) v v = c * ∑ x, X x * v x ^ 2 - β * bf B v v := fun c B => by
        --> c : ℝ;  B : Ω → Ω → ℝ
        --> ⊢ bf (fun x y => (if x = y then 1 else 0) * (c * X x) - β * B x y) v v = c * ∑ x, X x * v x ^ 2 - β * bf B v v
        rw [bf_def, bf_def, mul_sum, mul_sum, ← sum_sub_distrib]; refine sum_congr rfl fun x _ => ?_
        --> x : Ω;  x✝ : x ∈ univ
        --> ⊢ v x * ∑ y, (… - β * B x y) * v y = c * (X x * v x ^ 2) - β * (v x * ∑ y, B x y * v y)
        simp [sub_mul, mul_assoc, ← mul_sum]; /-> ⊢ v x * (c * (X x * v x) - β * ∑ i, B x i * v i) = c * (X x * v x ^ 2) - β * (v x * ∑ y, B x y * v y) -/ ring
      simp only [zero_mul, f0, exp_zero, one_mul, mul_one, this, static]; /-> ⊢ (H0 + u s) * ∑ x, X x * v x ^ 2 - β * bf (fun x y => h x y * rexp (b s * (X x - X y))) v v + δ ≤ -β * bf h v v + (H0 + u s) * ∑ x, X x * v x ^ 2 + (β * b s ^ 2 / 2 + 2 * δ) -/ linarith
  --> key : (mprod (fun s => A (Fin.ofNat (2 * 2 ^ m) s)) (2 * 2 ^ m)).trace ≤ rexp (∑ s ∈ range (2 * 2 ^ m), Z (Fin.ofNat (2 * 2 ^ m) s) / (2 * 2 ^ m))
  rw [path_sum, sum_range] at key
  --> key : ∑ x, ∏ s, A (Fin.ofNat (2 * 2 ^ m) ↑s) (x s) (x (s + 1)) ≤ rexp (∑ i, Z (Fin.ofNat (2 * 2 ^ m) ↑i) / (2 * 2 ^ m))
  simp only [Fin.ofNat_val_eq_self] at key
  --> key : ∑ x, ∏ x_1, A x_1 (x x_1) (x (x_1 + 1)) ≤ rexp (∑ x, Z x / (2 * 2 ^ m))
  refine le_trans (le_of_eq (sum_congr rfl fun x _ => ?_)) (key.trans (exp_le_exp.2 ?_))
  --> x : Fin (2 * 2 ^ m) → Ω;  x✝ : x ∈ univ  ⊢ … = ∏ x_1, A x_1 (x x_1) (x (x_1 + 1))
  · simp only [A, Matrix.of_apply, prod_mul_distrib, ← exp_sum]; congr 2
    --> ⊢ H0 * mean X x + ∑ n, H n * mode X x n = ∑ x_1, (ε * (H0 + u x_1) * X (x x_1) + b x_1 * (X (x x_1) - X (x (x_1 + 1))))
    have a := sum_shift 1 fun s => b (s - 1) * X (x s)
    --> a : ∑ i, b (i + 1 - 1) * X (x (i + 1)) = ∑ i, b (i - 1) * X (x i)
    simp only [add_sub_cancel_right] at a
    --> a : ∑ x_1, b x_1 * X (x (x_1 + 1)) = ∑ i, b (i - 1) * X (x i)
    have : ∑ n, H n * mode X x n = ∑ s, ε * X (x s) * ∑ n, if n = 0 then 0 else H n * cas n s := by
      simp only [mul_sum]; rw [sum_comm]; refine sum_congr rfl fun n _ => ?_
      --> n : Fin (2 * 2 ^ m);  x✝ : n ∈ univ
      --> ⊢ H n * mode X x n = ∑ x_1, ε * X (x x_1) * if n = 0 then 0 else H n * cas n x_1
      unfold mode; split_ifs
      --> h✝ : n = 0  ⊢ H n * 0 = ∑ x_1, ε * X (x x_1) * 0
      · simp
      --> h✝ : ¬n = 0
      --> ⊢ H n * ((∑ s, X (x s) * cas n s) / ↑(2 * 2 ^ m)) = ∑ x_1, ε * X (x x_1) * (H n * cas n x_1)
      · rw [sum_div, mul_sum]; /-> ⊢ ∑ i, H n * (X (x i) * cas n i / ↑(2 * 2 ^ m)) = ∑ x_1, ε * X (x x_1) * (H n * cas n x_1) -/ exact sum_congr rfl fun s _ => by simp only [ε]; push_cast; /-> s : Fin (2 * 2 ^ m);  x✝ : s ∈ univ  ⊢ H n * (X (x s) * cas n s / (2 * 2 ^ m)) = (2 * 2 ^ m)⁻¹ * X (x s) * (H n * cas n s) -/ ring
    simp only [this, ← h1]
    --> ⊢ H0 * mean X x + ∑ x_1, ε * X (x x_1) * (u x_1 + ↑(2 * 2 ^ m) * (b x_1 - b (x_1 - 1))) = …
    conv_rhs => simp only [mul_sub, sum_add_distrib, sum_sub_distrib, a]
    --> ⊢ … = ∑ x_1, ε * (H0 + u x_1) * X (x x_1) + (∑ x_1, b x_1 * X (x x_1) - ∑ i, b (i - 1) * X (x i))
    rw [mean, sum_div, mul_sum, ← sum_sub_distrib, ← sum_add_distrib, ← sum_add_distrib]
    --> ⊢ ∑ x_1, (H0 * (X (x x_1) / ↑(2 * 2 ^ m)) + …) = ∑ x_1, (ε * (H0 + u x_1) * X (x x_1) + (b x_1 * X (x x_1) - b (x_1 - 1) * X (x x_1)))
    exact sum_congr rfl fun s _ => by simp only [ε]; push_cast; field_simp; /-> s : Fin (2 * 2 ^ m);  x✝ : s ∈ univ  ⊢ X (x s) * (H0 + (u s + 2 * 2 ^ m * (b s - b (s - 1)))) = X (x s) * (H0 + u s + 2 * 2 ^ m * (b s - b (s - 1))) -/ ring
  --> ⊢ ∑ x, Z x / (2 * 2 ^ m) ≤ z + ∑ n, gv β κ (2 * 2 ^ m) ↑n * H n ^ 2 / 2 + 2 * δ
  · have p := sum_le_sum fun s (_ : s ∈ univ) => hP (u s) (u (s + o))
    --> p : ∑ i, (W (H0 + u i) + W (H0 + u (i + o))) ≤ ∑ i, (2 * z + μ * (u i + u (i + o)) + pairQ κ (u i) (u (i + o)))
    simp only [Z, ← sum_div, sum_add_distrib, ← mul_sum, sum_shift o u, sum_shift o fun s => W (H0 + u s), h2, sum_const, card_univ, Fintype.card_fin, nsmul_eq_mul] at h3 p ⊢
    --> h3 : ∑ x, pairQ κ (u x) (u (x + o)) + β * ∑ i, b i ^ 2 = ↑(2 * 2 ^ m) * ∑ n, gv β κ (2 * 2 ^ m) ↑n * H n ^ 2
    --> p : ∑ x, W (H0 + u x) + ∑ x, W (H0 + u x) ≤ 2 * (↑(2 * 2 ^ m) * z) + μ * (0 + 0) + ∑ x, pairQ κ (u x) (u (x + o))
    --> ⊢ (∑ x, W (H0 + u x) + ((β * ∑ i, b i ^ 2) / 2 + 2 * (↑(2 * 2 ^ m) * δ))) / (2 * 2 ^ m) ≤ z + (∑ i, gv β κ (2 * 2 ^ m) ↑i * H i ^ 2) / 2 + 2 * δ
    push_cast at h3 p ⊢; rw [div_le_iff₀ (by positivity)]; /-> h3 : ∑ x, pairQ κ (u x) (u (x + o)) + β * ∑ i, b i ^ 2 = 2 * 2 ^ m * ∑ n, gv β κ (2 * 2 ^ m) ↑n * H n ^ 2;  p : ∑ x, W (H0 + u x) + ∑ x, W (H0 + u x) ≤ 2 * (2 * 2 ^ m * z) + μ * (0 + 0) + ∑ x, pairQ κ (u x) (u (x + o))  ⊢ ∑ x, W (H0 + u x) + ((β * ∑ i, b i ^ 2) / 2 + 2 * (2 * 2 ^ m * δ)) ≤ (… + 2 * δ) * (2 * 2 ^ m) -/ linarith

def gbar (β κ : ℝ) (n : ℕ) : ℝ := 1 / (κ + 39.478 * (n + 1) ^ 2 / β)

lemma lap_eq (M n : ℕ) : lap M n = (2 * M * sin (π * n / M)) ^ 2 := by
  rw [lap, show 2 * π * n / M = 2 * (π * n / M) by ring, cos_two_mul, cos_sq']; /-> ⊢ ↑M ^ 2 * (2 - 2 * (2 * (1 - sin (π * ↑n / ↑M) ^ 2) - 1)) = (2 * ↑M * sin (π * ↑n / ↑M)) ^ 2 -/ ring

/-- The variance of a mode, with a mass for each frequency. -/
def gw (β : ℝ) (m : ℕ → ℝ) (M n : ℕ) : ℝ := if n = 0 then 0 else 1 / (m (min n (M - n)) + lap M n / β)
lemma gw_nonneg {β : ℝ} {m : ℕ → ℝ} (hβ : 0 < β) (hm : ∀ n, 0 < m n) (M n : ℕ) : 0 ≤ gw β m M n := by
  have := lap_nonneg M n; have := hm (min n (M - n)); unfold gw; /-> this✝ : 0 ≤ lap M n;  this : 0 < m (min n (M - n))  ⊢ 0 ≤ if n = 0 then 0 else 1 / (m (min n (M - n)) + lap M n / β) -/ positivity

lemma lap_first {M n : ℕ} (h : min n (M - n) = 1) : lap M n ≤ 39.479 := by
  have M0 : (M : ℝ) ≠ 0 := by norm_cast; /-> ⊢ ¬M = 0 -/ omega
  have : lap M n = lap M 1 := by
    obtain rfl | h : n = 1 ∨ n + 1 = M := by omega
    --> ⊢ lap M 1 = lap M 1
    · rfl
    have a : (n : ℝ) = M - (1 : ℕ) := eq_sub_of_add_eq (by exact_mod_cast h)
    simp only [lap, a, mul_sub (2 * π), sub_div, mul_div_cancel_right₀ _ M0, cos_two_pi_sub]
  rw [this, lap_eq, mul_pow]; grw [sin_sq_le_sq]; push_cast; field_simp; /-> ⊢ 2 ^ 2 * π ^ 2 ≤ 39.479 -/ nlinarith [pi_lt_d6, pi_pos]

lemma mode_sum (β m0 : ℝ) (hβ : 0 < β) (hm0 : 0 < m0) (n0 : ℕ) (h0 : 0 < n0) : ∀ᶠ M : ℕ in atTop, ∀ κ : ℕ → ℝ, (∀ n, m0 ≤ κ n) →
    (∀ n < M, gw β κ M n ≤ gbar β m0 0) ∧ ∀ (F : ℝ → ℝ), (∀ x y, 0 ≤ x → x ≤ y → 0 ≤ F x ∧ F x ≤ F y) →
      ∑ n : Fin M, gw β κ M n * F (gw β κ M n) ≤ 2 * (∑ n ∈ range n0, gbar β (κ (n + 1)) n * F (gbar β (κ (n + 1)) n) + β / 16 / n0 * F (gbar β m0 0)) := by
  have h1 : ∀ n : ℕ, ∀ᶠ M : ℕ in atTop, 39.478 * (n + 1) ^ 2 ≤ lap M (n + 1) := fun n => by
    --> n : ℕ  ⊢ ∀ᶠ (M : ℕ) in atTop, 39.478 * (↑n + 1) ^ 2 ≤ lap M (n + 1)
    have c := ((hasDerivAt_id (0 : ℝ)).const_mul (π * (n + 1))).sin.tendsto_slope_zero_right.comp
      (tendsto_inv_atTop_nhdsGT_zero.comp (tendsto_natCast_atTop_atTop (R := ℝ)))
    --> c : Tendsto ((fun t => t⁻¹ • (sin (π * (↑n + 1) * id (0 + t)) - sin (π * (↑n + 1) * id 0))) ∘ (fun r => r⁻¹) ∘ Nat.cast) atTop (𝓝 (cos (π * (↑n + 1) * id 0) * (π * (↑n + 1) * 1)))
    simp [Function.comp_def] at c
    --> c : Tendsto (fun x => ↑x * sin (π * (↑n + 1) * (↑x)⁻¹)) atTop (𝓝 (π * (↑n + 1)))
    filter_upwards [((c.const_mul 2).pow 2).eventually_const_le (u := (39.478 : ℝ) * (n + 1) ^ 2) (by
      --> ⊢ 39.478 * (↑n + 1) ^ 2 < (2 * (π * (↑n + 1))) ^ 2
      rw [← mul_assoc, mul_pow]; gcongr; nlinarith [pi_gt_d6])] with M h
    --> M : ℕ;  h : 39.478 * (↑n + 1) ^ 2 ≤ (2 * (↑M * sin (π * (↑n + 1) * (↑M)⁻¹))) ^ 2
    simpa [lap_eq, mul_assoc, div_eq_mul_inv] using h
  filter_upwards [(eventually_all_finset (range n0)).2 fun n _ => h1 n] with M hM κ hm
  --> M : ℕ;  hM : ∀ i ∈ range n0, 39.478 * (↑i + 1) ^ 2 ≤ lap M (i + 1);  κ : ℕ → ℝ
  --> hm : ∀ (n : ℕ), m0 ≤ κ n
  have hκ := fun n => hm0.trans_le (hm n)
  --> hκ : ∀ (n : ℕ), 0 < κ n
  let B := fun n : ℕ => if n < n0 then gbar β (κ (n + 1)) n else 1 / (m0 + 16 * (n + 1) ^ 2 / β)
  have B0 : ∀ n, 0 ≤ B n := fun n => by have := hκ (n + 1); simp only [B, gbar]; /-> n : ℕ;  this : 0 < κ (n + 1)  ⊢ 0 ≤ if n < n0 then 1 / (κ (n + 1) + 39.478 * (↑n + 1) ^ 2 / β) else 1 / (m0 + 16 * (↑n + 1) ^ 2 / β) -/ positivity
  have B1 : ∀ n, B n ≤ gbar β m0 0 := fun n => by
    --> n : ℕ  ⊢ B n ≤ gbar β m0 0
    simp only [B, gbar]; split_ifs with h
    --> h : n < n0  ⊢ 1 / (κ (n + 1) + 39.478 * (↑n + 1) ^ 2 / β) ≤ 1 / (m0 + 39.478 * (↑0 + 1) ^ 2 / β)
    · gcongr; exact hm _; /-> ⊢ 0 ≤ n -/ simp
    --> h : ¬n < n0  ⊢ 1 / (m0 + 16 * (↑n + 1) ^ 2 / β) ≤ 1 / (m0 + 39.478 * (↑0 + 1) ^ 2 / β)
    · have : (1 : ℝ) ≤ n := by norm_cast; /-> ⊢ 1 ≤ n -/ omega
      gcongr 1 / (_ + ?_ / β); push_cast; /-> ⊢ 39.478 * (0 + 1) ^ 2 ≤ 16 * (↑n + 1) ^ 2 -/ nlinarith
  have B2 : ∀ n, 2 * (n + 1) ≤ M → gw β κ M (n + 1) ≤ B n := fun n hn => by
    --> n : ℕ;  hn : 2 * (n + 1) ≤ M  ⊢ gw β κ M (n + 1) ≤ B n
    simp only [B, gbar, gw, Nat.succ_ne_zero, if_false, show min (n + 1) (M - (n + 1)) = n + 1 by omega]; split_ifs with h
    --> h : n < n0  ⊢ 1 / (κ (n + 1) + lap M (n + 1) / β) ≤ 1 / (κ (n + 1) + 39.478 * (↑n + 1) ^ 2 / β)
    · have := hκ (n + 1); /-> this : 0 < κ (n + 1) -/ grw [hM n (mem_range.2 h)]
    --> h : ¬n < n0  ⊢ 1 / (κ (n + 1) + lap M (n + 1) / β) ≤ 1 / (m0 + 16 * (↑n + 1) ^ 2 / β)
    · have a : (2 : ℝ) * (n + 1) ≤ M := by exact_mod_cast hn
      have : (0 : ℝ) < M := lt_of_lt_of_le (by positivity) a
      have b := mul_le_sin (x := π * (n + 1) / M) (by positivity) (by rw [div_le_iff₀ this]; /-> ⊢ π * (↑n + 1) ≤ π / 2 * ↑M -/ nlinarith [pi_pos])
      --> b : 2 / π * (π * (↑n + 1) / ↑M) ≤ sin (π * (↑n + 1) / ↑M)
      gcongr 1 / (?_ + ?_ / β); exact hm _; rw [lap_eq]; push_cast; grw [← b]; field_simp; /-> ⊢ 16 ≤ 2 ^ 4 -/ norm_num
  have B3 : ∀ n, n + 1 < M → gw β κ M (n + 1) ≤ B n ∨ gw β κ M (n + 1) ≤ B (M - 1 - 1 - n) := fun n hn => by
    --> n : ℕ;  hn : n + 1 < M  ⊢ gw β κ M (n + 1) ≤ B n ∨ gw β κ M (n + 1) ≤ B (M - 1 - 1 - n)
    by_cases h : 2 * (n + 1) ≤ M
    --> h : 2 * (n + 1) ≤ M
    · exact .inl (B2 n h)
    --> h : ¬2 * (n + 1) ≤ M
    refine .inr (le_trans (le_of_eq ?_) (B2 _ (by omega)))
    --> ⊢ gw β κ M (n + 1) = gw β κ M (M - 1 - 1 - n + 1)
    have a : ((M - 1 - 1 - n + 1 : ℕ) : ℝ) = M - (n + 1 : ℕ) := eq_sub_of_add_eq (by norm_cast; /-> ⊢ M - 1 - 1 - n + 1 + (n + 1) = M -/ omega)
    have : (M : ℝ) ≠ 0 := by norm_cast; omega
    simp only [gw, Nat.succ_ne_zero, if_false, lap, a, mul_sub (2 * π), sub_div, mul_div_cancel_right₀ _ this, cos_two_pi_sub, show min (M - 1 - 1 - n + 1) (M - (M - 1 - 1 - n + 1)) = min (n + 1) (M - (n + 1)) by omega]
  refine ⟨?_, fun F hF => ?_⟩
  --> ⊢ ∀ n < M, gw β κ M n ≤ gbar β m0 0
  · rintro (_ | n) hn
    --> hn : 0 < M  ⊢ gw β κ M 0 ≤ gbar β m0 0
    · simpa [gw] using (B0 0).trans (B1 0)
    --> n : ℕ;  hn : n + 1 < M  ⊢ gw β κ M (n + 1) ≤ gbar β m0 0
    · rcases B3 n hn with h | h <;> exact h.trans (B1 _)
  --> F : ℝ → ℝ;  hF : ∀ (x y : ℝ), 0 ≤ x → x ≤ y → 0 ≤ F x ∧ F x ≤ F y
  have F0 : ∀ n, 0 ≤ B n * F (B n) := fun n => mul_nonneg (B0 n) (hF _ _ (B0 n) le_rfl).1
  have F1 := (hF _ _ ((B0 0).trans (B1 0)) le_rfl).1
  --> F1 : 0 ≤ F (gbar β m0 0)
  have S : ∀ m, ∑ n ∈ range (n0 + m), B n * F (B n) + β / 16 / (n0 + m) * F (gbar β m0 0) ≤
      ∑ n ∈ range n0, gbar β (κ (n + 1)) n * F (gbar β (κ (n + 1)) n) + β / 16 / n0 * F (gbar β m0 0) := fun m => by
    --> m : ℕ
    --> ⊢ ∑ n ∈ range (n0 + m), B n * F (B n) + β / 16 / (↑n0 + ↑m) * F (gbar β m0 0) ≤ … + β / 16 / ↑n0 * F (gbar β m0 0)
    induction m with
    --> ⊢ ∑ n ∈ range (n0 + 0), B n * F (B n) + β / 16 / (↑n0 + ↑0) * F (gbar β m0 0) ≤ …
    | zero => simp only [add_zero, Nat.cast_zero, add_le_add_iff_right]; /-> ⊢ ∑ x ∈ range n0, B x * F (B x) ≤ ∑ n ∈ range n0, gbar β (κ (n + 1)) n * F (gbar β (κ (n + 1)) n) -/ exact sum_le_sum fun n hn => by simp [B, mem_range.1 hn]
    | succ m ih =>
      --> ih : ∑ n ∈ range (n0 + m), B n * F (B n) + β / 16 / (↑n0 + ↑m) * F (gbar β m0 0) ≤ ∑ n ∈ range n0, gbar β (κ (n + 1)) n * F (gbar β (κ (n + 1)) n) + β / 16 / ↑n0 * F (gbar β m0 0)
      --> ⊢ ∑ n ∈ range (n0 + (m + 1)), B n * F (B n) + β / 16 / (↑n0 + ↑(m + 1)) * F (gbar β m0 0) ≤ …
      have : B (n0 + m) ≤ β / 16 / (n0 + m) - β / 16 / (n0 + m + 1) := by
        simp only [B, show ¬ n0 + m < n0 by omega, if_false]; push_cast
        --> ⊢ 1 / (m0 + 16 * (↑n0 + ↑m + 1) ^ 2 / β) ≤ β / 16 / (↑n0 + ↑m) - β / 16 / (↑n0 + ↑m + 1)
        calc _ ≤ 1 / (0 + 16 * ((n0 + m) * (n0 + m + 1)) / β) := by gcongr 1 / (?_ + 16 * ?_ / β); /-> ⊢ (↑n0 + ↑m) * (↑n0 + ↑m + 1) ≤ (↑n0 + ↑m + 1) ^ 2 -/ nlinarith [show (0 : ℝ) ≤ n0 + m by positivity]
          _ = _ := by field_simp; /-> ⊢ 16 * (↑n0 + ↑m) * (↑n0 + ↑m + 1) = (0 * β + 16 * (↑n0 + ↑m) * (↑n0 + ↑m + 1)) * (↑n0 + ↑m + 1 - (↑n0 + ↑m)) -/ ring
      have := mul_le_mul this (hF _ _ (B0 (n0 + m)) (B1 _)).2 (hF _ _ (B0 _) le_rfl).1 ((B0 _).trans this)
      --> this : B (n0 + m) * F (B (n0 + m)) ≤ (β / 16 / (↑n0 + ↑m) - β / 16 / (↑n0 + ↑m + 1)) * F (gbar β m0 0)
      rw [← add_assoc, sum_range_succ]; push_cast; rw [← add_assoc (n0 : ℝ)]; /-> ⊢ ∑ x ∈ range (n0 + m), B x * F (B x) + B (n0 + m) * F (B (n0 + m)) + β / 16 / (↑n0 + ↑m + 1) * F (gbar β m0 0) ≤ … -/ linarith
  have S2 : ∑ n ∈ range (M - 1), B n * F (B n) ≤ ∑ n ∈ range (n0 + M), B n * F (B n) + β / 16 / (n0 + M) * F (gbar β m0 0) :=
    le_add_of_le_of_nonneg (sum_le_sum_of_subset_of_nonneg (range_mono (by omega)) fun n _ _ => F0 n) (by positivity)
  grw [← S M, ← S2, ← sum_range fun n => gw β κ M n * F (gw β κ M n)]
  --> ⊢ ∑ i ∈ range M, gw β κ M i * F (gw β κ M i) ≤ 2 * ∑ n ∈ range (M - 1), B n * F (B n)
  rcases M with _ | M
  --> hM : ∀ i ∈ range n0, 39.478 * (↑i + 1) ^ 2 ≤ lap 0 (i + 1)
  --> B2 : ∀ (n : ℕ), 2 * (n + 1) ≤ 0 → gw β κ 0 (n + 1) ≤ B n
  --> B3 : ∀ (n : ℕ), n + 1 < 0 → gw β κ 0 (n + 1) ≤ B n ∨ gw β κ 0 (n + 1) ≤ B (0 - 1 - 1 - n)
  --> S2 : ∑ n ∈ range (0 - 1), B n * F (B n) ≤ ∑ n ∈ range (n0 + 0), B n * F (B n) + β / 16 / (↑n0 + ↑0) * F (gbar β m0 0)
  --> ⊢ ∑ i ∈ range 0, gw β κ 0 i * F (gw β κ 0 i) ≤ 2 * ∑ n ∈ range (0 - 1), B n * F (B n)
  · simp
  --> hM : ∀ i ∈ range n0, 39.478 * (↑i + 1) ^ 2 ≤ lap (M + 1) (i + 1)
  --> B2 : ∀ (n : ℕ), 2 * (n + 1) ≤ M + 1 → gw β κ (M + 1) (n + 1) ≤ B n
  --> B3 : ∀ (n : ℕ), n + 1 < M + 1 → gw β κ (M + 1) (n + 1) ≤ B n ∨ gw β κ (M + 1) (n + 1) ≤ B (M + 1 - 1 - 1 - n)
  --> S2 : ∑ n ∈ range (M + 1 - 1), B n * F (B n) ≤ ∑ n ∈ range (n0 + (M + 1)), B n * F (B n) + β / 16 / (↑n0 + ↑(M + 1)) * F (gbar β m0 0)
  --> ⊢ ∑ i ∈ range (M + 1), gw β κ (M + 1) i * F (gw β κ (M + 1) i) ≤ 2 * ∑ n ∈ range (M + 1 - 1), B n * F (B n)
  rw [sum_range_succ', two_mul]; nth_rw 2 [← sum_range_reflect]; rw [← sum_add_distrib]
  --> ⊢ ∑ k ∈ range M, gw β κ (M + 1) (k + 1) * F (gw β κ (M + 1) (k + 1)) + gw β κ (M + 1) 0 * F (gw β κ (M + 1) 0) ≤ ∑ x ∈ range (M + 1 - 1), (B (M + 1 - 1 - 1 - x) * F (B (M + 1 - 1 - 1 - x)) + B x * F (B x))
  simp only [show gw β κ (M + 1) 0 = 0 from rfl, zero_mul, add_zero]
  --> ⊢ ∑ k ∈ range M, gw β κ (M + 1) (k + 1) * F (gw β κ (M + 1) (k + 1)) ≤ ∑ x ∈ range (M + 1 - 1), (B (M + 1 - 1 - 1 - x) * F (B (M + 1 - 1 - 1 - x)) + B x * F (B x))
  refine sum_le_sum fun n hn => ?_
  --> n : ℕ;  hn : n ∈ range M
  --> ⊢ gw β κ (M + 1) (n + 1) * F (gw β κ (M + 1) (n + 1)) ≤ B (M + 1 - 1 - 1 - n) * F (B (M + 1 - 1 - 1 - n)) + B n * F (B n)
  have g0 := gw_nonneg hβ hκ (M + 1) (n + 1)
  --> g0 : 0 ≤ gw β κ (M + 1) (n + 1)
  rcases B3 n (by simpa using hn) with h | h <;> have := mul_le_mul h (hF _ _ g0 h).2 (hF _ _ g0 h).1 (B0 _) <;> linarith [F0 n, F0 (M + 1 - 1 - 1 - n)]

def gaussD (d : ℕ) (ρ t g : ℝ) : ℝ := d * t ^ 2 * g / 2 + (6 * d ^ 2 - 3 * d) * (1 / 4 + ρ ^ 2 / 6 + ρ ^ 3 / (1 - ρ)) * t ^ 4 * g ^ 3
def pairK (β t x y : ℝ) : ℝ := (t / (x + 39.479 / β) - t / (y + 39.479 / β)) ^ 2 / 2
def cl (n : ℕ) : ℕ := if n = 1 then 2 else n % 2
def gaussTotal (d n0 : ℕ) (β m0 ρ t : ℝ) (κ : ℕ → ℝ) : ℝ :=
  2 * (∑ n ∈ range n0, gbar β (κ (cl (n + 1))) n * gaussD d ρ t (gbar β (κ (cl (n + 1))) n) + β / 16 / n0 * gaussD d ρ t (gbar β m0 0))

/-- The masses `k` give smaller variances than the mixture of the masses `κ`. -/
def Heavier {α : Type} (S : Finset α) (β m0 m1 : ℝ) (q : α → ℝ) (κ : α → ℕ → ℝ) (k : ℕ → ℝ) : Prop :=
  (∀ r < 2, m0 ≤ k r ∧ k r ≤ m1 ∧ ∑ a ∈ S, q a * (κ a r - k r) ≤ 0) ∧ ∑ a ∈ S, q a * ((κ a 2 - k 1) / (κ a 2 + 39.479 / β)) ≤ 0

lemma Heavier.le {α : Type} [Fintype α] {β m0 m1 : ℝ} {q : α → ℝ} {κ : α → ℕ → ℝ} {k : ℕ → ℝ} (h : Heavier univ β m0 m1 q κ k) (hβ : 0 < β) (hm0 : 0 < m0)
    (q0 : ∀ a, 0 ≤ q a) (q1 : ∑ a, q a = 1) (hκ : ∀ a, ∀ r < 3, m0 ≤ κ a r) {M n : ℕ} (hM : M % 2 = 0) (hn : n < M) : gv β k M n ≤ ∑ a, q a * gw β (fun n => κ a (cl n)) M n := by
  have l0 := div_nonneg (lap_nonneg M n) hβ.le
  --> l0 : 0 ≤ lap M n / β
  have fin : ∀ (x c : ℝ) (f g : α → ℝ), 0 ≤ c → ∑ a, q a * f a ≤ 0 → (∀ a, x - c * f a ≤ g a) → x ≤ ∑ a, q a * g a := fun x c f g c0 h1 h2 => by
    --> x c : ℝ;  f g : α → ℝ;  c0 : 0 ≤ c;  h1 : ∑ a, q a * f a ≤ 0;  h2 : ∀ (a : α), x - c * f a ≤ g a
    --> ⊢ x ≤ ∑ a, q a * g a
    refine le_trans ?_ (sum_le_sum fun a _ => mul_le_mul_of_nonneg_left (h2 a) (q0 a))
    --> ⊢ x ≤ ∑ i, q i * (x - c * f i)
    simp only [mul_sub, sum_sub_distrib, ← sum_mul, q1, mul_left_comm _ c, ← mul_sum]; /-> ⊢ x ≤ 1 * x - c * ∑ i, q i * f i -/ nlinarith
  unfold gv gw cl; split_ifs; /-> h✝ : n = 0  ⊢ 0 ≤ ∑ x, q x * 0 -/ simp
  --> h✝ : ¬n = 0
  --> ⊢ 1 / (k (n % 2) + lap M n / β) ≤ ∑ x, q x * (1 / ((fun n => κ x (if n = 1 then 2 else n % 2)) (min n (M - n)) + lap M n / β))
  by_cases h1 : min n (M - n) = 1 <;> simp only [h1, if_true, if_false]
  --> h1 : min n (M - n) = 1  ⊢ 1 / (k (n % 2) + lap M n / β) ≤ ∑ x, q x * (1 / (κ x 2 + lap M n / β))
  · have k0 := hm0.trans_le (h.1 1 one_lt_two).1; have h2 := h.2
    --> k0 : 0 < k 1;  h2 : ∑ a, q a * ((κ a 2 - k 1) / (κ a 2 + 39.479 / β)) ≤ 0
    obtain ⟨e, e0, he⟩ := exists_nonneg_add_of_le (div_le_div_of_nonneg_right (lap_first h1) hβ.le)
    --> e : ℝ;  e0 : 0 ≤ e;  he : lap M n / β + e = 39.479 / β
    rw [← he] at h2; rw [show n % 2 = 1 by omega]; generalize lap M n / β = l at *
    --> l : ℝ;  l0 : 0 ≤ l;  h2 : ∑ a, q a * ((κ a 2 - k 1) / (κ a 2 + (l + e))) ≤ 0;  he : l + e = 39.479 / β
    --> ⊢ 1 / (k 1 + l) ≤ ∑ x, q x * (1 / (κ x 2 + l))
    refine fin _ ((k 1 + l + e) / (k 1 + l) ^ 2) _ _ (by positivity) h2 fun a => sub_nonneg.1 ?_
    --> a : α
    --> ⊢ 0 ≤ 1 / (κ a 2 + l) - (1 / (k 1 + l) - (k 1 + l + e) / (k 1 + l) ^ 2 * ((κ a 2 - k 1) / (κ a 2 + (l + e))))
    have := hm0.trans_le (hκ a 2 (by simp))
    --> this : 0 < κ a 2
    exact le_of_le_of_eq (b := e * (κ a 2 - k 1) ^ 2 / ((k 1 + l) ^ 2 * (κ a 2 + l) * (κ a 2 + (l + e)))) (by positivity) (by field_simp; /-> ⊢ e * (κ a 2 - k 1) ^ 2 = (k 1 + l) ^ 2 * (κ a 2 + (l + e)) - (κ a 2 + l) * ((k 1 + l) * (κ a 2 + (l + e)) - (κ a 2 - k 1) * (k 1 + l + e)) -/ ring)
  --> h1 : ¬min n (M - n) = 1
  --> ⊢ 1 / (k (n % 2) + lap M n / β) ≤ ∑ x, q x * (1 / (κ x (min n (M - n) % 2) + lap M n / β))
  · obtain ⟨k0, -, h2⟩ := h.1 (n % 2) (by omega); replace k0 := hm0.trans_le k0
    --> h2 : ∑ a, q a * (κ a (n % 2) - k (n % 2)) ≤ 0;  k0 : 0 < k (n % 2)
    rw [show min n (M - n) % 2 = n % 2 by omega]; generalize lap M n / β = l at *
    --> l : ℝ;  l0 : 0 ≤ l  ⊢ 1 / (k (n % 2) + l) ≤ ∑ x, q x * (1 / (κ x (n % 2) + l))
    refine fin _ (1 / (k (n % 2) + l) ^ 2) _ _ (by positivity) h2 fun a => sub_nonneg.1 ?_
    --> a : α
    --> ⊢ 0 ≤ 1 / (κ a (n % 2) + l) - (1 / (k (n % 2) + l) - 1 / (k (n % 2) + l) ^ 2 * (κ a (n % 2) - k (n % 2)))
    have := hm0.trans_le (hκ a (n % 2) (by omega))
    --> this : 0 < κ a (n % 2)
    exact le_of_le_of_eq (b := (κ a (n % 2) - k (n % 2)) ^ 2 / ((k (n % 2) + l) ^ 2 * (κ a (n % 2) + l))) (by positivity) (by field_simp; /-> ⊢ (κ a (n % 2) - k (n % 2)) ^ 2 = (k (n % 2) + l) ^ 2 - (κ a (n % 2) + l) * (k (n % 2) + l - (κ a (n % 2) - k (n % 2))) -/ ring)

lemma pairK_le {β m0 : ℝ} {M : ℕ} {x y : ℕ → ℝ} (hβ : 0 < β) (hm0 : 0 < m0) (hM : 3 ≤ M) (hx : m0 ≤ x 2) (hy : m0 ≤ y 2) (t : ℝ) :
    pairK β t (x 2) (y 2) ≤ ∑ n : Fin M, (t * gw β (fun n => x (cl n)) M n - t * gw β (fun n => y (cl n)) M n) ^ 2 / 4 := by
  have x0 := hm0.trans_le hx; have y0 := hm0.trans_le hy
  --> x0 : 0 < x 2;  y0 : 0 < y 2
  have e : ∀ l, 0 ≤ l → (t / (x 2 + l) - t / (y 2 + l)) ^ 2 = (t * (x 2 - y 2)) ^ 2 / ((x 2 + l) * (y 2 + l)) ^ 2 := fun l _ => by field_simp; /-> l : ℝ;  x✝ : 0 ≤ l  ⊢ t ^ 2 * (y 2 + l - (x 2 + l)) ^ 2 = t ^ 2 * (x 2 - y 2) ^ 2 -/ ring
  have h : ∀ n, min n (M - n) = 1 → pairK β t (x 2) (y 2) ≤ (t * gw β (fun n => x (cl n)) M n - t * gw β (fun n => y (cl n)) M n) ^ 2 / 2 := fun n hn => by
    --> n : ℕ;  hn : min n (M - n) = 1
    --> ⊢ pairK β t (x 2) (y 2) ≤ (t * gw β (fun n => x (cl n)) M n - t * gw β (fun n => y (cl n)) M n) ^ 2 / 2
    have := lap_nonneg M n; have := lap_first hn
    --> this✝ : 0 ≤ lap M n;  this : lap M n ≤ 39.479
    simp only [pairK, gw, hn, cl, show n ≠ 0 by omega, if_true, if_false, mul_one_div]; rw [e _ (by positivity), e _ (by positivity)]; /-> ⊢ (t * (x 2 - y 2)) ^ 2 / ((x 2 + 39.479 / β) * (y 2 + 39.479 / β)) ^ 2 / 2 ≤ (t * (x 2 - y 2)) ^ 2 / ((x 2 + lap M n / β) * (y 2 + lap M n / β)) ^ 2 / 2 -/ gcongr
  have a : 1 < M := by omega
  have b : M - 1 < M := by omega
  refine le_trans ?_ (add_le_sum (i := ⟨1, a⟩) (j := ⟨M - 1, b⟩) (fun _ _ => by positivity) (mem_univ _) (mem_univ _) (Fin.ne_of_val_ne (show 1 ≠ M - 1 by omega)))
  --> ⊢ pairK β t (x 2) (y 2) ≤ (t * gw β (fun n => x (cl n)) M ↑⟨1, a⟩ - t * gw β (fun n => y (cl n)) M ↑⟨1, a⟩) ^ 2 / 4 + (t * gw β (fun n => x (cl n)) M ↑⟨M - 1, b⟩ - t * gw β (fun n => y (cl n)) M ↑⟨M - 1, b⟩) ^ 2 / 4
  linarith [h 1 (by omega), h (M - 1) (by omega)]

/-- The quantum lattice is bounded by a classical scalar lattice, whose weights include the Gaussian factors. -/
lemma lattice_up {G : Type} [Fintype G] [DecidableEq G] [AddCommGroup G] {d : ℕ} (e : Fin d → G) (he : Walks e)
    (β J m0 m1 ρ L δ : ℝ) (n0 : ℕ) (h0 : 0 < n0) (hβ : 0 < β) (hJ : 0 ≤ J) (hm0 : 0 < m0) (hρ0 : 0 < ρ) (hρ : ρ < 1) (hδ : 0 < δ)
    (hr : β * J * gbar β m0 0 * (2 * d) ≤ ρ) {Ω' : Type} [Fintype Ω'] [DecidableEq Ω'] (p s : Ω' → ℝ) (κ : Ω' → ℕ → ℝ) (hp : ∀ a, 0 ≤ p a ∧ |s a| ≤ L)
    (hκ : ∀ a, ∀ r < 3, m0 ≤ κ a r) :
    ∃ B, ∀ (Ω : Type) [Fintype Ω] [DecidableEq Ω] (h : Ω → Ω → ℝ) (X : Ω → ℝ) (W : ℝ → ℝ), (∀ x y, h x y = h y x) → (∀ x y, x ≠ y → h x y ≤ 0) →
      (∀ x, |X x| ≤ L) → (∀ θ, PB (static β h X θ) (exp (W θ))) →
      (∀ b, |b| ≤ B → ∀ v, ∑ x, v x ^ 2 = 1 → bf h v v - b ^ 2 / 2 - δ / β ≤ bf (fun x y => h x y * exp (b * (X x - X y))) v v) →
      (∀ H, |H| ≤ β * J * (2 * d * L) → ∃ (z μ : ℝ) (q : Ω' → ℝ) (k : ℕ → ℝ), Heavier univ β m0 m1 q κ k ∧ (∀ a, 0 ≤ q a) ∧ ∑ a, q a = 1 ∧ (∀ f : Ω' → ℝ, exp (z + ∑ a, q a * f a) ≤ ∑ a, p a * exp (H * s a + f a)) ∧
        ∀ u v, W (H + u) + W (H + v) ≤ 2 * z + μ * (u + v) + pairQ k u v) →
      ∀ (m : ℕ) (u : Fin m → (G → Ω) → ℝ), ON u →
        ∑ k, exp (-β * ham e h J X (u k)) ≤ exp (3 * δ) ^ Fintype.card G * Zk e (β * J) (fun a => p a * exp (gaussTotal d n0 β m0 ρ (β * J) (κ a))) s fun a b => pairK β (β * J) (κ a 2) (κ b 2) := by
  let Cg := 2 * (∑ n ∈ range n0, gbar β m0 n * 1 + β / 16 / n0 * 1)
  obtain ⟨R, hR⟩ := nonstatic_up (β * J) ρ (gbar β m0 0) Cg δ L (by positivity) hρ0 hρ (by unfold gbar; positivity) hδ hr e he
  --> R : ℝ
  refine ⟨Cg / β + R, fun Ω _ _ h X W hs hn hX hW hg hP m u hu => trotter_up e h hs J β _ X ?_ u hu⟩
  --> Ω : Type;  x✝¹ : Fintype Ω;  x✝ : DecidableEq Ω;  h : Ω → Ω → ℝ;  X : Ω → ℝ;  W : ℝ → ℝ
  --> hs : ∀ (x y : Ω), h x y = h y x;  hn : ∀ (x y : Ω), x ≠ y → h x y ≤ 0;  hX : ∀ (x : Ω), |X x| ≤ L
  --> hW : ∀ (θ : ℝ), PB (static β h X θ) (rexp (W θ))
  --> hg : ∀ (b : ℝ), |b| ≤ Cg / β + R → ∀ (v : Ω → ℝ), ∑ x, v x ^ 2 = 1 → bf h v v - b ^ 2 / 2 - δ / β ≤ bf (fun x y => h x y * rexp (b * (X x - X y))) v v
  --> hP : ∀ (H : ℝ), |H| ≤ β * J * (2 * ↑d * L) → ∃ z μ q k, Heavier univ β m0 m1 q κ k ∧ (∀ (a : Ω'), 0 ≤ q a) ∧ ∑ a, q a = 1 ∧ (∀ (f : Ω' → ℝ), rexp (z + ∑ a, q a * f a) ≤ ∑ a, p a * rexp (H * s a + f a)) ∧ ∀ (u v : ℝ), W (H + u) + W (H + v) ≤ 2 * z + μ * (u + v) + pairQ k u v
  --> m : ℕ;  u : Fin m → (G → Ω) → ℝ;  hu : ON u
  --> ⊢ ∀ᶠ (m : ℕ) in atTop, (Zc e (pw fun x y => (if x = y then 1 else 0) - (2 * 2 ^ m)⁻¹ * (β * h x y)) fun x y => rexp ((2 * 2 ^ m)⁻¹ * (β * J) * ∑ s, X (x s) * X (y s))) ≤ …
  have pos : ∀ x, ∀ᶠ m : ℕ in atTop, (2 * 2 ^ m : ℝ)⁻¹ * (β * h x x) ≤ 1 := fun x =>
    (tendsto_eps.mul_const _).eventually_le_const (by simp)
  filter_upwards [site_up β m1 Cg R (β * J * (2 * d * L)) δ hβ hδ h X W hW hg, tendsto_M.eventually (mode_sum β m0 hβ hm0 n0 h0),
    eventually_all.2 pos, tendsto_M.eventually_ge_atTop 3] with m h1 h2 h4 h5
  --> u : Fin m✝ → (G → Ω) → ℝ
  --> h2 : ∀ (κ : ℕ → ℝ), (∀ (n : ℕ), m0 ≤ κ n) → (∀ n < 2 * 2 ^ m, gw β κ (2 * 2 ^ m) n ≤ gbar β m0 0) ∧ ∀ (F : ℝ → ℝ), (∀ (x y : ℝ), 0 ≤ x → x ≤ y → 0 ≤ F x ∧ F x ≤ F y) → ∑ n, gw β κ (2 * 2 ^ m) ↑n * F (gw β κ (2 * 2 ^ m) ↑n) ≤ 2 * (∑ n ∈ range n0, gbar β (κ (n + 1)) n * F (gbar β (κ (n + 1)) n) + β / 16 / ↑n0 * F (gbar β m0 0))
  --> h4 : ∀ (i : Ω), (2 * 2 ^ m)⁻¹ * (β * h i i) ≤ 1;  h5 : 3 ≤ 2 * 2 ^ m
  have hC : ∀ κ : ℕ → ℝ, (∀ n, m0 ≤ κ n) → ∑ n : Fin (2 * 2 ^ m), gw β κ (2 * 2 ^ m) n ≤ Cg := fun κ h =>
    le_trans (by simp) (((h2 κ h).2 (fun _ => 1) (by simp)).trans (by simp only [Cg, gbar]; gcongr; exact h _))
  have k0 := fun a n => hκ a (cl n) (by unfold cl; /-> a : Ω';  n : ℕ  ⊢ (if n = 1 then 2 else n % 2) < 3 -/ split_ifs <;> omega)
  --> k0 : ∀ (a : Ω') (n : ℕ), m0 ≤ κ a (cl n)
  have key := hR (Fin (2 * 2 ^ m)) (Fin (2 * 2 ^ m) → Ω) Ω' (fun a n => gw β (fun n => κ a (cl n)) (2 * 2 ^ m) n)
    (pw fun x y => (if x = y then 1 else 0) - (2 * 2 ^ m)⁻¹ * (β * h x y)) (mean X) (mode X) (fun a => exp (3 * δ) * p a) s
    (fun a n => ⟨gw_nonneg hβ (fun n => hm0.trans_le (k0 a n)) _ _, (h2 _ (k0 a)).1 _ n.2⟩) (fun a => hC _ (k0 a)) (fun x => ⟨prod_nonneg fun s _ => by
      --> hp : ∀ (a : Ω'), 0 ≤ p a ∧ |s✝ a| ≤ L
      --> hP : ∀ (H : ℝ), |H| ≤ β * J * (2 * ↑d * L) → ∃ z μ q k, Heavier univ β m0 m1 q κ k ∧ (∀ (a : Ω'), 0 ≤ q a) ∧ ∑ a, q a = 1 ∧ (∀ (f : Ω' → ℝ), rexp (z + ∑ a, q a * f a) ≤ ∑ a, p a * rexp (H * s✝ a + f a)) ∧ …
      --> x : Fin (2 * 2 ^ m) → Ω;  s : Fin (2 * 2 ^ m);  x✝ : s ∈ univ
      --> ⊢ 0 ≤ (fun x y => (if x = y then 1 else 0) - (2 * 2 ^ m)⁻¹ * (β * h x y)) (x s) (x (s + 1))
      dsimp only; split_ifs with hxy
      --> hxy : x s = x (s + 1)  ⊢ 0 ≤ 1 - (2 * 2 ^ m)⁻¹ * (β * h (x s) (x (s + 1)))
      · rw [← hxy]; /-> ⊢ 0 ≤ 1 - (2 * 2 ^ m)⁻¹ * (β * h (x s) (x s)) -/ linarith [h4 (x s)]
      --> hxy : ¬x s = x (s + 1)  ⊢ 0 ≤ 0 - (2 * 2 ^ m)⁻¹ * (β * h (x s) (x (s + 1)))
      · grw [hn _ _ hxy]; simp, mean_le hX x, by
      --> x : Fin (2 * 2 ^ m) → Ω  ⊢ ∑ n, mode X x n ^ 2 ≤ L ^ 2
      have a := parseval X x x
      --> a : mean X x * mean X x + ∑ n, mode X x n * mode X x n = (∑ s, X (x s) * X (x s)) / ↑(2 * 2 ^ m)
      have b := (abs_le.1 (mean_le (X := fun a => X a ^ 2) (L := L ^ 2) (fun a => by rw [abs_pow]; gcongr; exact hX a) x)).2
      --> b : mean (fun a => X a ^ 2) x ≤ L ^ 2
      simp only [← pow_two] at a; rw [mean] at b; /-> b : (∑ s, X (x s) ^ 2) / ↑(2 * 2 ^ m) ≤ L ^ 2;  a : mean X x ^ 2 + ∑ x_1, mode X x x_1 ^ 2 = (∑ x_1, X (x x_1) ^ 2) / ↑(2 * 2 ^ m) -/ linarith [sq_nonneg (mean X x)]⟩)
    (fun a => ⟨mul_nonneg (exp_pos _).le (hp a).1, (hp a).2⟩) fun H0 H hH0 hH => by
      --> H0 : ℝ;  H : Fin (2 * 2 ^ m) → ℝ;  hH0 : |H0| ≤ β * J * (2 * ↑d * L);  hH : ∑ n, H n ^ 2 ≤ R
      --> ⊢ ∑ a, pw (fun x y => …) a * rexp (H0 * mean X a + ∑ n, H n * mode X a n) ≤ ∑ a, rexp (3 * δ) * p a * rexp (H0 * s a + ∑ n, gw β (fun n => κ a (cl n)) (2 * 2 ^ m) ↑n * H n ^ 2 / 2 - δ)
      obtain ⟨z, μ, q, k, hk, q0, q1, hz, hP⟩ := hP H0 hH0
      --> z μ : ℝ;  q : Ω' → ℝ;  k : ℕ → ℝ;  hk : Heavier univ β m0 m1 q κ k;  q0 : ∀ (a : Ω'), 0 ≤ q a
      --> q1 : ∑ a, q a = 1;  hz : ∀ (f : Ω' → ℝ), rexp (z + ∑ a, q a * f a) ≤ ∑ a, p a * rexp (H0 * s a + f a)
      --> hP : ∀ (u v : ℝ), W (H0 + u) + W (H0 + v) ≤ 2 * z + μ * (u + v) + pairQ k u v
      have mm := fun n => hk.1 (n % 2) (by omega)
      --> mm : ∀ (n : ℕ), m0 ≤ k (n % 2) ∧ k (n % 2) ≤ m1 ∧ ∑ a, q a * (κ a (n % 2) - k (n % 2)) ≤ 0
      refine (h1 k (fun n => hm0.trans_le (mm n).1) (fun n => (mm n).2.1) (le_trans (sum_le_sum fun n _ => by
        --> n : Fin (2 * 2 ^ m);  x✝ : n ∈ univ
        --> ⊢ gv β k (2 * 2 ^ m) ↑n ≤ gw β (fun n => k (n % 2)) (2 * 2 ^ m) ↑n
        simp only [gv, gw, show min n.val (2 * 2 ^ m - n) % 2 = n % 2 by omega, le_rfl]) (hC _ fun n => (mm n).1)) H0 z μ H hH0 hH hP).trans
        (le_trans (exp_le_exp.2 ?_) ((hz fun a => ∑ n : Fin (2 * 2 ^ m), gw β (fun n => κ a (cl n)) (2 * 2 ^ m) n * H n ^ 2 / 2 + 2 * δ).trans (sum_le_sum fun a _ => le_of_eq ?_)))
      --> ⊢ z + ∑ n, gv β k (2 * 2 ^ m) ↑n * H n ^ 2 / 2 + 2 * δ ≤ z + ∑ a, q a * (… + 2 * δ)
      · simp only [mul_add, sum_add_distrib, ← sum_mul, q1, one_mul, mul_sum, ← add_assoc]; rw [sum_comm]; gcongr with n
        --> n : Fin (2 * 2 ^ m);  a✝ : n ∈ univ
        --> ⊢ gv β k (2 * 2 ^ m) ↑n * H n ^ 2 / 2 ≤ ∑ x, q x * (gw β (fun n => κ x (cl n)) (2 * 2 ^ m) ↑n * H n ^ 2 / 2)
        simp only [← mul_div_assoc, ← mul_assoc, ← sum_div, ← sum_mul]; gcongr; /-> ⊢ gv β k (2 * 2 ^ m) ↑n ≤ ∑ i, q i * gw β (fun n => κ i (cl n)) (2 * 2 ^ m) ↑n -/ exact hk.le hβ hm0 q0 q1 hκ (by omega) n.2
      --> a : Ω';  x✝ : a ∈ univ
      --> ⊢ p a * rexp (H0 * s a + (… + 2 * δ)) = rexp (3 * δ) * p a * rexp (H0 * s a + ∑ n, gw β (fun n => κ a (cl n)) (2 * 2 ^ m) ↑n * H n ^ 2 / 2 - δ)
      · rw [mul_comm _ (p a), mul_assoc, ← exp_add]; congr 2; /-> ⊢ H0 * s a + … = 3 * δ + … -/ ring
  --> key : (Zc e (pw fun x y => (if x = y then 1 else 0) - (2 * 2 ^ m)⁻¹ * (β * h x y)) fun a b => rexp (β * J * (mean X a * mean X b + ∑ n, mode X a n * mode X b n))) ≤ Zk e (β * J) (fun a => rexp (3 * δ) * p a * rexp (∑ n, gaussF d ρ (β * J * gw β (fun n => κ a (cl n)) (2 * 2 ^ m) ↑n))) s fun a b => ∑ n, (β * J * gw β (fun n => κ a (cl n)) (2 * 2 ^ m) ↑n - β * J * gw β (fun n => κ b (cl n)) (2 * 2 ^ m) ↑n) ^ 2 / 4
  simp only [parseval] at key
  --> key : (Zc e … fun a b => rexp (β * J * ((∑ s, X (a s) * X (b s)) / ↑(2 * 2 ^ m)))) ≤ …
  refine le_trans (le_of_eq ?_) (key.trans ?_)
  --> ⊢ … = Zc e (pw fun x y => (if x = y then 1 else 0) - (2 * 2 ^ m)⁻¹ * (β * h x y)) fun a b => rexp (β * J * ((∑ s, X (a s) * X (b s)) / ↑(2 * 2 ^ m)))
  · congr 1; ext x y; congr 1; push_cast; /-> x y : Fin (2 * 2 ^ m) → Ω  ⊢ (2 * 2 ^ m)⁻¹ * (β * J) * ∑ s, X (x s) * X (y s) = β * J * ((∑ s, X (x s) * X (y s)) / (2 * 2 ^ m)) -/ ring
  --> ⊢ (Zk e (β * J) (fun a => rexp (3 * δ) * p a * rexp (∑ n, gaussF d ρ (β * J * gw β (fun n => κ a (cl n)) (2 * 2 ^ m) ↑n))) s fun a b => ∑ n, (β * J * gw β (fun n => κ a (cl n)) (2 * 2 ^ m) ↑n - β * J * gw β (fun n => κ b (cl n)) (2 * 2 ^ m) ↑n) ^ 2 / 4) ≤ …
  unfold Zk; rw [← Zc_smul]
  --> ⊢ (Zc e … fun a b => rexp (β * J * (s a * s b) - (fun a b => …) a b)) ≤ Zc e (fun a => rexp (3 * δ) * (p a * …)) fun a b => rexp (β * J * (s a * s b) - (fun a b => pairK β (β * J) (κ a 2) (κ b 2)) a b)
  refine sum_le_sum fun ω _ => mul_le_mul (prod_le_prod (fun i _ => by have := (hp (ω i)).1; positivity) fun i _ => ?_)
    (by dsimp only; gcongr; exact pairK_le hβ hm0 h5 (hκ _ 2 (by simp)) (hκ _ 2 (by simp)) _) (by positivity) (prod_nonneg fun i _ => by have := (hp (ω i)).1; /-> ω : G → Ω';  x✝¹ : ω ∈ univ;  i : G;  x✝ : i ∈ univ;  this : 0 ≤ p (ω i)  ⊢ 0 ≤ (fun a => rexp (3 * δ) * (p a * rexp (gaussTotal d n0 β m0 ρ (β * J) (κ a)))) (ω i) -/ positivity)
  --> ω : G → Ω';  x✝¹ : ω ∈ univ;  i : G;  x✝ : i ∈ univ
  --> ⊢ (fun a => rexp (3 * δ) * p a * rexp (∑ n, gaussF d ρ (β * J * gw β (fun n => κ a (cl n)) (2 * 2 ^ m) ↑n))) (ω i) ≤ (fun a => rexp (3 * δ) * (p a * rexp (gaussTotal d n0 β m0 ρ (β * J) (κ a)))) (ω i)
  have := (hp (ω i)).1; dsimp only; rw [mul_assoc (exp _)]; gcongr
  --> this : 0 ≤ p (ω i)
  --> ⊢ ∑ n, gaussF d ρ (β * J * gw β (fun n => κ (ω i) (cl n)) (2 * 2 ^ m) ↑n) ≤ gaussTotal d n0 β m0 ρ (β * J) (κ (ω i))
  refine le_trans (le_of_eq (sum_congr rfl fun n _ => by unfold gaussF gaussD; ring)) ((h2 _ (k0 (ω i))).2 (gaussD d ρ (β * J)) fun x y hx hxy => ?_)
  --> x y : ℝ;  hx : 0 ≤ x;  hxy : x ≤ y
  --> ⊢ 0 ≤ gaussD d ρ (β * J) x ∧ gaussD d ρ (β * J) x ≤ gaussD d ρ (β * J) y
  have : 0 < 1 - ρ := by linarith
  have : (0 : ℝ) ≤ 6 * d ^ 2 - 3 * d := by rw [sub_nonneg]; norm_cast; /-> ⊢ 3 * d ≤ 6 * d ^ 2 -/ nlinarith
  unfold gaussD; /-> ⊢ 0 ≤ ↑d * (β * J) ^ 2 * x / 2 + (6 * ↑d ^ 2 - 3 * ↑d) * (1 / 4 + ρ ^ 2 / 6 + ρ ^ 3 / (1 - ρ)) * (β * J) ^ 4 * x ^ 3 ∧ ↑d * (β * J) ^ 2 * x / 2 + (6 * ↑d ^ 2 - 3 * ↑d) * (1 / 4 + ρ ^ 2 / 6 + ρ ^ 3 / (1 - ρ)) * (β * J) ^ 4 * x ^ 3 ≤ ↑d * (β * J) ^ 2 * y / 2 + (6 * ↑d ^ 2 - 3 * ↑d) * (1 / 4 + ρ ^ 2 / 6 + ρ ^ 3 / (1 - ρ)) * (β * J) ^ 4 * y ^ 3 -/ exact ⟨by positivity, by gcongr⟩
end

/-! ## From the continuum to a fine grid -/
section
def pos (a : ℝ) (P j : ℕ) : ℝ := a * (j + 1 / 2 - P / 2)
def ex {P : ℕ} (v : Fin P → ℝ) (j : ℕ) : ℝ := ∑ x, v x * if x.val = j then 1 else 0
def df {P : ℕ} (j x : Fin P) : ℝ := (if x.val = j.val + 1 then 1 else 0) - if x.val = j.val then 1 else 0
def hgrid (a : ℝ) (P : ℕ) (V : ℝ → ℝ) (x y : Fin P) : ℝ :=
  ∑ j, 1 / (2 * a ^ 2) * df j x * df j y + if x = y then V (pos a P x) else 0

@[simp] lemma ex_val {P : ℕ} (v : Fin P → ℝ) (j : Fin P) : ex v j = v j := by simp [ex, Fin.val_inj]
lemma ex_ge {P : ℕ} (v : Fin P → ℝ) {j : ℕ} (h : P ≤ j) : ex v j = 0 :=
  sum_eq_zero fun x _ => by rw [if_neg (by omega), mul_zero]
lemma ex_mul {P : ℕ} (v : Fin P → ℝ) (f : ℕ → ℝ) (j : ℕ) : ex (fun x => v x * f x) j = ex v j * f j := by
  rw [ex, ex, sum_mul]; /-> ⊢ (∑ x, v x * f ↑x * if ↑x = j then 1 else 0) = ∑ i, (v i * if ↑i = j then 1 else 0) * f j -/ exact sum_congr rfl fun x _ => by split_ifs with h <;> simp [h]

lemma bf_add {α : Type} [Fintype α] (A B : α → α → ℝ) (u v : α → ℝ) : bf (fun x y => A x y + B x y) u v = bf A u v + bf B u v := by
  simp [bf, mul_add, add_mul, sum_add_distrib]

lemma bf_hgrid (a : ℝ) (P : ℕ) (V : ℝ → ℝ) (u v : Fin P → ℝ) : bf (hgrid a P V) u v =
    ∑ j ∈ range P, ((ex u (j + 1) - ex u j) * (ex v (j + 1) - ex v j) / (2 * a ^ 2) + V (pos a P j) * (ex u j * ex v j)) := by
  unfold hgrid; rw [bf_add, bf_spec fun _ _ => rfl, sum_range, sum_add_distrib]; congr 1
  --> ⊢ ∑ k, 1 / (2 * a ^ 2) * ((∑ x, u x * df k x) * ∑ x, v x * df k x) = ∑ x, (ex u (↑x + 1) - ex u ↑x) * (ex v (↑x + 1) - ex v ↑x) / (2 * a ^ 2)
  · refine sum_congr rfl fun j _ => ?_
    --> j : Fin P;  x✝ : j ∈ univ
    --> ⊢ 1 / (2 * a ^ 2) * ((∑ x, u x * df j x) * ∑ x, v x * df j x) = (ex u (↑j + 1) - ex u ↑j) * (ex v (↑j + 1) - ex v ↑j) / (2 * a ^ 2)
    simp only [df, mul_sub (u _), mul_sub (v _), sum_sub_distrib, ex]; /-> ⊢ 1 / (2 * a ^ 2) * (((∑ x, u x * if ↑x = ↑j + 1 then 1 else 0) - ∑ x, u x * if ↑x = ↑j then 1 else 0) * ((∑ x, v x * if ↑x = ↑j + 1 then 1 else 0) - ∑ x, v x * if ↑x = ↑j then 1 else 0)) = ((∑ x, u x * if ↑x = ↑j + 1 then 1 else 0) - ∑ x, u x * if ↑x = ↑j then 1 else 0) * ((∑ x, v x * if ↑x = ↑j + 1 then 1 else 0) - ∑ x, v x * if ↑x = ↑j then 1 else 0) / (2 * a ^ 2) -/ ring
  --> ⊢ bf (fun x y => if x = y then V (pos a P ↑x) else 0) u v = ∑ x, V (pos a P ↑x) * (ex u ↑x * ex v ↑x)
  · exact sum_congr rfl fun j _ => by simp; /-> j : Fin P;  x✝ : j ∈ univ  ⊢ u j * V (pos a P ↑j) * v j = V (pos a P ↑j) * (u j * v j) -/ ring

lemma hgrid_symm (a : ℝ) (P : ℕ) (V : ℝ → ℝ) (x y : Fin P) : hgrid a P V x y = hgrid a P V y x := by
  by_cases h : x = y
  --> h : x = y
  · rw [h]
  --> h : ¬x = y
  · simp [hgrid, h, Ne.symm h, mul_right_comm]

lemma hgrid_neg (a : ℝ) (P : ℕ) (V : ℝ → ℝ) (x y : Fin P) (h : x ≠ y) : hgrid a P V x y ≤ 0 := by
  rw [hgrid, if_neg h, add_zero]; refine sum_nonpos fun j _ => ?_
  --> j : Fin P;  x✝ : j ∈ univ  ⊢ 1 / (2 * a ^ 2) * df j x * df j y ≤ 0
  rw [mul_assoc]; refine mul_nonpos_of_nonneg_of_nonpos (by positivity) ?_
  --> ⊢ df j x * df j y ≤ 0
  unfold df; /-> ⊢ ((if ↑x = ↑j + 1 then 1 else 0) - if ↑x = ↑j then 1 else 0) * ((if ↑y = ↑j + 1 then 1 else 0) - if ↑y = ↑j then 1 else 0) ≤ 0 -/ split_ifs <;> first | omega | norm_num

lemma pos_succ (a : ℝ) (P j : ℕ) : pos a P (j + 1) = pos a P j + a := by unfold pos; push_cast; /-> ⊢ a * (↑j + 1 + 1 / 2 - ↑P / 2) = a * (↑j + 1 / 2 - ↑P / 2) + a -/ ring

lemma hgrid_gauge (a : ℝ) (P : ℕ) (V X : ℝ → ℝ) (ha : 0 < a) (hX : ∀ x y, |X x - X y| ≤ |x - y|) (b : ℝ) (hb : |b| * a ≤ 1)
    (v : Fin P → ℝ) (hv : ∑ x, v x ^ 2 = 1) : bf (hgrid a P V) v v - (b ^ 2 / 2 + b ^ 4 * a ^ 2 / 4) ≤
      bf (fun x y => hgrid a P V x y * exp (b * (X (pos a P x) - X (pos a P y)))) v v := by
  have h1 : bf (fun x y => hgrid a P V x y * exp (b * (X (pos a P x) - X (pos a P y)))) v v =
      bf (hgrid a P V) (fun x => v x * exp (b * X (pos a P x))) (fun x => v x * (exp (b * X (pos a P x)))⁻¹) :=
    sum_congr rfl fun x _ => sum_congr rfl fun y _ => by simp only [mul_sub, exp_sub]; /-> x : Fin P;  x✝¹ : x ∈ univ;  y : Fin P;  x✝ : y ∈ univ  ⊢ v x * (hgrid a P V x y * (rexp (b * X (pos a P ↑x)) / rexp (b * X (pos a P ↑y)))) * v y = v x * rexp (b * X (pos a P ↑x)) * hgrid a P V x y * (v y * (rexp (b * X (pos a P ↑y)))⁻¹) -/ ring
  have h2 : ∑ j ∈ range P, ex v j ^ 2 = 1 := by simpa [sum_range]
  have h3 : ∑ j ∈ range P, (ex v j ^ 2 + ex v (j + 1) ^ 2) / 2 ≤ 1 := by
    have := sum_range_succ' (fun j => ex v j ^ 2) P
    --> this : ∑ k ∈ range (P + 1), ex v k ^ 2 = ∑ k ∈ range P, ex v (k + 1) ^ 2 + ex v 0 ^ 2
    rw [sum_range_succ, ex_ge v le_rfl] at this; rw [← sum_div, sum_add_distrib]; /-> this : ∑ x ∈ range P, ex v x ^ 2 + 0 ^ 2 = ∑ k ∈ range P, ex v (k + 1) ^ 2 + ex v 0 ^ 2  ⊢ (∑ x ∈ range P, ex v x ^ 2 + ∑ x ∈ range P, ex v (x + 1) ^ 2) / 2 ≤ 1 -/ linarith [sq_nonneg (ex v 0)]
  set c := b ^ 2 / 2 + b ^ 4 * a ^ 2 / 4 with hc
  --> ⊢ bf (hgrid a P V) v v - c ≤ bf (fun x y => hgrid a P V x y * rexp (b * (X (pos a P ↑x) - X (pos a P ↑y)))) v v
  grw [← mul_le_of_le_one_right (show 0 ≤ c by positivity) h3]
  --> ⊢ bf (hgrid a P V) v v - c * ∑ j ∈ range P, (ex v j ^ 2 + ex v (j + 1) ^ 2) / 2 ≤ …
  rw [h1, bf_hgrid, bf_hgrid, mul_sum, ← sum_sub_distrib]; refine sum_le_sum fun j _ => ?_
  --> j : ℕ;  x✝ : j ∈ range P  ⊢ (long)
  simp only [ex_mul v fun j => exp (b * X (pos a P j)), ex_mul v fun j => (exp (b * X (pos a P j)))⁻¹]
  have h4 : |b * X (pos a P (j + 1)) - b * X (pos a P j)| ≤ |b| * a := by
    rw [← mul_sub, abs_mul]; grw [hX]; /-> ⊢ |b| * |pos a P (j + 1) - pos a P j| ≤ |b| * a -/ simp [pos_succ, abs_of_pos ha]
  generalize b * X (pos a P (j + 1)) = p at *; generalize b * X (pos a P j) = q at *
  --> p q : ℝ;  h4 : |p - q| ≤ |b| * a
  --> ⊢ (ex v (j + 1) - ex v j) * (ex v (j + 1) - ex v j) / (2 * a ^ 2) + V (pos a P j) * (ex v j * ex v j) - c * ((ex v j ^ 2 + ex v (j + 1) ^ 2) / 2) ≤ (ex v (j + 1) * rexp p - ex v j * rexp q) * (ex v (j + 1) * (rexp p)⁻¹ - ex v j * (rexp q)⁻¹) / (2 * a ^ 2) + V (pos a P j) * (ex v j * rexp q * (ex v j * (rexp q)⁻¹))
  have h5 : (cosh (p - q) - 1) / a ^ 2 ≤ c := by
    have := (abs_le.1 (abs_exp_sub_one_sub_id_le (x := (|b| * a) ^ 2 / 2) (by rw [abs_of_nonneg (by positivity)]; grw [hb]; norm_num))).2
    --> this : rexp ((|b| * a) ^ 2 / 2) - 1 - (|b| * a) ^ 2 / 2 ≤ ((|b| * a) ^ 2 / 2) ^ 2
    grw [cosh_le_exp_half_sq, ← sq_abs (p - q), h4]; rw [div_le_iff₀ (by positivity), hc]
    --> ⊢ rexp ((|b| * a) ^ 2 / 2) - 1 ≤ (b ^ 2 / 2 + b ^ 4 * a ^ 2 / 4) * a ^ 2
    simp only [mul_pow, sq_abs] at this ⊢; /-> this : rexp (b ^ 2 * a ^ 2 / 2) - 1 - b ^ 2 * a ^ 2 / 2 ≤ (b ^ 2 * a ^ 2 / 2) ^ 2  ⊢ rexp (b ^ 2 * a ^ 2 / 2) - 1 ≤ (b ^ 2 / 2 + b ^ 4 * a ^ 2 / 4) * a ^ 2 -/ linarith
  have h6 : 0 ≤ (cosh (p - q) - 1) / a ^ 2 * (ex v j - ex v (j + 1)) ^ 2 / 2 := by
    have := sub_nonneg.2 (one_le_cosh (p - q)); /-> this : 0 ≤ cosh (p - q) - 1 -/ positivity
  grw [← h5]; rw [← sub_nonneg]; refine h6.trans (le_of_eq ?_)
  --> ⊢ (cosh (p - q) - 1) / a ^ 2 * (ex v j - ex v (j + 1)) ^ 2 / 2 = … - ((ex v (j + 1) - ex v j) * (ex v (j + 1) - ex v j) / (2 * a ^ 2) + V (pos a P j) * (ex v j * ex v j) - (cosh (p - q) - 1) / a ^ 2 * ((ex v j ^ 2 + ex v (j + 1) ^ 2) / 2))
  rw [cosh_eq, neg_sub, exp_sub, exp_sub]; field_simp; /-> ⊢ (rexp p ^ 2 + rexp q ^ 2 - rexp p * rexp q * 2) * (ex v j - ex v (j + 1)) ^ 2 = 2 * ((rexp p * ex v (j + 1) - rexp q * ex v j) * (rexp q * ex v (j + 1) - rexp p * ex v j) + rexp p * rexp q * 2 * a ^ 2 * ex v j ^ 2 * V (pos a P j)) - (rexp p * rexp q * 2 * ((ex v (j + 1) - ex v j) ^ 2 + 2 * a ^ 2 * ex v j ^ 2 * V (pos a P j)) - (rexp p ^ 2 + rexp q ^ 2 - rexp p * rexp q * 2) * (ex v j ^ 2 + ex v (j + 1) ^ 2)) -/ ring

variable {G : Type} [Fintype G] [DecidableEq G]

lemma riemann (a : ℕ → ℝ) (P : ℕ → ℕ) (h0 : ∀ n, 0 < a n ∧ a n ≤ 1) (ha : Tendsto a atTop (𝓝 0))
    (hP : Tendsto (fun n => a n * P n / 2) atTop atTop) (F : ℝ → (G → ℝ) → ℝ) (hF : Continuous F.uncurry) (R : ℝ)
    (hR : ∀ t x, 0 ≤ t → t ≤ 1 → R < ‖x‖ → F t x = 0) :
    Tendsto (fun n => ∑ j : G → Fin (P n), a n ^ Fintype.card G * F (a n) fun i => pos (a n) (P n) (j i)) atTop (𝓝 (∫ x, F 0 x)) := by
  let box := fun n (j : G → Fin (P n)) => Set.univ.pi fun i => Set.Ico (a n * (j i - P n / 2)) (a n * (j i - P n / 2) + a n)
  let g := fun n x => ∑ j, (box n j).indicator (fun _ => F (a n) fun i => pos (a n) (P n) (j i)) x
  have mb : ∀ n j, MeasurableSet (box n j) := fun n j => MeasurableSet.univ_pi fun _ => measurableSet_Ico
  have vb : ∀ n j, volume (box n j) = ENNReal.ofReal (a n) ^ Fintype.card G := fun n j => by simp [box, Real.volume_pi_Ico]
  have ib : ∀ n j (c : ℝ), Integrable ((box n j).indicator fun _ => c) := fun n j c =>
    (integrable_indicator_iff (mb n j)).2 (integrableOn_const (by simp [vb]))
  --> ib : ∀ (n : ℕ) (j : G → Fin (P n)) (c : ℝ), Integrable ((box n j).indicator fun x => c) volume
  have hb : ∀ n j x, x ∈ box n j ↔ ∀ i, ⌊x i / a n + P n / 2⌋ = (j i : ℕ) := fun n j x => by
    --> n : ℕ;  j : G → Fin (P n);  x : G → ℝ  ⊢ x ∈ box n j ↔ ∀ (i : G), ⌊x i / a n + ↑(P n) / 2⌋ = ↑↑(j i)
    simp only [box, Set.mem_univ_pi, Int.floor_eq_iff, Set.mem_Ico, Int.cast_natCast, ← sub_le_iff_le_add, ← lt_sub_iff_add_lt,
      le_div_iff₀' (h0 n).1, div_lt_iff₀' (h0 n).1, add_sub_right_comm, mul_add_one]
  have hg : ∀ n x, (∃ y, ‖y - x‖ ≤ a n ∧ g n x = F (a n) y) ∨ (g n x = 0 ∧ a n * P n / 2 ≤ ‖x‖) := fun n x => by
    --> n : ℕ;  x : G → ℝ  ⊢ (∃ y, ‖y - x‖ ≤ a n ∧ g n x = F (a n) y) ∨ g n x = 0 ∧ a n * ↑(P n) / 2 ≤ ‖x‖
    by_cases h : ∃ j, x ∈ box n j
    --> h : ∃ j, x ∈ box n j
    · obtain ⟨j, hj⟩ := h
      --> j : G → Fin (P n);  hj : x ∈ box n j
      refine .inl ⟨fun i => pos (a n) (P n) (j i), (pi_norm_le_iff_of_nonneg (h0 n).1.le).2 fun i => ?_, ?_⟩
      --> i : G  ⊢ ‖((fun i => pos (a n) (P n) ↑(j i)) - x) i‖ ≤ a n
      · obtain ⟨h1, h2⟩ := hj i trivial
        --> h1 : a n * (↑↑(j i) - ↑(P n) / 2) ≤ x i;  h2 : x i < a n * (↑↑(j i) - ↑(P n) / 2) + a n
        simp only [Pi.sub_apply, norm_eq_abs, abs_le, pos]; /-> ⊢ -a n ≤ a n * (↑↑(j i) + 1 / 2 - ↑(P n) / 2) - x i ∧ a n * (↑↑(j i) + 1 / 2 - ↑(P n) / 2) - x i ≤ a n -/ constructor <;> linarith
      --> ⊢ g n x = F (a n) fun i => pos (a n) (P n) ↑(j i)
      refine (Fintype.sum_eq_single j fun k hk => Set.indicator_of_notMem (fun h => hk (funext fun i => ?_)) _).trans (Set.indicator_of_mem hj _)
      --> k : G → Fin (P n);  hk : k ≠ j;  h : x ∈ box n k;  i : G  ⊢ k i = j i
      have := (hb _ _ _).1 h i; have := (hb _ _ _).1 hj i; /-> this✝ : ⌊x i / a n + ↑(P n) / 2⌋ = ↑↑(k i);  this : ⌊x i / a n + ↑(P n) / 2⌋ = ↑↑(j i) -/ omega
    --> h : ¬∃ j, x ∈ box n j
    refine .inr ⟨sum_eq_zero fun j _ => Set.indicator_of_notMem (fun hj => h ⟨j, hj⟩) _, not_lt.1 fun hx => h ?_⟩
    --> hx : ‖x‖ < a n * ↑(P n) / 2  ⊢ ∃ j, x ∈ box n j
    have : ∀ i, 0 ≤ ⌊x i / a n + P n / 2⌋ ∧ ⌊x i / a n + P n / 2⌋ < P n := fun i => by
      --> i : G  ⊢ 0 ≤ ⌊x i / a n + ↑(P n) / 2⌋ ∧ ⌊x i / a n + ↑(P n) / 2⌋ < ↑(P n)
      have : |x i / a n| < P n / 2 := by
        rw [abs_div, abs_of_pos (h0 n).1, div_lt_iff₀' (h0 n).1]; /-> ⊢ |x i| < a n * (↑(P n) / 2) -/ linarith [show |x i| ≤ ‖x‖ from norm_le_pi_norm x i]
      rw [abs_lt] at this; rw [Int.floor_nonneg, Int.floor_lt]; push_cast; /-> this : -(↑(P n) / 2) < x i / a n ∧ x i / a n < ↑(P n) / 2  ⊢ 0 ≤ x i / a n + ↑(P n) / 2 ∧ x i / a n + ↑(P n) / 2 < ↑(P n) -/ constructor <;> linarith
    exact ⟨fun i => ⟨⌊x i / a n + P n / 2⌋.toNat, by have := this i; omega⟩, (hb _ _ _).2 fun i => by have := this i; dsimp only; /-> i : G;  this : 0 ≤ ⌊x i / a n + ↑(P n) / 2⌋ ∧ ⌊x i / a n + ↑(P n) / 2⌋ < ↑(P n)  ⊢ ⌊x i / a n + ↑(P n) / 2⌋ = ↑⌊x i / a n + ↑(P n) / 2⌋.toNat -/ omega⟩
  obtain ⟨C, hC⟩ := ((isCompact_Icc (a := (0 : ℝ)) (b := 1)).prod (isCompact_closedBall (0 : G → ℝ) R)).exists_bound_of_continuousOn hF.continuousOn
  --> C : ℝ;  hC : ∀ x ∈ Set.Icc 0 1 ×ˢ Metric.closedBall 0 R, ‖Function.uncurry F x‖ ≤ C
  refine (tendsto_integral_of_dominated_convergence (μ := volume) (F := g) ((Metric.closedBall 0 (R + 1)).indicator fun _ => |C|)
    (fun n => (integrable_finset_sum _ fun j _ => ib n j _).1)
    ((integrable_indicator_iff measurableSet_closedBall).2 (integrableOn_const measure_closedBall_lt_top.ne))
    (fun n => .of_forall fun x => ?_) (.of_forall fun x => ?_)).congr fun n => ?_
  --> n : ℕ;  x : G → ℝ  ⊢ ‖g n x‖ ≤ (Metric.closedBall 0 (R + 1)).indicator (fun x => |C|) x
  · have z : ‖(0 : ℝ)‖ ≤ (Metric.closedBall 0 (R + 1)).indicator (fun _ => |C|) x := by
      rw [norm_zero]; /-> ⊢ 0 ≤ (Metric.closedBall 0 (R + 1)).indicator (fun x => |C|) x -/ exact Set.indicator_nonneg (by simp) _
    --> z : ‖0‖ ≤ (Metric.closedBall 0 (R + 1)).indicator (fun x => |C|) x
    rcases hg n x with ⟨y, h1, h2⟩ | h
    --> y : G → ℝ;  h1 : ‖y - x‖ ≤ a n;  h2 : g n x = F (a n) y
    · rw [h2]; rcases lt_or_ge R ‖y‖ with h | h
      --> h : R < ‖y‖  ⊢ ‖F (a n) y‖ ≤ (Metric.closedBall 0 (R + 1)).indicator (fun x => |C|) x
      · rwa [hR _ _ (h0 n).1.le (h0 n).2 h]
      --> h : ‖y‖ ≤ R  ⊢ ‖F (a n) y‖ ≤ (Metric.closedBall 0 (R + 1)).indicator (fun x => |C|) x
      rw [Set.indicator_of_mem (by have := norm_le_insert y x; simp; /-> this : ‖x‖ ≤ ‖y‖ + ‖y - x‖  ⊢ ‖x‖ ≤ R + 1 -/ linarith [h0 n])]
      --> ⊢ ‖F (a n) y‖ ≤ |C|
      exact (hC (a n, y) ⟨⟨(h0 n).1.le, (h0 n).2⟩, by simpa⟩).trans (le_abs_self _)
    --> h : g n x = 0 ∧ a n * ↑(P n) / 2 ≤ ‖x‖
    · rwa [h.1]
  --> x : G → ℝ  ⊢ Tendsto (fun n => g n x) atTop (𝓝 (F 0 x))
  · obtain ⟨y, hy⟩ := ((hP.eventually_gt_atTop ‖x‖).mono fun n h => (hg n x).resolve_right fun h' => h.not_ge h'.2).choice
    --> y : ℕ → G → ℝ;  hy : ∀ᶠ (x_1 : ℕ) in atTop, ‖y x_1 - x‖ ≤ a x_1 ∧ g x_1 x = F (a x_1) (y x_1)
    have : Tendsto y atTop (𝓝 x) := tendsto_sub_nhds_zero_iff.1 (squeeze_zero_norm' (hy.mono fun _ h => h.1) ha)
    exact ((hF.tendsto (0, x)).comp (ha.prodMk_nhds this)).congr' (hy.mono fun _ h => h.2.symm)
  --> n : ℕ  ⊢ ∫ (a : G → ℝ), g n a = ∑ j, a n ^ Fintype.card G * F (a n) fun i => pos (a n) (P n) ↑(j i)
  · rw [integral_finset_sum _ fun j _ => ib n j _]
    --> ⊢ ∑ i, ∫ (a_1 : G → ℝ), (box n i).indicator (fun x => F (a n) fun i_1 => pos (a n) (P n) ↑(i i_1)) a_1 ∂volume = …
    simp [integral_indicator_const _ (mb _ _), Measure.real, vb, (h0 n).1.le]

lemma diff_quot (ψ : (G → ℝ) → ℝ) (h : ContDiff ℝ (⊤ : ℕ∞) ψ) (v : G → ℝ) : ∃ D : ℝ → (G → ℝ) → ℝ, Continuous D.uncurry ∧
    (∀ x, D 0 x = fderiv ℝ ψ x v) ∧ ∀ a x, a * D a x = ψ (x + a • v) - ψ x := by
  have c := h.continuous_fderiv (by simp)
  --> c : Continuous (fderiv ℝ ψ)
  refine ⟨fun a x => ∫ t in (0 : ℝ)..1, fderiv ℝ ψ (x + (t * a) • v) v, ?_, by simp, fun a x => ?_⟩
  --> ⊢ Continuous (Function.uncurry fun a x => ∫ (t : ℝ) in 0..1, (fderiv ℝ ψ (x + (t * a) • v)) v)
  · exact intervalIntegral.continuous_parametric_intervalIntegral_of_continuous' (f := fun (q : ℝ × (G → ℝ)) t => fderiv ℝ ψ (q.2 + (t * q.1) • v) v)
      (by unfold Function.uncurry; fun_prop) _ _
  --> a : ℝ;  x : G → ℝ
  --> ⊢ a * (fun a x => ∫ (t : ℝ) in 0..1, (fderiv ℝ ψ (x + (t * a) • v)) v) a x = ψ (x + a • v) - ψ x
  rw [← intervalIntegral.integral_const_mul, intervalIntegral.integral_eq_sub_of_hasDerivAt (f := fun t => ψ (x + (t * a) • v))
    (fun t _ => ?_) (Continuous.intervalIntegrable (by fun_prop) _ _)]
  --> ⊢ ψ (x + (1 * a) • v) - ψ (x + (0 * a) • v) = ψ (x + a • v) - ψ x
  · simp
  --> t : ℝ;  x✝ : t ∈ Set.uIcc 0 1
  --> ⊢ HasDerivAt (fun t => ψ (x + (t * a) • v)) (a * (fderiv ℝ ψ (x + (t * a) • v)) v) t
  exact ((h.differentiable (by simp) _).hasFDerivAt.comp_hasDerivAt t ((((hasDerivAt_id t).mul_const a).smul_const v).const_add x)).congr_deriv (by simp)

lemma op_grid (a : ℝ) (P : ℕ) (V : ℝ → ℝ) (ψ : (G → ℝ) → ℝ) (i : G) (h : ∀ x, x i = pos a P P → ψ x = 0) :
    bf (op i (hgrid a P V)) (fun j => ψ fun i => pos a P (j i)) (fun j => ψ fun i => pos a P (j i)) =
      ∑ j : G → Fin P, ((ψ ((fun i => pos a P (j i)) + a • Pi.single i 1) - ψ fun i => pos a P (j i)) ^ 2 / (2 * a ^ 2)
        + V (pos a P (j i)) * (ψ fun i => pos a P (j i)) ^ 2) := by
  simp only [bf_def, op_apply]; refine fiber_eq i fun j => ?_
  --> j : G → Fin P  ⊢ (long)
  let f := fun z : ℕ => ψ (Function.update (fun i => pos a P (j i)) i (pos a P z))
  have h1 : ∀ z, (fun l => pos a P (Function.update j i z l)) = Function.update (fun i => pos a P (j i)) i (pos a P z) := fun z => by
    --> z : Fin P
    --> ⊢ (fun l => pos a P ↑(Function.update j i z l)) = Function.update (fun i => pos a P ↑(j i)) i (pos a P ↑z)
    ext l; /-> l : G  ⊢ pos a P ↑(Function.update j i z l) = Function.update (fun i => pos a P ↑(j i)) i (pos a P ↑z) l -/ by_cases h : l = i <;> simp [h]
  have h2 : ∀ (x : G → ℝ) z, Function.update x i (pos a P z) + a • Pi.single i 1 = Function.update x i (pos a P (z + 1)) := fun x z => by
    --> x : G → ℝ;  z : ℕ
    --> ⊢ Function.update x i (pos a P z) + a • Pi.single i 1 = Function.update x i (pos a P (z + 1))
    ext l; /-> l : G  ⊢ (Function.update x i (pos a P z) + a • Pi.single i 1) l = Function.update x i (pos a P (z + 1)) l -/ by_cases h : l = i <;> simp [h, pos_succ]
  have h3 : ∀ z : Fin P, ex (fun z : Fin P => f z) (z + 1) = f (z + 1) := fun z => by
    --> z : Fin P  ⊢ ex (fun z => f ↑z) (↑z + 1) = f (↑z + 1)
    by_cases hz : z + 1 < P
    --> hz : ↑z + 1 < P
    · exact ex_val _ ⟨_, hz⟩
    --> hz : ¬↑z + 1 < P
    · rw [ex_ge _ (by omega), show z.val + 1 = P by omega]; /-> ⊢ 0 = f P -/ exact (h _ (by simp)).symm
  have := bf_hgrid a P V (fun z => f z) (fun z => f z)
  --> this : (bf (hgrid a P V) (fun z => f ↑z) fun z => f ↑z) = ∑ j ∈ range P, ((ex (fun z => f ↑z) (j + 1) - ex (fun z => f ↑z) j) * (ex (fun z => f ↑z) (j + 1) - ex (fun z => f ↑z) j) / (2 * a ^ 2) + V (pos a P j) * (ex (fun z => f ↑z) j * ex (fun z => f ↑z) j))
  --> ⊢ (long)
  simp only [sum_range, h3, ex_val, bf_def] at this
  --> this : ∑ x, f ↑x * ∑ y, hgrid a P V x y * f ↑y = ∑ x, ((f (↑x + 1) - f ↑x) * (f (↑x + 1) - f ↑x) / (2 * a ^ 2) + V (pos a P ↑x) * (f ↑x * f ↑x))
  --> ⊢ (long)
  simpa only [Function.update_self, Function.update_idem, h1, h2, pow_two] using this

lemma grid_limit [AddCommGroup G] {d : ℕ} (e : Fin d → G) (a : ℕ → ℝ) (P : ℕ → ℕ) (h0 : ∀ n, 0 < a n ∧ a n ≤ 1) (ha : Tendsto a atTop (𝓝 0))
    (hP : Tendsto (fun n => a n * P n / 2) atTop atTop) (V X : ℝ → ℝ) (hV : Continuous V) (hX : Continuous X) (β J Z : ℝ) {m : ℕ}
    (hZ : ∀ᶠ n in atTop, ∀ u : Fin m → (G → Fin (P n)) → ℝ, ON u →
      ∑ k, exp (-β * ham e (hgrid (a n) (P n) V) J (fun j => X (pos (a n) (P n) j)) (u k)) ≤ Z)
    (ψ : Fin m → (G → ℝ) → ℝ) (h1 : ∀ k, ContDiff ℝ (⊤ : ℕ∞) (ψ k) ∧ HasCompactSupport (ψ k))
    (h2 : ∀ k l, ∫ x, ψ k x * ψ l x = if k = l then 1 else 0) :
    ∑ k, exp (-β * ∫ x, (∑ i, fderiv ℝ (ψ k) x (Pi.single i 1) ^ 2 / 2 + (∑ i, V (x i) - J * cpl e X x) * ψ k x ^ 2)) ≤ Z := by
  choose D Dc D0 D1 using fun k (i : G) => diff_quot (ψ k) (h1 k).1 (Pi.single i 1)
  --> D : Fin m → G → ℝ → (G → ℝ) → ℝ;  Dc : ∀ (k : Fin m) (i : G), Continuous (Function.uncurry (D k i))
  --> D0 : ∀ (k : Fin m) (i : G) (x : G → ℝ), D k i 0 x = (fderiv ℝ (ψ k) x) (Pi.single i 1)
  --> D1 : ∀ (k : Fin m) (i : G) (a : ℝ) (x : G → ℝ), a * D k i a x = ψ k (x + a • Pi.single i 1) - ψ k x
  have ψc := fun k => (h1 k).1.continuous
  --> ψc : ∀ (k : Fin m), Continuous (ψ k)
  obtain ⟨R, hR⟩ : ∃ R, ∀ k x, R < ‖x‖ → x ∉ tsupport (ψ k) := by
    obtain ⟨R, hR⟩ := (isCompact_iUnion fun k => (h1 k).2).isBounded.exists_norm_le
    --> R : ℝ;  hR : ∀ x ∈ ⋃ i, tsupport (ψ i), ‖x‖ ≤ R
    exact ⟨R, fun k x h h' => h.not_ge (hR x (Set.mem_iUnion.2 ⟨k, h'⟩))⟩
  have z1 : ∀ k x, R < ‖x‖ → ψ k x = 0 := fun k x h => image_eq_zero_of_notMem_tsupport (hR k x h)
  have z2 : ∀ k i t x, 0 ≤ t → t ≤ 1 → R + 1 < ‖x‖ → D k i t x = 0 := fun k i t x t0 t1 h => by
    --> k : Fin m;  i : G;  t : ℝ;  x : G → ℝ;  t0 : 0 ≤ t;  t1 : t ≤ 1;  h : R + 1 < ‖x‖  ⊢ D k i t x = 0
    by_cases ht : t = 0
    --> ht : t = 0
    · rw [ht, D0, fderiv_of_notMem_tsupport _ (hR k x (by linarith))]; /-> ⊢ 0 (Pi.single i 1) = 0 -/ rfl
    --> ht : ¬t = 0
    have := D1 k i t x
    --> this : t * D k i t x = ψ k (x + t • Pi.single i 1) - ψ k x
    rw [z1 k x (by linarith), z1] at this
    --> this : t * D k i t x = 0 - 0
    · simpa [ht] using this
    --> this : t * D k i t x = ψ k (x + t • Pi.single i 1) - 0  ⊢ R < ‖x + t • Pi.single i 1‖
    have := norm_le_add_norm_add x (t • Pi.single i 1)
    --> this : ‖x‖ ≤ ‖x + t • Pi.single i 1‖ + ‖t • Pi.single i 1‖
    simp [norm_smul, Pi.norm_single, abs_of_nonneg t0] at this; /-> this : ‖x‖ ≤ ‖x + t • Pi.single i 1‖ + t -/ linarith
  let U := fun x : G → ℝ => ∑ i, V (x i) - J * cpl e X x
  have Uc : Continuous U := by simp only [U, cpl]; /-> ⊢ Continuous fun x => ∑ i, V (x i) - J * ∑ i, ∑ k, X (x i) * X (x (i + e k)) -/ fun_prop
  have Dc' : ∀ k i, Continuous fun q : ℝ × (G → ℝ) => D k i q.1 q.2 := Dc
  have t1 := fun k l => riemann a P h0 ha hP (fun _ x => ψ k x * ψ l x) (by unfold Function.uncurry; fun_prop) R fun t x _ _ h => by simp [z1 k x h]
  --> t1 : ∀ (k l : Fin m), Tendsto (fun n => ∑ j, a n ^ Fintype.card G * ((ψ k fun i => pos (a n) (P n) ↑(j i)) * ψ l fun i => pos (a n) (P n) ↑(j i))) atTop (𝓝 (∫ (x : G → ℝ), ψ k x * ψ l x))
  have t2 := fun k l => riemann a P h0 ha hP (fun t x => ∑ i, D k i t x * D l i t x / 2 + U x * (ψ k x * ψ l x))
    (Continuous.add (continuous_finset_sum _ fun i _ => ((Dc' k i).mul (Dc' l i)).div_const _) (by fun_prop)) (R + 1) fun t x a b h => by simp [z1 k x (by linarith), z2 k _ t x a b h]
  --> t2 : ∀ (k l : Fin m), Tendsto (fun n => ∑ j, a n ^ Fintype.card G * (∑ i, ((D k i (a n) fun i => pos (a n) (P n) ↑(j i)) * D l i (a n) fun i => pos (a n) (P n) ↑(j i)) / 2 + (U fun i => pos (a n) (P n) ↑(j i)) * ((ψ k fun i => pos (a n) (P n) ↑(j i)) * ψ l fun i => pos (a n) (P n) ↑(j i)))) atTop (𝓝 (∫ (x : G → ℝ), ∑ i, D k i 0 x * D l i 0 x / 2 + U x * (ψ k x * ψ l x)))
  simp only [h2, D0] at t1 t2
  --> t1 : ∀ (k l : Fin m), Tendsto … atTop (𝓝 (if k = l then 1 else 0))
  --> t2 : ∀ (k l : Fin m), Tendsto … atTop (𝓝 (∫ (x : G → ℝ), ∑ x_1, (fderiv ℝ (ψ k) x) (Pi.single x_1 1) * (fderiv ℝ (ψ l) x) (Pi.single x_1 1) / 2 + U x * (ψ k x * ψ l x)))
  simp only [pow_two]
  --> ⊢ ∑ x, rexp (-β * ∫ (x_1 : G → ℝ), ∑ x_2, (fderiv ℝ (ψ x) x_1) (Pi.single x_2 1) * (fderiv ℝ (ψ x) x_1) (Pi.single x_2 1) / 2 + (∑ i, V (x_1 i) - J * cpl e X x_1) * (ψ x x_1 * ψ x x_1)) ≤ Z
  refine peierls_lim _ _ _ (fun n k l => by simp only [mul_comm (ψ k _)]) t1 t2 β Z ?_
  filter_upwards [hZ, hP.eventually_gt_atTop R] with n hZ hn C hC
  --> n : ℕ
  --> hZ : ∀ (u : Fin m → (G → Fin (P n)) → ℝ), ON u → ∑ k, rexp (-β * ham e (hgrid (a n) (P n) V) J (fun j => X (pos (a n) (P n) ↑j)) (u k)) ≤ Z
  --> hn : R < a n * ↑(P n) / 2;  C : Fin m → Fin m → ℝ
  --> hC : ∀ (k l : Fin m), bf (fun x y => ∑ j, a n ^ Fintype.card G * ((ψ x fun i => pos (a n) (P n) ↑(j i)) * ψ y fun i => pos (a n) (P n) ↑(j i))) (C k) (C l) = if k = l then 1 else 0
  --> ⊢ ∑ k, rexp (-β * bf (fun x y => ∑ j, a n ^ Fintype.card G * (∑ i, ((D x i (a n) fun i => pos (a n) (P n) ↑(j i)) * D y i (a n) fun i => pos (a n) (P n) ↑(j i)) / 2 + (U fun i => pos (a n) (P n) ↑(j i)) * ((ψ x fun i => pos (a n) (P n) ↑(j i)) * ψ y fun i => pos (a n) (P n) ↑(j i)))) (C k) (C k)) ≤ Z
  obtain ⟨s, hs⟩ : ∃ s, a n ^ Fintype.card G = s ^ 2 := ⟨_, (sq_sqrt (pow_pos (h0 n).1 _).le).symm⟩
  let y := fun (j : G → Fin (P n)) i => pos (a n) (P n) (j i)
  let Ψ := fun k x => s * ∑ l, C k l * ψ l x
  refine le_trans (le_of_eq (sum_congr rfl fun k _ => ?_)) (hZ (fun k j => Ψ k (y j)) fun k l => ?_)
  --> k : Fin m;  x✝ : k ∈ univ
  --> ⊢ … = rexp (-β * ham e (hgrid (a n) (P n) V) J (fun j => X (pos (a n) (P n) ↑j)) fun j => Ψ k (y j))
  · congr 2
    --> ⊢ bf (fun x y => ∑ j, a n ^ Fintype.card G * (∑ i, ((D x i (a n) fun i => pos (a n) (P n) ↑(j i)) * D y i (a n) fun i => pos (a n) (P n) ↑(j i)) / 2 + (U fun i => pos (a n) (P n) ↑(j i)) * ((ψ x fun i => pos (a n) (P n) ↑(j i)) * ψ y fun i => pos (a n) (P n) ↑(j i)))) (C k) (C k) = ham e (hgrid (a n) (P n) V) J (fun j => X (pos (a n) (P n) ↑j)) fun j => Ψ k (y j)
    rw [bf_spec (κ := (G → Fin (P n)) × Option G) (l := fun q => s ^ 2 * q.2.elim (U (y q.1)) fun _ => 1 / 2)
      (v := fun q l => q.2.elim (ψ l (y q.1)) fun i => D l i (a n) (y q.1)) fun k l => by
        --> x✝ : k✝ ∈ univ;  l : Fin m  ⊢ (long)
        rw [Fintype.sum_prod_type]; refine sum_congr rfl fun j _ => ?_
        --> j : G → Fin (P n);  x✝ : j ∈ univ  ⊢ (long)
        rw [Fintype.sum_option, mul_add, add_comm, mul_sum, hs]; dsimp only [Option.elim, y]
        congr 1; ring; /-> ⊢ ∑ i, s ^ 2 * (((D k i (a n) fun i => pos (a n) (P n) ↑(j i)) * D l i (a n) fun i => pos (a n) (P n) ↑(j i)) / 2) = ∑ i, (s ^ 2 * (1 / 2) * D k i (a n) fun i => pos (a n) (P n) ↑(j i)) * D l i (a n) fun i => pos (a n) (P n) ↑(j i) -/ exact sum_congr rfl fun _ _ => by ring]
    --> ⊢ ∑ k_1, (s ^ 2 * k_1.2.elim (U (y k_1.1)) fun x => 1 / 2) * ((∑ x, C k x * k_1.2.elim (ψ x (y k_1.1)) fun i => D x i (a n) (y k_1.1)) * ∑ x, C k x * k_1.2.elim (ψ x (y k_1.1)) fun i => D x i (a n) (y k_1.1)) = …
    rw [ham, sum_congr rfl fun i _ => op_grid (a n) (P n) V (Ψ k) i fun x hx => by
      --> i : G;  x✝ : i ∈ univ;  x : G → ℝ;  hx : x i = pos (a n) (P n) (P n)  ⊢ Ψ k x = 0
      have : R < ‖x‖ := by have := (le_abs_self _).trans (norm_le_pi_norm x i); rw [hx, pos] at this; /-> this : a n * (↑(P n) + 1 / 2 - ↑(P n) / 2) ≤ ‖x‖ -/ linarith [h0 n]
      simp [Ψ, z1 _ x this]]
    --> ⊢ … = ∑ i, ∑ j, ((Ψ k ((fun i => pos (a n) (P n) ↑(j i)) + a n • Pi.single i 1) - Ψ k fun i => pos (a n) (P n) ↑(j i)) ^ 2 / (2 * a n ^ 2) + V (pos (a n) (P n) ↑(j i)) * (Ψ k fun i => pos (a n) (P n) ↑(j i)) ^ 2) - J * ∑ x, cpl e (fun j => X (pos (a n) (P n) ↑j)) x * Ψ k (y x) ^ 2
    rw [sum_comm, mul_sum, ← sum_sub_distrib, Fintype.sum_prod_type]; refine sum_congr rfl fun j _ => ?_
    --> j : G → Fin (P n);  x✝ : j ∈ univ  ⊢ (long)
    have : ∀ x i, (Ψ k (x + a n • Pi.single i 1) - Ψ k x) ^ 2 / (2 * a n ^ 2) =
        s ^ 2 * (1 / 2) * ((∑ l, C k l * D l i (a n) x) * ∑ l, C k l * D l i (a n) x) := fun x i => by
      --> x : G → ℝ;  i : G
      --> ⊢ (Ψ k (x + a n • Pi.single i 1) - Ψ k x) ^ 2 / (2 * a n ^ 2) = s ^ 2 * (1 / 2) * ((∑ l, C k l * D l i (a n) x) * ∑ l, C k l * D l i (a n) x)
      simp only [Ψ, ← mul_sub, ← sum_sub_distrib, ← D1, mul_left_comm (C k _), ← mul_sum]; have := (h0 n).1; /-> this : 0 < a n  ⊢ (s * (a n * ∑ i_1, C k i_1 * D i_1 i (a n) x)) ^ 2 / (2 * a n ^ 2) = … -/ field_simp
    simp only [this, Fintype.sum_option, Option.elim, sum_add_distrib, ← sum_mul]
    simp only [U, Ψ, y, cpl]; ring
  --> k l : Fin m  ⊢ ∑ x, (fun k j => Ψ k (y j)) k x * (fun k j => Ψ k (y j)) l x = if k = l then 1 else 0
  · rw [← hC, bf_spec (l := fun _ => s ^ 2) (v := fun j l => ψ l (y j)) (by simp [hs, mul_assoc, y])]
    --> ⊢ … = ∑ k_1, s ^ 2 * ((∑ x, C k x * ψ x (y k_1)) * ∑ x, C l x * ψ x (y k_1))
    exact sum_congr rfl fun j _ => by simp only [Ψ]; /-> j : G → Fin (P n);  x✝ : j ∈ univ  ⊢ (s * ∑ l, C k l * ψ l (y j)) * (s * ∑ l_1, C l l_1 * ψ l_1 (y j)) = s ^ 2 * ((∑ l, C k l * ψ l (y j)) * ∑ l_1, C l l_1 * ψ l_1 (y j)) -/ ring
end

/-! ## The spectrum of one site, uniformly in the fine grid -/
section
lemma count_le {α : Type} [Fintype α] [DecidableEq α] {A v : α → α → ℝ} {l : α → ℝ} (hv : ON v)
    (h : ∀ x y, A x y = ∑ k, l k * v k x * v k y) (E : ℝ) (S : Finset ℕ) (φ : ℕ → (α → ℝ) → ℝ) (hφ : ∀ J, IsLinearMap ℝ (φ J))
    (hE : ∀ u, (∀ J ∈ S, φ J u = 0) → E * ∑ x, u x ^ 2 ≤ bf A u u) : #{k | l k < E} ≤ #S := by
  let f : ({k // l k < E} → ℝ) →ₗ[ℝ] (S → ℝ) := (LinearMap.pi fun J : S => (hφ J).mk' _) ∘ₗ Fintype.linearCombination ℝ fun k => v k.1
  have : Function.Injective f := (injective_iff_map_eq_zero f).2 fun c hc => by
    --> c : { k // l k < E } → ℝ;  hc : f c = 0  ⊢ c = 0
    have h1 := hE (fun x => ∑ k, c k * v k x) fun J hJ => by
      --> J : ℕ;  hJ : J ∈ S  ⊢ (φ J fun x => ∑ k, c k * v (↑k) x) = 0
      refine Eq.trans (congrArg _ ?_) (congrFun hc ⟨J, hJ⟩ : φ J _ = 0); ext x; /-> x : α  ⊢ ∑ k, c k * v (↑k) x = (Fintype.linearCombination ℝ fun k => v ↑k) c x -/ simp [Fintype.linearCombination_apply]
    --> h1 : E * ∑ x, (∑ k, c k * v (↑k) x) ^ 2 ≤ bf A (fun x => ∑ k, c k * v (↑k) x) fun x => ∑ k, c k * v (↑k) x
    have hv' : ON fun k : {k // l k < E} => v k := fun k l => by simp [hv _ _, Subtype.ext_iff]
    rw [bf_spec h, ← hv.flip.norm, mul_sum, ← sub_nonpos, ← sum_sub_distrib] at h1
    --> h1 : ∑ x, (E * (∑ k, (∑ k_1, c k_1 * v (↑k_1) k) * v x k) ^ 2 - l x * ((∑ x_1, (∑ k, c k * v (↑k) x_1) * v x x_1) * ∑ x_1, (∑ k, c k * v (↑k) x_1) * v x x_1)) ≤ 0
    simp only [← pow_two, ← sub_mul] at h1
    --> h1 : ∑ x, (E - l x) * (∑ k, (∑ k_1, c k_1 * v (↑k_1) k) * v x k) ^ 2 ≤ 0
    ext k
    --> k : { k // l k < E }  ⊢ c k = 0 k
    have := (single_le_sum (fun j _ => ?_) (mem_univ k.1)).trans h1
    --> this : (E - l ↑k) * (∑ k_1, (∑ k, c k * v (↑k) k_1) * v (↑k) k_1) ^ 2 ≤ 0
    · rw [hv'.coef c k] at this
      --> this : (E - l ↑k) * c k ^ 2 ≤ 0
      simpa using nonpos_of_mul_nonpos_right this (sub_pos.2 k.2)
    --> j : α;  x✝ : j ∈ univ  ⊢ 0 ≤ (E - l j) * (∑ k, (∑ k_1, c k_1 * v (↑k_1) k) * v j k) ^ 2
    by_cases hj : l j < E
    --> hj : l j < E
    · exact mul_nonneg (by linarith) (sq_nonneg _)
    --> hj : ¬l j < E
    have : ∀ k : {k // l k < E}, k.1 ≠ j := fun k h => hj (h ▸ k.2)
    simp only [sum_mul]; rw [sum_comm]; /-> ⊢ 0 ≤ (E - l j) * (∑ y, ∑ x, c y * v (↑y) x * v j x) ^ 2 -/ simp [mul_assoc, ← mul_sum, hv _ _, this]
  simpa [Fintype.card_subtype] using LinearMap.finrank_le_finrank_of_injective this

lemma sum_block (f : ℕ → ℝ) (K m : ℕ) : ∑ j ∈ range (K * m), f j = ∑ J ∈ range K, ∑ r ∈ range m, f (J * m + r) := by
  induction K with
  | zero => simp
  | succ K ih => rw [Nat.succ_mul, sum_range_add, ih, sum_range_succ]

lemma window (f : ℕ → ℝ) (o n P : ℕ) (h : o + n ≤ P) (hf : ∀ j, j < o ∨ o + n ≤ j → 0 ≤ f j) :
    ∑ j ∈ range n, f (o + j) ≤ ∑ j ∈ range P, f j := by
  have := sum_le_sum_of_subset_of_nonneg (s := Ico o (o + n)) (t := range P) (f := f) (fun j => by simp; omega) fun j _ hj => hf j (by simp at hj; /-> j : ℕ;  x✝ : j ∈ range P;  hj : o ≤ j → o + n ≤ j  ⊢ j < o ∨ o + n ≤ j -/ omega)
  --> this : ∑ i ∈ Ico o (o + n), f i ≤ ∑ i ∈ range P, f i
  simpa [sum_Ico_eq_sum_range] using this

lemma jump_sq (f : ℕ → ℝ) (j n : ℕ) : (f (j + n) - f j) ^ 2 ≤ n * ∑ q ∈ range n, (f (j + q + 1) - f (j + q)) ^ 2 := by
  have := sq_sum_le_card_mul_sum_sq (s := range n) (f := fun q => f (j + (q + 1)) - f (j + q))
  --> this : (∑ i ∈ range n, (f (j + (i + 1)) - f (j + i))) ^ 2 ≤ ↑(#(range n)) * ∑ i ∈ range n, (f (j + (i + 1)) - f (j + i)) ^ 2
  rwa [sum_range_sub fun q => f (j + q), card_range] at this

lemma cell_bound (f U : ℕ → ℝ) (m : ℕ) (hm : 0 < m) (A α γ ρ : ℝ) (hA : 0 < A) (hρ0 : 0 ≤ ρ) (hρ : 1 + |γ| * (A / 2) - α ≤ ρ)
    (hU : ∀ r < m, |pos (A / m) m r| ≤ A / 2 → α + γ * pos (A / m) m r ≤ U r) :
    m * ((α - (γ * (A / 2)) ^ 2) * ((∑ r ∈ range m, f r) / m) ^ 2) - ρ * m ^ 2 * ∑ r ∈ range m, (f (r + 1) - f r) ^ 2 ≤ ∑ r ∈ range m, U r * f r ^ 2 := by
  set w := (∑ r ∈ range m, f r) / m with hw
  --> ⊢ ↑m * ((α - (γ * (A / 2)) ^ 2) * w ^ 2) - … ≤ ∑ r ∈ range m, U r * f r ^ 2
  set S := ∑ r ∈ range m, (f (r + 1) - f r) ^ 2
  --> ⊢ ↑m * ((α - (γ * (A / 2)) ^ 2) * w ^ 2) - ρ * ↑m ^ 2 * S ≤ ∑ r ∈ range m, U r * f r ^ 2
  have hw' : ∑ r ∈ range m, f r = m * w := by rw [hw]; /-> ⊢ ∑ r ∈ range m, f r = ↑m * ((∑ r ∈ range m, f r) / ↑m) -/ field_simp
  have h1 : ∀ r < m, ∀ q < m, (f r - f q) ^ 2 ≤ m * S := fun r hr q hq => by
    --> r : ℕ;  hr : r < m;  q : ℕ;  hq : q < m  ⊢ (f r - f q) ^ 2 ≤ ↑m * S
    wlog h : q ≤ r generalizing r q
    --> this : ∀ r < m, ∀ q < m, q ≤ r → (f r - f q) ^ 2 ≤ ↑m * S;  h : ¬q ≤ r
    · linarith [this q hq r hr (by omega)]
    --> h : q ≤ r
    obtain ⟨n, rfl⟩ := Nat.exists_eq_add_of_le h
    --> n : ℕ;  hr : q + n < m;  h : q ≤ q + n  ⊢ (f (q + n) - f q) ^ 2 ≤ ↑m * S
    grw [jump_sq, window (fun r => (f (r + 1) - f r) ^ 2) q n m hr.le fun _ _ => sq_nonneg _]
    --> ⊢ ↑n * ∑ j ∈ range m, (f (j + 1) - f j) ^ 2 ≤ ↑m * S
    exact mul_le_mul_of_nonneg_right (by norm_cast; omega) (by positivity)
  have h2 : ∀ r < m, (f r - w) ^ 2 ≤ m * S := fun r hr => by
    --> r : ℕ;  hr : r < m  ⊢ (f r - w) ^ 2 ≤ ↑m * S
    have := sq_sum_le_card_mul_sum_sq (s := range m) (f := fun q => f r - f q)
    --> this : (∑ i ∈ range m, (f r - f i)) ^ 2 ≤ ↑(#(range m)) * ∑ i ∈ range m, (f r - f i) ^ 2
    replace this := this.trans (mul_le_mul_of_nonneg_left (sum_le_sum fun q hq => h1 r hr q (mem_range.1 hq)) (Nat.cast_nonneg _))
    --> this : (∑ i ∈ range m, (f r - f i)) ^ 2 ≤ ↑(#(range m)) * ∑ i ∈ range m, ↑m * S
    rw [sum_sub_distrib, hw'] at this; simp only [sum_const, card_range, nsmul_eq_mul] at this
    --> this : (↑m * f r - ↑m * w) ^ 2 ≤ ↑m * (↑m * (↑m * S))
    exact le_of_mul_le_mul_left (a := (m : ℝ) ^ 2) (by linarith) (by positivity)
  have h3 : ∀ n, ∑ r ∈ range n, pos (A / m) m r = A / m * n * (n - m) / 2 := fun n => by
    --> n : ℕ  ⊢ ∑ r ∈ range n, pos (A / ↑m) m r = A / ↑m * ↑n * (↑n - ↑m) / 2
    induction n with
    --> ⊢ ∑ r ∈ range 0, pos (A / ↑m) m r = A / ↑m * ↑0 * (↑0 - ↑m) / 2
    | zero => simp
    --> ih : ∑ r ∈ range n, pos (A / ↑m) m r = A / ↑m * ↑n * (↑n - ↑m) / 2
    --> ⊢ ∑ r ∈ range (n + 1), pos (A / ↑m) m r = A / ↑m * ↑(n + 1) * (↑(n + 1) - ↑m) / 2
    | succ n ih => rw [sum_range_succ, ih, pos]; push_cast; /-> ⊢ A / ↑m * ↑n * (↑n - ↑m) / 2 + A / ↑m * (↑n + 1 / 2 - ↑m / 2) = A / ↑m * (↑n + 1) * (↑n + 1 - ↑m) / 2 -/ ring
  calc _ = ∑ r ∈ range m, ((-α - (γ * (A / 2)) ^ 2) * w ^ 2 - ρ * (m * S) + 2 * α * w * f r + γ * w ^ 2 * pos (A / m) m r) := by
        rw [sum_add_distrib, sum_add_distrib, ← mul_sum, ← mul_sum, h3, hw']; simp; /-> ⊢ … = ↑m * ((-α - (γ * (A / 2)) ^ 2) * w ^ 2) - ↑m * (ρ * (↑m * S)) + 2 * α * w * (↑m * w) -/ ring
    _ ≤ _ := sum_le_sum fun r hr => by
      --> r : ℕ;  hr : r ∈ range m
      --> ⊢ (-α - (γ * (A / 2)) ^ 2) * w ^ 2 - ρ * (↑m * S) + 2 * α * w * f r + γ * w ^ 2 * pos (A / ↑m) m r ≤ U r * f r ^ 2
      rw [mem_range] at hr
      --> hr : r < m
      have a : |pos (A / m) m r| ≤ A / 2 := by
        have : (r : ℝ) + 1 ≤ m := by exact_mod_cast hr
        have b : |(r : ℝ) + 1 / 2 - m / 2| ≤ m / 2 := abs_le.2 ⟨by linarith [r.cast_nonneg (α := ℝ)], by linarith⟩
        rw [pos, abs_mul, abs_of_pos (by positivity)]; grw [b]; field_simp; /-> ⊢ 1 ≤ 1 -/ rfl
      grw [← hU r hr a, ← h2 r hr]
      --> ⊢ (-α - (γ * (A / 2)) ^ 2) * w ^ 2 - ρ * (f r - w) ^ 2 + 2 * α * w * f r + γ * w ^ 2 * pos (A / ↑m) m r ≤ (α + γ * pos (A / ↑m) m r) * f r ^ 2
      have b : |γ * pos (A / m) m r| ≤ |γ| * (A / 2) := by rw [abs_mul]; /-> ⊢ |γ| * |pos (A / ↑m) m r| ≤ |γ| * (A / 2) -/ gcongr
      rw [mul_right_comm γ]; generalize γ * pos (A / m) m r = t at *
      --> t : ℝ;  b : |t| ≤ |γ| * (A / 2)
      --> ⊢ (-α - (γ * (A / 2)) ^ 2) * w ^ 2 - ρ * (f r - w) ^ 2 + 2 * α * w * f r + t * w ^ 2 ≤ (α + t) * f r ^ 2
      have c : t ^ 2 ≤ (γ * (A / 2)) ^ 2 := by rw [← sq_abs t, mul_pow, ← sq_abs γ, ← mul_pow]; /-> ⊢ |t| ^ 2 ≤ (|γ| * (A / 2)) ^ 2 -/ gcongr
      have : 0 ≤ ρ + α + t - 1 := by linarith [(abs_le.1 b).1]
      linarith [mul_le_mul_of_nonneg_right c (sq_nonneg w), mul_nonneg this (sq_nonneg (f r - w)), sq_nonneg (t * w + (f r - w))]

lemma coarse_kin (f : ℕ → ℝ) (m K : ℕ) (hm : 0 < m) :
    m * ∑ J ∈ range K, ((∑ r ∈ range m, f ((J + 1) * m + r)) / m - (∑ r ∈ range m, f (J * m + r)) / m) ^ 2 ≤
      m ^ 2 * ∑ j ∈ range ((K + 1) * m), (f (j + 1) - f j) ^ 2 := by
  calc _ ≤ ∑ j ∈ range (K * m), (f (j + m) - f j) ^ 2 := by
        rw [sum_block, mul_sum]; refine sum_le_sum fun J _ => ?_
        --> J : ℕ;  x✝ : J ∈ range K  ⊢ ↑m * … ≤ ∑ r ∈ range m, (f (J * m + r + m) - f (J * m + r)) ^ 2
        rw [← sub_div, ← sum_sub_distrib, div_pow]; grw [sq_sum_le_card_mul_sum_sq]
        --> ⊢ ↑m * ((↑(#(range m)) * ∑ i ∈ range m, (f ((J + 1) * m + i) - f (J * m + i)) ^ 2) / ↑m ^ 2) ≤ …
        simp only [card_range, Nat.succ_mul, add_right_comm (J * m) m]; field_simp; /-> ⊢ ∑ x ∈ range m, (f (J * m + x + m) - f (J * m + x)) ^ 2 ≤ ∑ x ∈ range m, (f (J * m + x + m) - f (J * m + x)) ^ 2 -/ rfl
    _ ≤ m * ∑ q ∈ range m, ∑ j ∈ range ((K + 1) * m), (f (j + 1) - f j) ^ 2 := by
        grw [sum_le_sum fun j _ => jump_sq f j m]; rw [← mul_sum, sum_comm]; gcongr _ * ∑ q ∈ _, ?_ with q hq
        --> q : ℕ;  hq : q ∈ range m
        --> ⊢ ∑ x ∈ range (K * m), (f (x + q + 1) - f (x + q)) ^ 2 ≤ ∑ j ∈ range ((K + 1) * m), (f (j + 1) - f j) ^ 2
        simp only [add_comm _ q]
        --> ⊢ ∑ x ∈ range (K * m), (f (q + x + 1) - f (q + x)) ^ 2 ≤ ∑ j ∈ range ((K + 1) * m), (f (j + 1) - f j) ^ 2
        exact window (fun r => (f (r + 1) - f r) ^ 2) q _ _ (by rw [mem_range] at hq; linarith) fun _ _ => sq_nonneg _
    _ = _ := by simp; /-> ⊢ ↑m * (↑m * …) = … -/ ring

/-- A Riccati (Sturm) certificate that at most `n` levels of the potential `U` lie below `E`. -/
def Sturm (A : ℝ) (K : ℕ) (U : ℝ → ℝ) (E : ℝ) (n : ℕ) : Prop := ∃ (α γ r : ℕ → ℝ) (ρ k : ℝ), 0 ≤ ρ ∧ 0 ≤ k ∧ k = 1 / (2 * A ^ 2) - ρ ∧
  (∀ x, A * (K + 1) / 2 ≤ |x| → E ≤ U x) ∧ (∀ J < K + 1, ∀ t, |t| ≤ A / 2 → α J + γ J * t ≤ U (pos A (K + 1) J + t) - E) ∧
  (∀ J < K + 1, 1 + |γ J| * (A / 2) - α J ≤ ρ ∧ k + r J ≠ 0) ∧
  (∀ J, r J = α J - (γ J * (A / 2)) ^ 2 + if J = 0 then 0 else k - k ^ 2 / (k + r (J - 1))) ∧ 0 ≤ r K ∧
  ∑ J ∈ range K, (if k + r J < 0 then 1 else 0) ≤ n

lemma Sturm.count {A E : ℝ} {K n m : ℕ} {U : ℝ → ℝ} (h : Sturm A K U E n) (hA : 0 < A) (hm : 0 < m) {v} {l : Fin ((K + 1 + 2 * m) * m) → ℝ} (hv : ON v)
    (hl : ∀ x y, hgrid (A / m) ((K + 1 + 2 * m) * m) U x y = ∑ k, l k * v k x * v k y) : #{k | l k < E} ≤ n := by
  obtain ⟨α, γ, r, ρ, k, ρ0, k0, hk, hout, hcell, hρ, hr, hK, hn⟩ := h
  --> α γ r : ℕ → ℝ;  ρ k : ℝ;  ρ0 : 0 ≤ ρ;  k0 : 0 ≤ k;  hk : k = 1 / (2 * A ^ 2) - ρ
  --> hout : ∀ (x : ℝ), A * (↑K + 1) / 2 ≤ |x| → E ≤ U x
  --> hcell : ∀ J < K + 1, ∀ (t : ℝ), |t| ≤ A / 2 → α J + γ J * t ≤ U (pos A (K + 1) J + t) - E
  --> hρ : ∀ J < K + 1, 1 + |γ J| * (A / 2) - α J ≤ ρ ∧ k + r J ≠ 0
  --> hr : ∀ (J : ℕ), r J = α J - (γ J * (A / 2)) ^ 2 + if J = 0 then 0 else k - k ^ 2 / (k + r (J - 1))
  --> hK : 0 ≤ r K;  hn : (∑ J ∈ range K, if k + r J < 0 then 1 else 0) ≤ n
  rw [← card_filter] at hn
  --> hn : #({i ∈ range K | k + r i < 0}) ≤ n
  let W := fun (u : Fin ((K + 1 + 2 * m) * m) → ℝ) J => (∑ r ∈ range m, ex u (m * m + (J * m + r))) / m
  refine le_trans (count_le hv hl E _ (fun J u => (k + r J) * W u J - k * W u (J + 1)) (fun J => ⟨fun u u' => ?_, fun c u => ?_⟩) fun u hu => ?_) hn
  --> J : ℕ;  u u' : Fin ((K + 1 + 2 * m) * m) → ℝ
  --> ⊢ (k + r J) * W (u + u') J - k * W (u + u') (J + 1) = (k + r J) * W u J - k * W u (J + 1) + ((k + r J) * W u' J - k * W u' (J + 1))
  · simp only [W, ex, Pi.add_apply, add_mul (u _), sum_add_distrib]; ring
  --> J : ℕ;  c : ℝ;  u : Fin ((K + 1 + 2 * m) * m) → ℝ
  --> ⊢ (k + r J) * W (c • u) J - k * W (c • u) (J + 1) = c • ((k + r J) * W u J - k * W u (J + 1))
  · simp only [W, ex, Pi.smul_apply, smul_eq_mul, mul_assoc, ← mul_sum]; /-> ⊢ (k + r J) * ((c * ∑ i ∈ range m, ∑ i_1, u i_1 * if ↑i_1 = m * m + (J * m + i) then 1 else 0) / ↑m) - k * ((c * ∑ i ∈ range m, ∑ i_1, u i_1 * if ↑i_1 = m * m + ((J + 1) * m + i) then 1 else 0) / ↑m) = c * ((k + r J) * ((∑ r ∈ range m, ∑ x, u x * if ↑x = m * m + (J * m + r) then 1 else 0) / ↑m) - k * ((∑ r ∈ range m, ∑ x, u x * if ↑x = m * m + ((J + 1) * m + r) then 1 else 0) / ↑m)) -/ ring
  --> u : Fin ((K + 1 + 2 * m) * m) → ℝ
  --> hu : ∀ J ∈ {i ∈ range K | k + r i < 0}, (k + r J) * W u J - k * W u (J + 1) = 0
  --> ⊢ E * ∑ x, u x ^ 2 ≤ bf (hgrid (A / ↑m) ((K + 1 + 2 * m) * m) U) u u
  have s1 : ∀ N ≤ K, r N * W u N ^ 2 ≤ k * ∑ J ∈ range N, (W u (J + 1) - W u J) ^ 2 + ∑ J ∈ range (N + 1), (α J - (γ J * (A / 2)) ^ 2) * W u J ^ 2 := fun N hN => by
    --> N : ℕ;  hN : N ≤ K
    --> ⊢ r N * W u N ^ 2 ≤ k * ∑ J ∈ range N, (W u (J + 1) - W u J) ^ 2 + ∑ J ∈ range (N + 1), (α J - (γ J * (A / 2)) ^ 2) * W u J ^ 2
    induction N with
    --> hN : 0 ≤ K  ⊢ r 0 * W u 0 ^ 2 ≤ k * ∑ J ∈ range 0, (W u (J + 1) - W u J) ^ 2 + ∑ J ∈ range (0 + 1), …
    | zero => rw [hr]; /-> ⊢ (α 0 - (γ 0 * (A / 2)) ^ 2 + if 0 = 0 then 0 else k - k ^ 2 / (k + r (0 - 1))) * W u 0 ^ 2 ≤ … -/ simp
    | succ N ih =>
      --> ih : N ≤ K → r N * W u N ^ 2 ≤ k * ∑ J ∈ range N, (W u (J + 1) - W u J) ^ 2 + ∑ J ∈ range (N + 1), (α J - (γ J * (A / 2)) ^ 2) * W u J ^ 2
      --> hN : N + 1 ≤ K
      --> ⊢ r (N + 1) * W u (N + 1) ^ 2 ≤ k * ∑ J ∈ range (N + 1), (W u (J + 1) - W u J) ^ 2 + ∑ J ∈ range (N + 1 + 1), …
      have ih := ih (by omega)
      --> ih : r N * W u N ^ 2 ≤ k * ∑ J ∈ range N, (W u (J + 1) - W u J) ^ 2 + ∑ J ∈ range (N + 1), (α J - (γ J * (A / 2)) ^ 2) * W u J ^ 2
      have ne := (hρ N (by omega)).2
      --> ne : k + r N ≠ 0
      have a : 0 ≤ ((k + r N) * W u N - k * W u (N + 1)) ^ 2 / (k + r N) := by
        rcases lt_or_ge (k + r N) 0 with h | h
        --> h : k + r N < 0
        · rw [hu N (by simp [h]; omega)]; /-> ⊢ 0 ≤ 0 ^ 2 / (k + r N) -/ simp
        --> h : 0 ≤ k + r N
        · positivity
      rw [show ((k + r N) * W u N - k * W u (N + 1)) ^ 2 / (k + r N) = (k + r N) * W u N ^ 2 - 2 * k * W u N * W u (N + 1) + k ^ 2 / (k + r N) * W u (N + 1) ^ 2 by field_simp; ring] at a
      --> a : 0 ≤ (k + r N) * W u N ^ 2 - 2 * k * W u N * W u (N + 1) + k ^ 2 / (k + r N) * W u (N + 1) ^ 2
      rw [sum_range_succ, sum_range_succ _ (N + 1), hr]; simp only [Nat.succ_ne_zero, if_false, Nat.add_sub_cancel]; /-> ⊢ (α (N + 1) - (γ (N + 1) * (A / 2)) ^ 2 + (k - k ^ 2 / (k + r N))) * W u (N + 1) ^ 2 ≤ k * (∑ x ∈ range N, (W u (x + 1) - W u x) ^ 2 + (W u (N + 1) - W u N) ^ 2) + (∑ x ∈ range (N + 1), (α x - (γ x * (A / 2)) ^ 2) * W u x ^ 2 + (α (N + 1) - (γ (N + 1) * (A / 2)) ^ 2) * W u (N + 1) ^ 2) -/ linarith
  have s2 := mul_nonneg m.cast_nonneg ((mul_nonneg hK (sq_nonneg _)).trans (s1 K le_rfl))
  --> s2 : 0 ≤ ↑m * (k * ∑ J ∈ range K, (W u (J + 1) - W u J) ^ 2 + ∑ J ∈ range (K + 1), (α J - (γ J * (A / 2)) ^ 2) * W u J ^ 2)
  let f := fun j => ex u (m * m + j)
  let S := ∑ j ∈ range ((K + 1) * m), (f (j + 1) - f j) ^ 2
  have s3 : k * (m * ∑ J ∈ range K, (W u (J + 1) - W u J) ^ 2) ≤ k * (m ^ 2 * S) := mul_le_mul_of_nonneg_left (coarse_kin f m K hm) k0
  let U' := fun j => U (pos (A / m) ((K + 1 + 2 * m) * m) j) - E
  have s4 : m * ∑ J ∈ range (K + 1), (α J - (γ J * (A / 2)) ^ 2) * W u J ^ 2 - ρ * m ^ 2 * S ≤ ∑ j ∈ range ((K + 1) * m), U' (m * m + j) * f j ^ 2 := by
    simp only [S]; rw [sum_block, sum_block, mul_sum, mul_sum, ← sum_sub_distrib]
    --> ⊢ ∑ x ∈ range (K + 1), (↑m * ((α x - (γ x * (A / 2)) ^ 2) * W u x ^ 2) - ρ * ↑m ^ 2 * ∑ r ∈ range m, (f (x * m + r + 1) - f (x * m + r)) ^ 2) ≤ ∑ J ∈ range (K + 1), ∑ r ∈ range m, U' (m * m + (J * m + r)) * f (J * m + r) ^ 2
    refine sum_le_sum fun J hJ => cell_bound (fun r => f (J * m + r)) _ m hm A _ _ ρ hA ρ0 (hρ J (mem_range.1 hJ)).1 fun q _ ht =>
      (hcell J (mem_range.1 hJ) _ ht).trans (le_of_eq ?_)
    --> J : ℕ;  hJ : J ∈ range (K + 1);  q : ℕ;  x✝ : q < m;  ht : |pos (A / ↑m) m q| ≤ A / 2
    --> ⊢ U (pos A (K + 1) J + pos (A / ↑m) m q) - E = U' (m * m + (J * m + q))
    simp only [U', pos]; congr 2; push_cast; field_simp; /-> ⊢ (↑J * 2 + 1 - (↑K + 1)) * ↑m + (2 * ↑q + 1 - ↑m) = 2 * (↑m ^ 2 + (↑J * ↑m + ↑q)) + 1 - ↑m * (↑K + 1 + 2 * ↑m) -/ ring
  have s5 := window (fun j => (ex u (j + 1) - ex u j) ^ 2 / (2 * (A / m) ^ 2) + U' j * ex u j ^ 2) (m * m) ((K + 1) * m) ((K + 1 + 2 * m) * m) (by nlinarith) fun j hj => by
    --> j : ℕ;  hj : j < m * m ∨ m * m + (K + 1) * m ≤ j
    --> ⊢ 0 ≤ (ex u (j + 1) - ex u j) ^ 2 / (2 * (A / ↑m) ^ 2) + U' j * ex u j ^ 2
    refine add_nonneg (by positivity) (mul_nonneg (sub_nonneg.2 (hout _ ?_)) (sq_nonneg _))
    --> ⊢ A * (↑K + 1) / 2 ≤ |pos (A / ↑m) ((K + 1 + 2 * m) * m) j|
    rw [pos, abs_mul, abs_of_pos (by positivity), show A * (K + 1) / 2 = A / m * ((K + 1) * m / 2) by field_simp]; gcongr
    --> ⊢ (↑K + 1) * ↑m / 2 ≤ |↑j + 1 / 2 - ↑((K + 1 + 2 * m) * m) / 2|
    rw [le_abs]; push_cast; rcases hj with hj | hj
    --> hj : j < m * m
    --> ⊢ (↑K + 1) * ↑m / 2 ≤ ↑j + 1 / 2 - (↑K + 1 + 2 * ↑m) * ↑m / 2 ∨ (↑K + 1) * ↑m / 2 ≤ -(↑j + 1 / 2 - (↑K + 1 + 2 * ↑m) * ↑m / 2)
    · have : (j : ℝ) + 1 ≤ m * m := by exact_mod_cast hj
      right; /-> ⊢ (↑K + 1) * ↑m / 2 ≤ -(↑j + 1 / 2 - (↑K + 1 + 2 * ↑m) * ↑m / 2) -/ linarith
    --> hj : m * m + (K + 1) * m ≤ j
    --> ⊢ (↑K + 1) * ↑m / 2 ≤ ↑j + 1 / 2 - (↑K + 1 + 2 * ↑m) * ↑m / 2 ∨ (↑K + 1) * ↑m / 2 ≤ -(↑j + 1 / 2 - (↑K + 1 + 2 * ↑m) * ↑m / 2)
    · have : (m : ℝ) * m + (K + 1) * m ≤ j := by exact_mod_cast hj
      left; /-> ⊢ (↑K + 1) * ↑m / 2 ≤ ↑j + 1 / 2 - (↑K + 1 + 2 * ↑m) * ↑m / 2 -/ linarith
  --> s5 : ∑ j ∈ range ((K + 1) * m), ((ex u (m * m + j + 1) - ex u (m * m + j)) ^ 2 / (2 * (A / ↑m) ^ 2) + U' (m * m + j) * ex u (m * m + j) ^ 2) ≤ ∑ j ∈ range ((K + 1 + 2 * m) * m), ((ex u (j + 1) - ex u j) ^ 2 / (2 * (A / ↑m) ^ 2) + U' j * ex u j ^ 2)
  rw [sum_add_distrib, ← sum_div] at s5
  --> s5 : (∑ i ∈ range ((K + 1) * m), (ex u (m * m + i + 1) - ex u (m * m + i)) ^ 2) / (2 * (A / ↑m) ^ 2) + ∑ x ∈ range ((K + 1) * m), U' (m * m + x) * ex u (m * m + x) ^ 2 ≤ …
  change S / _ + ∑ j ∈ _, U' (m * m + j) * f j ^ 2 ≤ _ at s5
  --> s5 : S / (2 * (A / ↑m) ^ 2) + ∑ j ∈ range ((K + 1) * m), U' (m * m + j) * f j ^ 2 ≤ …
  rw [show S / (2 * (A / m) ^ 2) = (k + ρ) * m ^ 2 * S by rw [hk]; field_simp; ring] at s5
  --> s5 : (k + ρ) * ↑m ^ 2 * S + … ≤ …
  rw [← sub_nonneg]; refine le_trans (by linarith) (s5.trans (le_of_eq ?_))
  --> ⊢ ∑ j ∈ range ((K + 1 + 2 * m) * m), ((ex u (j + 1) - ex u j) ^ 2 / (2 * (A / ↑m) ^ 2) + U' j * ex u j ^ 2) = … - E * ∑ x, u x ^ 2
  rw [bf_hgrid, sum_range, sum_range, mul_sum, ← sum_sub_distrib]
  --> ⊢ ∑ i, ((ex u (↑i + 1) - ex u ↑i) ^ 2 / (2 * (A / ↑m) ^ 2) + U' ↑i * ex u ↑i ^ 2) = ∑ x, ((ex u (↑x + 1) - ex u ↑x) * (ex u (↑x + 1) - ex u ↑x) / (2 * (A / ↑m) ^ 2) + U (pos (A / ↑m) ((K + 1 + 2 * m) * m) ↑x) * (ex u ↑x * ex u ↑x) - E * u x ^ 2)
  exact sum_congr rfl fun j _ => by simp only [ex_val, U']; /-> j : Fin ((K + 1 + 2 * m) * m);  x✝ : j ∈ univ  ⊢ (ex u (↑j + 1) - u j) ^ 2 / (2 * (A / ↑m) ^ 2) + (U (pos (A / ↑m) ((K + 1 + 2 * m) * m) ↑j) - E) * u j ^ 2 = (ex u (↑j + 1) - u j) * (ex u (↑j + 1) - u j) / (2 * (A / ↑m) ^ 2) + U (pos (A / ↑m) ((K + 1 + 2 * m) * m) ↑j) * (u j * u j) - E * u j ^ 2 -/ ring

lemma resolvent_le {a c : ℝ} {P : ℕ} {U : ℝ → ℝ} (a0 : 0 < a) (a1 : a ≤ 1) (hU : ∀ x, (1 + x ^ 2) ^ 2 / 2 ≤ U x + c) {v} {l : Fin P → ℝ} (hv : ON v)
    (hl : ∀ x y, hgrid a P U x y = ∑ k, l k * v k x * v k y) : (∀ k, 0 < l k + c) ∧ ∑ k, (l k + c)⁻¹ ≤ 96 := by
  let q := fun j => 1 + pos a P j ^ 2
  have q1 : ∀ j, 1 ≤ q j := fun j => by simp [q, sq_nonneg]
  have q3 : ∀ x y : ℝ, x ≤ y → y ≤ x + a → 1 + y ^ 2 ≤ 3 * (1 + x ^ 2) := fun x y h h' => by nlinarith [sq_nonneg (2 * x - y), sq_nonneg x]
  let T := fun (u : Fin P → ℝ) j => ((ex u (j + 1) - ex u j) / a) ^ 2 / 2 + q j ^ 2 / 2 * ex u j ^ 2
  have h1 : ∀ u, ∑ j ∈ range P, T u j ≤ bf (hgrid a P U) u u + c * ∑ x, u x ^ 2 := fun u => by
    --> u : Fin P → ℝ  ⊢ ∑ j ∈ range P, T u j ≤ bf (hgrid a P U) u u + c * ∑ x, u x ^ 2
    rw [bf_hgrid, sum_range, sum_range, mul_sum, ← sum_add_distrib]; refine sum_le_sum fun j _ => ?_
    --> j : Fin P;  x✝ : j ∈ univ
    --> ⊢ T u ↑j ≤ (ex u (↑j + 1) - ex u ↑j) * (ex u (↑j + 1) - ex u ↑j) / (2 * a ^ 2) + U (pos a P ↑j) * (ex u ↑j * ex u ↑j) + c * u j ^ 2
    simp only [T, q, ex_val]; grw [hU]; apply le_of_eq; /-> ⊢ ((ex u (↑j + 1) - u j) / a) ^ 2 / 2 + (U (pos a P ↑j) + c) * u j ^ 2 = (ex u (↑j + 1) - u j) * (ex u (↑j + 1) - u j) / (2 * a ^ 2) + U (pos a P ↑j) * (u j * u j) + c * u j ^ 2 -/ ring
  have h2 : ∀ k, 0 < l k + c := fun k => by
    --> k : Fin P  ⊢ 0 < l k + c
    have := h1 (v k); rw [bf_eig hv hl, hv.sq, sum_range] at this
    --> this : ∑ i, T (v k) ↑i ≤ l k + c * 1
    have b : ∑ j : Fin P, 1 / 2 * v k j ^ 2 ≤ ∑ j : Fin P, T (v k) j := sum_le_sum fun j _ =>
      le_add_of_nonneg_of_le (by positivity) (by rw [ex_val]; gcongr; /-> j : Fin P;  x✝ : j ∈ univ  ⊢ 1 ≤ q ↑j ^ 2 -/ exact one_le_pow₀ (q1 _))
    rw [← mul_sum, hv.sq] at b; /-> b : 1 / 2 * 1 ≤ ∑ j, T (v k) ↑j -/ linarith
  have h3 : ∀ u (j : Fin P), q j * u j ^ 2 ≤ 8 * a * ∑ j ∈ range P, T u j := fun u j => by
    --> u : Fin P → ℝ;  j : Fin P  ⊢ q ↑j * u j ^ 2 ≤ 8 * a * ∑ j ∈ range P, T u j
    grw [← window (T u) j (P - j) P (by omega) fun _ _ => by positivity]
    --> ⊢ q ↑j * u j ^ 2 ≤ 8 * a * ∑ j_1 ∈ range (P - ↑j), T u (↑j + j_1)
    have := sum_range_sub' (fun i => q (j + i) * ex u (j + i) ^ 2) (P - j)
    --> this : ∑ i ∈ range (P - ↑j), (q (↑j + i) * ex u (↑j + i) ^ 2 - q (↑j + (i + 1)) * ex u (↑j + (i + 1)) ^ 2) = q (↑j + 0) * ex u (↑j + 0) ^ 2 - q (↑j + (P - ↑j)) * ex u (↑j + (P - ↑j)) ^ 2
    rw [ex_ge u (show P ≤ j + (P - j) by omega)] at this
    --> this : … = q (↑j + 0) * ex u (↑j + 0) ^ 2 - q (↑j + (P - ↑j)) * 0 ^ 2
    rw [mul_sum]; refine le_trans (by rw [this]; simp) (sum_le_sum (f := fun i => q (j + i) * ex u (j + i) ^ 2 - q (j + (i + 1)) * ex u (j + (i + 1)) ^ 2) fun i _ => ?_)
    --> i : ℕ;  x✝ : i ∈ range (P - ↑j)
    --> ⊢ q (↑j + i) * ex u (↑j + i) ^ 2 - q (↑j + (i + 1)) * ex u (↑j + (i + 1)) ^ 2 ≤ 8 * a * T u (↑j + i)
    rw [← add_assoc]; generalize j.val + i = n
    --> n : ℕ  ⊢ q n * ex u n ^ 2 - q (n + 1) * ex u (n + 1) ^ 2 ≤ 8 * a * T u n
    obtain ⟨D, hD⟩ : ∃ D, ex u (n + 1) = ex u n + a * D := ⟨(ex u (n + 1) - ex u n) / a, by field_simp; /-> ⊢ ex u (n + 1) = ex u n + (ex u (n + 1) - ex u n) -/ ring⟩
    simp only [T, hD, add_sub_cancel_left, mul_div_cancel_left₀ _ a0.ne']; generalize ex u n = f
    --> f : ℝ  ⊢ q n * f ^ 2 - q (n + 1) * (f + a * D) ^ 2 ≤ 8 * a * (D ^ 2 / 2 + q n ^ 2 / 2 * f ^ 2)
    have b1 : q n - q (n + 1) ≤ a * q n ^ 2 := by
      simp only [q, pos_succ]; generalize pos a P n = x; /-> x : ℝ  ⊢ 1 + x ^ 2 - (1 + (x + a) ^ 2) ≤ a * (1 + x ^ 2) ^ 2 -/ linarith [show 0 ≤ a * ((x + 1) ^ 2 + x ^ 2 + x ^ 4 + a) by positivity]
    have b2 : q (n + 1) ^ 2 ≤ (3 * q n) ^ 2 := by gcongr; /-> ⊢ q (n + 1) ≤ 3 * q n -/ exact q3 _ _ (by rw [pos_succ]; linarith) (pos_succ _ _ _).le
    linarith [mul_le_mul_of_nonneg_right b1 (sq_nonneg f), mul_le_mul_of_nonneg_right b2 (show 0 ≤ a * f ^ 2 by positivity),
      show 0 ≤ a * ((q (n + 1) * f + 3 * D) ^ 2 / 3 + D ^ 2 + a * q (n + 1) * D ^ 2) by positivity]
  have h4 : ∀ j : Fin P, ∑ k, v k j / (l k + c) * v k j ≤ 24 * (arctan (pos a P (j + 1)) - arctan (pos a P j)) := fun j => by
    --> j : Fin P  ⊢ ∑ k, v k j / (l k + c) * v k j ≤ 24 * (arctan (pos a P (↑j + 1)) - arctan (pos a P ↑j))
    have b := h3 (fun x => ∑ k, v k j / (l k + c) * v k x) j
    --> b : q ↑j * (∑ k, v k j / (l k + c) * v k j) ^ 2 ≤ 8 * a * ∑ j_1 ∈ range P, T (fun x => ∑ k, v k j / (l k + c) * v k x) j_1
    grw [h1] at b; rw [bf_spec hl, hv.norm] at b; simp only [hv.coef] at b
    --> b : … ≤ 8 * a * (∑ x, l x * (v x j / (l x + c) * (v x j / (l x + c))) + c * ∑ k, (v k j / (l k + c)) ^ 2)
    rw [mul_sum _ _ c, ← sum_add_distrib, show ∑ k, (l k * (v k j / (l k + c) * (v k j / (l k + c))) + c * (v k j / (l k + c)) ^ 2) =
      ∑ k, v k j / (l k + c) * v k j from sum_congr rfl fun k _ => by have := h2 k; field_simp] at b
    --> b : q ↑j * (∑ k, v k j / (l k + c) * v k j) ^ 2 ≤ 8 * a * ∑ k, v k j / (l k + c) * v k j
    generalize ∑ k, v k j / (l k + c) * v k j = g at b
    --> g : ℝ;  b : q ↑j * g ^ 2 ≤ 8 * a * g  ⊢ g ≤ 24 * (arctan (pos a P (↑j + 1)) - arctan (pos a P ↑j))
    have b2 : g ≤ 8 * a / q j := by
      rcases le_or_gt g 0 with h | h
      --> h : g ≤ 0
      · exact h.trans (by positivity)
      --> h : 0 < g
      · rw [le_div_iff₀ (by positivity)]; /-> ⊢ g * q ↑j ≤ 8 * a -/ nlinarith
    obtain ⟨y, hy, e⟩ := exists_hasDerivAt_eq_slope arctan _ (lt_add_of_pos_right (pos a P j) a0) continuous_arctan.continuousOn fun x _ => hasDerivAt_arctan x
    --> y : ℝ;  hy : y ∈ Set.Ioo (pos a P ↑j) (pos a P ↑j + a)
    --> e : 1 / (1 + y ^ 2) = (arctan (pos a P ↑j + a) - arctan (pos a P ↑j)) / (pos a P ↑j + a - pos a P ↑j)
    rw [add_sub_cancel_left, eq_div_iff a0.ne'] at e
    --> e : 1 / (1 + y ^ 2) * a = arctan (pos a P ↑j + a) - arctan (pos a P ↑j)
    rw [pos_succ, ← e]; grw [b2, q3 _ y hy.1.le hy.2.le]; simp only [q]; field_simp; /-> ⊢ 8 * 3 ≤ 24 -/ norm_num
  refine ⟨h2, ?_⟩
  --> ⊢ ∑ k, (l k + c)⁻¹ ≤ 96
  have := sum_le_sum fun j (_ : j ∈ univ) => h4 j
  --> this : ∑ i, ∑ k, v k i / (l k + c) * v k i ≤ ∑ i, 24 * (arctan (pos a P (↑i + 1)) - arctan (pos a P ↑i))
  rw [sum_comm, ← mul_sum, ← sum_range fun j => arctan (pos a P (j + 1)) - arctan (pos a P j), sum_range_sub fun j => arctan (pos a P j)] at this
  --> this : ∑ y, ∑ x, v y x / (l y + c) * v y x ≤ 24 * (arctan (pos a P P) - arctan (pos a P 0))
  simp only [div_mul_eq_mul_div, ← sum_div, hv _ _, if_true, one_div] at this
  --> this : ∑ x, (l x + c)⁻¹ ≤ 24 * (arctan (pos a P P) - arctan (pos a P 0))
  linarith [arctan_lt_pi_div_two (pos a P P), neg_pi_div_two_lt_arctan (pos a P 0), pi_le_four]

def Levels (β A : ℝ) (K : ℕ) (U : ℝ → ℝ) (Z : ℝ) : Prop := ∃ (E : ℕ → ℝ) (R : ℕ) (c : ℝ), (∀ x, (1 + x ^ 2) ^ 2 / 2 ≤ U x + c) ∧
  (∀ r < R + 1, Sturm A K U (E r) r) ∧ (∀ r < R, E r ≤ E (r + 1)) ∧ 1 ≤ β * (E R + c) ∧
  ∑ r ∈ range R, (r + 1) * (exp (-β * E r) - exp (-β * E (r + 1))) + 96 * ((E R + c) * exp (-β * E R)) ≤ Z

lemma Levels.pb {β A Z : ℝ} {K m : ℕ} {U : ℝ → ℝ} (h : Levels β A K U Z) (hβ : 0 < β) (hA : 0 < A) (hA1 : A ≤ 1) (hm : 0 < m) :
    PB (fun v => -β * bf (hgrid (A / m) ((K + 1 + 2 * m) * m) U) v v) Z := fun u hu => by
  --> ⊢ ∑ k, rexp ((fun v => -β * bf (hgrid (A / ↑m) ((K + 1 + 2 * m) * m) U) v v) (u k)) ≤ Z
  obtain ⟨E, R, c, hU, hS, hE, h1, hZ⟩ := h
  --> E : ℕ → ℝ;  R : ℕ;  c : ℝ;  hU : ∀ (x : ℝ), (1 + x ^ 2) ^ 2 / 2 ≤ U x + c
  --> hS : ∀ r < R + 1, Sturm A K U (E r) r;  hE : ∀ r < R, E r ≤ E (r + 1);  h1 : 1 ≤ β * (E R + c)
  --> hZ : ∑ r ∈ range R, (↑r + 1) * (rexp (-β * E r) - rexp (-β * E (r + 1))) + 96 * ((E R + c) * rexp (-β * E R)) ≤ Z
  obtain ⟨v, l, hv, hl⟩ := spectral _ (hgrid_symm (A / m) ((K + 1 + 2 * m) * m) U)
  --> v : Fin ((K + 1 + 2 * m) * m) → Fin ((K + 1 + 2 * m) * m) → ℝ;  l : Fin ((K + 1 + 2 * m) * m) → ℝ
  --> hv : ON v
  --> hl : ∀ (x y : Fin ((K + 1 + 2 * m) * m)), hgrid (A / ↑m) ((K + 1 + 2 * m) * m) U x y = ∑ k, l k * v k x * v k y
  obtain ⟨r1, r2⟩ := resolvent_le (by positivity) (div_le_one_of_le₀ (hA1.trans (by exact_mod_cast hm)) (by positivity)) hU hv hl
  --> r1 : ∀ (k : Fin ((K + 1 + 2 * m) * m)), 0 < l k + c;  r2 : ∑ k, (l k + c)⁻¹ ≤ 96
  have cnt := fun r hr => (hS r hr).count hA hm hv hl
  --> cnt : ∀ r < R + 1, #{k | l k < E r} ≤ r
  have c0 : 0 < E R + c := by nlinarith
  refine (peierls hv hl (f := fun x => exp (-β * x)) (convexOn_exp.comp_linearMap (LinearMap.mul ℝ ℝ (-β))) (fun _ => (exp_pos _).le) hu).trans (le_trans ?_ hZ)
  --> ⊢ ∑ k, rexp (-β * l k) ≤ ∑ r ∈ range R, (↑r + 1) * (rexp (-β * E r) - rexp (-β * E (r + 1))) + 96 * ((E R + c) * rexp (-β * E R))
  have d0 : ∀ r < R, 0 ≤ exp (-β * E r) - exp (-β * E (r + 1)) := fun r hr => by simpa [hβ] using hE r hr
  have p : ∀ k, ∀ N ≤ R, exp (-β * l k) ≤ ∑ r ∈ range N, (if l k < E (r + 1) then 1 else 0) * (exp (-β * E r) - exp (-β * E (r + 1))) + exp (-β * max (l k) (E N)) := fun k N hN => by
    --> k : Fin ((K + 1 + 2 * m) * m);  N : ℕ;  hN : N ≤ R
    --> ⊢ rexp (-β * l k) ≤ ∑ r ∈ range N, (if l k < E (r + 1) then 1 else 0) * … + rexp (-β * max (l k) (E N))
    induction N with
    --> hN : 0 ≤ R  ⊢ rexp (-β * l k) ≤ ∑ r ∈ range 0, … + rexp (-β * max (l k) (E 0))
    | zero => have := cnt 0 (by simp); simp at this; /-> this : ∀ ⦃x : Fin ((K + 1 + 2 * m) * m)⦄, E 0 ≤ l x -/ simp [@this k]
    | succ N ih =>
      --> ih : N ≤ R → rexp (-β * l k) ≤ ∑ r ∈ range N, (if l k < E (r + 1) then 1 else 0) * (rexp (-β * E r) - rexp (-β * E (r + 1))) + rexp (-β * max (l k) (E N))
      --> hN : N + 1 ≤ R  ⊢ rexp (-β * l k) ≤ ∑ r ∈ range (N + 1), … + rexp (-β * max (l k) (E (N + 1)))
      grw [ih (by omega)]; rw [sum_range_succ, add_assoc]; gcongr; split_ifs with h
      --> h : l k < E (N + 1)
      --> ⊢ rexp (-β * max (l k) (E N)) ≤ 1 * (rexp (-β * E N) - rexp (-β * E (N + 1))) + rexp (-β * max (l k) (E (N + 1)))
      · simp [h.le, hβ]
      --> h : ¬l k < E (N + 1)
      --> ⊢ rexp (-β * max (l k) (E N)) ≤ 0 * (rexp (-β * E N) - rexp (-β * E (N + 1))) + rexp (-β * max (l k) (E (N + 1)))
      · simp [not_lt.1 h, hβ]
  have p2 : ∀ k, exp (-β * max (l k) (E R)) ≤ (l k + c)⁻¹ * ((E R + c) * exp (-β * E R)) := fun k => by
    --> k : Fin ((K + 1 + 2 * m) * m)
    --> ⊢ rexp (-β * max (l k) (E R)) ≤ (l k + c)⁻¹ * ((E R + c) * rexp (-β * E R))
    have a := le_max_left (l k) (E R); have b := le_max_right (l k) (E R); generalize max (l k) (E R) = x at *
    --> x : ℝ;  a : l k ≤ x;  b : E R ≤ x  ⊢ rexp (-β * x) ≤ (l k + c)⁻¹ * ((E R + c) * rexp (-β * E R))
    rw [le_inv_mul_iff₀ (r1 k), show -β * E R = β * (x - E R) + -β * x by ring, exp_add, ← mul_assoc]; gcongr
    --> ⊢ l k + c ≤ (E R + c) * rexp (β * (x - E R))
    grw [← add_one_le_exp]; /-> ⊢ l k + c ≤ (E R + c) * (β * (x - E R) + 1) -/ nlinarith
  refine (sum_le_sum fun k _ => (p k R le_rfl).trans (add_le_add le_rfl (p2 k))).trans ?_
  --> ⊢ ∑ i, (∑ r ∈ range R, (if l i < E (r + 1) then 1 else 0) * … + (l i + c)⁻¹ * ((E R + c) * rexp (-β * E R))) ≤ ∑ r ∈ range R, (↑r + 1) * (rexp (-β * E r) - rexp (-β * E (r + 1))) + 96 * ((E R + c) * rexp (-β * E R))
  rw [sum_add_distrib, sum_comm]; simp only [← sum_mul, sum_boole]
  --> ⊢ ∑ x ∈ range R, ↑(#{x_1 | l x_1 < E (x + 1)}) * (rexp (-β * E x) - rexp (-β * E (x + 1))) + (∑ i, (l i + c)⁻¹) * ((E R + c) * rexp (-β * E R)) ≤ …
  refine add_le_add (sum_le_sum fun r hr => mul_le_mul_of_nonneg_right ?_ (d0 r (mem_range.1 hr))) (by gcongr)
  --> r : ℕ;  hr : r ∈ range R  ⊢ ↑(#{x | l x < E (r + 1)}) ≤ ↑r + 1
  exact_mod_cast cnt (r + 1) (by simpa using hr)

def clip (L x : ℝ) : ℝ := max (min x L) (-L)
lemma clip_lip (L x y : ℝ) : |clip L x - clip L y| ≤ |x - y| :=
  (abs_max_sub_max_le_abs _ _ _).trans (by simpa using abs_min_sub_min_le_max x L y L)
lemma clip_le {L : ℝ} (h : 0 ≤ L) (x : ℝ) : |clip L x| ≤ L := by simp [clip, abs_le, h]
lemma clip_eq {L x : ℝ} (h : |x| ≤ L) : clip L x = x := by rw [abs_le] at h; /-> h : -L ≤ x ∧ x ≤ L -/ simp [clip, h]
@[fun_prop] lemma clip_cont (L : ℝ) : Continuous (clip L) := by unfold clip; /-> ⊢ Continuous fun x => max (min x L) (-L) -/ fun_prop
def Vs (w c L f x : ℝ) : ℝ := x ^ 4 - w * x ^ 2 + c * clip L x ^ 2 - f * clip L x

lemma Vs_low {w c L : ℝ} (hc : 0 ≤ c) (hL : 0 ≤ L) (f x : ℝ) : x ^ 4 - w * x ^ 2 + c * clip L x ^ 2 - |f| * L ≤ Vs w c L f x := by
  unfold Vs; gcongr _ - ?_; /-> ⊢ f * clip L x ≤ |f| * L -/ grw [le_abs_self (f * _), abs_mul, clip_le hL]

lemma Vs_out {w c L f E B : ℝ} (hc : 0 ≤ c) (hL : 0 ≤ L) (hB : L ≤ B) (hw : w ≤ 2 * B ^ 2) (hE : E ≤ B ^ 4 - w * B ^ 2 + c * L ^ 2 - |f| * L)
    (x : ℝ) (hx : B ≤ |x|) : E ≤ Vs w c L f x := by
  have a : clip L x ^ 2 = L ^ 2 := by
    rcases le_abs.1 (hB.trans hx) with h | h
    --> h : L ≤ x
    · simp [clip, h, hL]
    --> h : L ≤ -x
    · rw [clip, max_eq_right (min_le_of_left_le (by linarith))]; /-> ⊢ (-L) ^ 2 = L ^ 2 -/ simp
  have b : B ^ 2 ≤ x ^ 2 := by rw [← sq_abs x]; gcongr; /-> ⊢ 0 ≤ B -/ linarith
  grw [← Vs_low hc hL, hE, a]; /-> ⊢ B ^ 4 - w * B ^ 2 + c * L ^ 2 - |f| * L ≤ x ^ 4 - w * x ^ 2 + c * L ^ 2 - |f| * L -/ nlinarith

lemma Vs_cell {w c L f A : ℝ} (hc : 0 ≤ c) (hL : 0 ≤ L) (x t : ℝ) (ht : |t| ≤ A / 2) :
    Vs w c L f x - |w| * (A / 2) ^ 2 - (if |x| + A / 2 ≤ L then 0 else |2 * c * clip L x - f| * (A / 2)) +
      (4 * x ^ 3 - 2 * w * x + if |x| + A / 2 ≤ L then 2 * c * clip L x - f else 0) * t ≤ Vs w c L f (x + t) := by
  have a : w * t ^ 2 ≤ |w| * (A / 2) ^ 2 := by rw [← sq_abs t]; gcongr; /-> ⊢ w ≤ |w| -/ exact le_abs_self w
  have b : 0 ≤ t ^ 2 * (2 * x ^ 2 + (2 * x + t) ^ 2) + c * (clip L (x + t) - clip L x) ^ 2 := by positivity
  unfold Vs; split_ifs with h
  --> h : |x| + A / 2 ≤ L
  --> ⊢ x ^ 4 - w * x ^ 2 + c * clip L x ^ 2 - f * clip L x - |w| * (A / 2) ^ 2 - 0 + (4 * x ^ 3 - 2 * w * x + (2 * c * clip L x - f)) * t ≤ (x + t) ^ 4 - w * (x + t) ^ 2 + c * clip L (x + t) ^ 2 - f * clip L (x + t)
  · rw [clip_eq (x := x) (by linarith [abs_nonneg t]), clip_eq (by linarith [abs_add_le x t])] at b ⊢; /-> b : 0 ≤ t ^ 2 * (2 * x ^ 2 + (2 * x + t) ^ 2) + c * (x + t - x) ^ 2  ⊢ x ^ 4 - w * x ^ 2 + c * x ^ 2 - f * x - |w| * (A / 2) ^ 2 - 0 + (4 * x ^ 3 - 2 * w * x + (2 * c * x - f)) * t ≤ (x + t) ^ 4 - w * (x + t) ^ 2 + c * (x + t) ^ 2 - f * (x + t) -/ linarith
  --> h : ¬|x| + A / 2 ≤ L
  --> ⊢ x ^ 4 - w * x ^ 2 + c * clip L x ^ 2 - f * clip L x - |w| * (A / 2) ^ 2 - |2 * c * clip L x - f| * (A / 2) + (4 * x ^ 3 - 2 * w * x + 0) * t ≤ (x + t) ^ 4 - w * (x + t) ^ 2 + c * clip L (x + t) ^ 2 - f * clip L (x + t)
  · have : |(2 * c * clip L x - f) * (clip L (x + t) - clip L x)| ≤ |2 * c * clip L x - f| * (A / 2) := by
      rw [abs_mul]; /-> ⊢ |2 * c * clip L x - f| * |clip L (x + t) - clip L x| ≤ |2 * c * clip L x - f| * (A / 2) -/ grw [clip_lip, add_sub_cancel_left, ht]
    linarith [(abs_le.1 this).1]

def gp (R : ℝ) (N i : ℕ) : ℝ := R * (2 * i + 1 - N) / N

lemma gp_cover (R : ℝ) {N : ℕ} (hN : 0 < N) (x : ℝ) : ∃ i < N, |x| ≤ R → |x - gp R N i| ≤ R / N := by
  by_cases hx : |x| ≤ R; swap
  --> hx : ¬|x| ≤ R
  · exact ⟨0, hN, fun h => absurd h hx⟩
  --> hx : |x| ≤ R
  obtain ⟨h, rfl⟩ : ∃ h, R = h * N := ⟨R / N, by field_simp⟩
  --> ⊢ ∃ i < N, |x| ≤ h * ↑N → |x - gp (h * ↑N) N i| ≤ h * ↑N / ↑N
  rw [abs_le] at hx
  --> hx : -(h * ↑N) ≤ x ∧ x ≤ h * ↑N
  have : ∀ n : ℕ, x + h * N ≤ 2 * h * (n + 1) → ∃ i < n + 1, |x - h * (2 * i + 1 - N)| ≤ h := fun n => by
    --> n : ℕ  ⊢ x + h * ↑N ≤ 2 * h * (↑n + 1) → ∃ i < n + 1, |x - h * (2 * ↑i + 1 - ↑N)| ≤ h
    induction n with
    --> ⊢ x + h * ↑N ≤ 2 * h * (↑0 + 1) → ∃ i < 0 + 1, |x - h * (2 * ↑i + 1 - ↑N)| ≤ h
    | zero => exact fun h => ⟨0, by simp, by rw [abs_le]; push_cast at *; /-> hx : -(h✝ * ↑N) ≤ x ∧ x ≤ h✝ * ↑N;  h : x + h✝ * ↑N ≤ 2 * h✝ * (0 + 1)  ⊢ -h✝ ≤ x - h✝ * (2 * 0 + 1 - ↑N) ∧ x - h✝ * (2 * 0 + 1 - ↑N) ≤ h✝ -/ constructor <;> linarith⟩
    | succ n ih =>
      --> ih : x + h * ↑N ≤ 2 * h * (↑n + 1) → ∃ i < n + 1, |x - h * (2 * ↑i + 1 - ↑N)| ≤ h
      --> ⊢ x + h * ↑N ≤ 2 * h * (↑(n + 1) + 1) → ∃ i < n + 1 + 1, |x - h * (2 * ↑i + 1 - ↑N)| ≤ h
      intro h1; rcases le_total (x + h * N) (2 * h * (n + 1)) with h2 | h2
      --> h1 : x + h * ↑N ≤ 2 * h * (↑(n + 1) + 1);  h2 : x + h * ↑N ≤ 2 * h * (↑n + 1)
      · obtain ⟨i, a, b⟩ := ih h2; /-> i : ℕ;  a : i < n + 1;  b : |x - h * (2 * ↑i + 1 - ↑N)| ≤ h -/ exact ⟨i, by omega, b⟩
      --> h1 : x + h * ↑N ≤ 2 * h * (↑(n + 1) + 1);  h2 : 2 * h * (↑n + 1) ≤ x + h * ↑N
      · exact ⟨n + 1, by simp, by rw [abs_le]; push_cast at *; /-> h1 : x + h * ↑N ≤ 2 * h * (↑n + 1 + 1)  ⊢ -h ≤ x - h * (2 * (↑n + 1) + 1 - ↑N) ∧ x - h * (2 * (↑n + 1) + 1 - ↑N) ≤ h -/ constructor <;> linarith⟩
  obtain ⟨i, a, b⟩ := this (N - 1) (by rw [Nat.cast_pred hN]; /-> ⊢ x + h * ↑N ≤ 2 * h * (↑N - 1 + 1) -/ linarith)
  --> i : ℕ;  a : i < N - 1 + 1;  b : |x - h * (2 * ↑i + 1 - ↑N)| ≤ h
  refine ⟨i, by omega, fun _ => ?_⟩
  rwa [gp, mul_right_comm, mul_div_cancel_right₀ _ (by positivity), mul_div_cancel_right₀ _ (by positivity)]

lemma jensen {ι : Type} (S : Finset ι) (p f : ι → ℝ) (hp : ∀ a ∈ S, 0 ≤ p a) (hZ : 0 < ∑ a ∈ S, p a) :
    (∑ a ∈ S, p a) * exp ((∑ a ∈ S, p a * f a) / ∑ a ∈ S, p a) ≤ ∑ a ∈ S, p a * exp (f a) := by
  set m := (∑ a ∈ S, p a * f a) / ∑ a ∈ S, p a with hm
  --> ⊢ (∑ a ∈ S, p a) * rexp m ≤ ∑ a ∈ S, p a * rexp (f a)
  calc _ = ∑ a ∈ S, p a * ((f a - m + 1) * exp m) := by
        simp only [← mul_assoc, ← sum_mul, mul_add, mul_sub, sum_add_distrib, sum_sub_distrib]; congr 1; rw [hm]; field_simp; /-> ⊢ ∑ a ∈ S, p a = (∑ x ∈ S, p x * f x) * (1 - 1) + ∑ a ∈ S, p a -/ ring
    _ ≤ _ := sum_le_sum fun a ha => by have := hp a ha; grw [add_one_le_exp, ← exp_add]; /-> a : ι;  ha : a ∈ S;  this : 0 ≤ p a  ⊢ p a * rexp (f a - m + m) ≤ p a * rexp (f a) -/ simp

lemma pressure {Ω : Type} [Fintype Ω] [DecidableEq Ω] [Nonempty Ω] (β : ℝ) {L : ℝ} (h : Ω → Ω → ℝ) {X : Ω → ℝ} (hs : ∀ x y, h x y = h y x) (hX : ∀ x, |X x| ≤ L) :
    ∃ W : ℝ → ℝ, (∀ θ z, PB (static β h X θ) (exp z) ↔ W θ ≤ z) ∧ (∀ x y, W x ≤ W y + |x - y| * L) ∧ ConvexOn ℝ Set.univ W := by
  have : ∀ θ, ∃ W, ∀ z, PB (static β h X θ) (exp z) ↔ W ≤ z := fun θ => by
    --> θ : ℝ  ⊢ ∃ W, ∀ (z : ℝ), PB (static β h X θ) (rexp z) ↔ W ≤ z
    obtain ⟨v, l, hv, hl⟩ := spectral (fun x y => -β * h x y + if x = y then θ * X x else 0) fun x y => by by_cases e : x = y <;> simp [e, eq_comm (a := y), hs x y]
    --> v : Ω → Ω → ℝ;  l : Ω → ℝ;  hv : ON v
    --> hl : ∀ (x y : Ω), (-β * h x y + if x = y then θ * X x else 0) = ∑ k, l k * v k x * v k y
    have e : ∀ u, static β h X θ u = bf (fun x y => -β * h x y + if x = y then θ * X x else 0) u u := fun u => by
      --> u : Ω → ℝ  ⊢ static β h X θ u = bf (fun x y => -β * h x y + if x = y then θ * X x else 0) u u
      rw [bf_add, static]; simp only [bf, mul_sum]; congr 1
      --> ⊢ ∑ x, ∑ i, -β * (u x * h x i * u i) = ∑ x, ∑ x_1, u x * (-β * h x x_1) * u x_1
      · exact sum_congr rfl fun _ _ => sum_congr rfl fun _ _ => by ring
      --> ⊢ ∑ i, θ * (X i * u i ^ 2) = ∑ x, ∑ x_1, (u x * if x = x_1 then θ * X x else 0) * u x_1
      · exact sum_congr rfl fun _ _ => by simp; /-> x✝¹ : Ω;  x✝ : x✝¹ ∈ univ  ⊢ θ * (X x✝¹ * u x✝¹ ^ 2) = u x✝¹ * (θ * X x✝¹) * u x✝¹ -/ ring
    refine ⟨log (∑ k, exp (l k)), fun z => ?_⟩
    --> z : ℝ  ⊢ PB (static β h X θ) (rexp z) ↔ log (∑ k, rexp (l k)) ≤ z
    rw [log_le_iff_le_exp (sum_pos (fun _ _ => exp_pos _) univ_nonempty)]; simp only [PB, e]
    --> ⊢ (∀ (v : Ω → Ω → ℝ), ON v → ∑ x, rexp (bf (fun x y => -β * h x y + if x = y then θ * X x else 0) (v x) (v x)) ≤ rexp z) ↔ ∑ i, rexp (l i) ≤ rexp z
    exact ⟨fun p => by simpa only [bf_eig hv hl] using p v hv, fun p u hu => (peierls hv hl convexOn_exp (fun _ => (exp_pos _).le) hu).trans p⟩
  choose W hW using this
  --> W : ℝ → ℝ;  hW : ∀ (θ z : ℝ), PB (static β h X θ) (rexp z) ↔ W θ ≤ z
  have P := fun θ => (hW θ _).2 le_rfl
  --> P : ∀ (θ : ℝ), PB (static β h X θ) (rexp (W θ))
  refine ⟨W, hW, fun x y => (hW _ _).1 (((P y).add _).mono (fun v hv => ?_) le_rfl), convex_univ, fun x _ y _ p q p0 q0 pq => (hW _ _).1 ?_⟩
  --> x y : ℝ;  v : Ω → ℝ;  hv : ∑ x, v x ^ 2 = 1  ⊢ static β h X x v ≤ static β h X y v + |x - y| * L
  · have : |∑ x, X x * v x ^ 2| ≤ L := by
      grw [abs_sum_le_sum_abs, sum_le_sum (g := fun x => L * v x ^ 2) fun x _ => by rw [abs_mul, abs_sq]; grw [hX]]; /-> ⊢ ∑ i, L * v i ^ 2 ≤ L -/ simp [← mul_sum, hv]
    have : (x - y) * ∑ x, X x * v x ^ 2 ≤ |x - y| * L := by grw [← this, ← abs_mul]; /-> ⊢ (x - y) * ∑ x, X x * v x ^ 2 ≤ |(x - y) * ∑ x, X x * v x ^ 2| -/ exact le_abs_self _
    unfold static; /-> ⊢ -β * bf h v v + x * ∑ x, X x * v x ^ 2 ≤ -β * bf h v v + y * ∑ x, X x * v x ^ 2 + |x - y| * L -/ linarith
  --> x : ℝ;  x✝¹ : x ∈ Set.univ;  y : ℝ;  x✝ : y ∈ Set.univ;  p q : ℝ;  p0 : 0 ≤ p;  q0 : 0 ≤ q
  --> pq : p + q = 1  ⊢ PB (static β h X (p • x + q • y)) (rexp (p • W x + q • W y))
  have : PB (fun v => static β h X (p * x + q * y) v - (p * W x + q * W y)) (exp 0) := fun v hv => by
    --> v : Ω → Ω → ℝ;  hv : ON v
    --> ⊢ ∑ k, rexp ((fun v => static β h X (p * x + q * y) v - (p * W x + q * W y)) (v k)) ≤ rexp 0
    have a := (P x).add (-W x) v hv; have b := (P y).add (-W y) v hv
    --> a : ∑ k, rexp ((fun v => static β h X x v + -W x) (v k)) ≤ rexp (W x + -W x)
    --> b : ∑ k, rexp ((fun v => static β h X y v + -W y) (v k)) ≤ rexp (W y + -W y)
    calc _ ≤ ∑ k, (p * exp (static β h X x (v k) + -W x) + q * exp (static β h X y (v k) + -W y)) :=
          sum_le_sum fun k _ => le_trans (le_of_eq (by congr 1; simp only [static, smul_eq_mul, eq_sub_of_add_eq pq]; ring)) (convexOn_exp.2 trivial trivial p0 q0 pq)
      _ ≤ _ := by rw [sum_add_distrib, ← mul_sum, ← mul_sum]; grw [a, b]; /-> ⊢ p * rexp (W x + -W x) + q * rexp (W y + -W y) ≤ rexp 0 -/ simp [pq]
  exact (this.add (p * W x + q * W y)).mono (by simp) (by simp)

lemma parabola {W : ℝ → ℝ} (hW : ConvexOn ℝ Set.univ W) {N : ℕ} (hN : 0 < N) {th dl : ℕ → ℝ} (hd : ∀ j < N, th j ≤ th (j + 1) ∧ (th (j + 1) - th j) ^ 2 / 4 ≤ dl j ∧ (th (j + 1) - th j) ^ 2 / 4 ≤ dl (j + 1))
    (k : ℝ) (hk : 0 ≤ k) (Q : ℝ → ℝ) (hQ : ∀ q x y, (1 - q) * Q x + q * Q y = Q ((1 - q) * x + q * y) + k * q * (1 - q) * (y - x) ^ 2)
    (h : ∀ j < N + 1, W (th j) + k * dl j ≤ Q (th j)) {θ : ℝ} (a : th 0 ≤ θ) (b : θ ≤ th N) : W θ ≤ Q θ := by
  obtain ⟨j, hj, a, b⟩ : ∃ j < N, th j ≤ θ ∧ θ ≤ th (j + 1) := by
    clear hd h
    induction N, hN using Nat.le_induction with
    --> b : θ ≤ th (Nat.succ 0)  ⊢ ∃ j < Nat.succ 0, th j ≤ θ ∧ θ ≤ th (j + 1)
    | base => exact ⟨0, one_pos, a, b⟩
    --> n : ℕ;  hmn✝ : Nat.succ 0 ≤ n;  ih : θ ≤ th n → ∃ j < n, th j ≤ θ ∧ θ ≤ th (j + 1)
    --> b : θ ≤ th (n + 1)  ⊢ ∃ j < n + 1, th j ≤ θ ∧ θ ≤ th (j + 1)
    | succ n _ ih => exact (le_total θ (th n)).elim (fun h => (ih h).imp fun j hj => ⟨by omega, hj.2⟩) fun h => ⟨n, by omega, h, b⟩
  obtain ⟨p, q, p0, q0, pq, rfl⟩ := (Convex.mem_Icc (a.trans b)).1 ⟨a, b⟩
  --> p q : ℝ;  p0 : 0 ≤ p;  q0 : 0 ≤ q;  pq : p + q = 1;  a✝ : th 0 ≤ p * th j + q * th (j + 1)
  --> b✝ : p * th j + q * th (j + 1) ≤ th N;  a : th j ≤ p * th j + q * th (j + 1)
  --> b : p * th j + q * th (j + 1) ≤ th (j + 1)
  --> ⊢ W (p * th j + q * th (j + 1)) ≤ Q (p * th j + q * th (j + 1))
  have e0 := h j (by omega); have e1 := h (j + 1) (by omega)
  --> e0 : W (th j) + k * dl j ≤ Q (th j);  e1 : W (th (j + 1)) + k * dl (j + 1) ≤ Q (th (j + 1))
  grw [← (hd j hj).2.1] at e0; grw [← (hd j hj).2.2] at e1
  --> e0 : W (th j) + k * ((th (j + 1) - th j) ^ 2 / 4) ≤ Q (th j)
  --> e1 : W (th (j + 1)) + k * ((th (j + 1) - th j) ^ 2 / 4) ≤ Q (th (j + 1))
  have c := hW.2 (x := th j) trivial (y := th (j + 1)) trivial p0 q0 pq
  --> c : W (p • th j + q • th (j + 1)) ≤ p • W (th j) + q • W (th (j + 1))
  have := add_le_add (mul_le_mul_of_nonneg_left e0 p0) (mul_le_mul_of_nonneg_left e1 q0)
  --> this : p * (W (th j) + k * ((th (j + 1) - th j) ^ 2 / 4)) + q * (W (th (j + 1)) + k * ((th (j + 1) - th j) ^ 2 / 4)) ≤ p * Q (th j) + q * Q (th (j + 1))
  obtain rfl := eq_sub_of_add_eq pq; simp only [smul_eq_mul] at c ⊢
  --> p0 : 0 ≤ 1 - q;  pq : 1 - q + q = 1;  a✝ : th 0 ≤ (1 - q) * th j + q * th (j + 1)
  --> b✝ : (1 - q) * th j + q * th (j + 1) ≤ th N;  a : th j ≤ (1 - q) * th j + q * th (j + 1)
  --> b : (1 - q) * th j + q * th (j + 1) ≤ th (j + 1)
  --> c : W ((1 - q) * th j + q * th (j + 1)) ≤ (1 - q) * W (th j) + q * W (th (j + 1))
  --> this : (1 - q) * … + … ≤ (1 - q) * Q (th j) + q * Q (th (j + 1))
  --> ⊢ W ((1 - q) * th j + q * th (j + 1)) ≤ Q ((1 - q) * th j + q * th (j + 1))
  linarith [mul_nonneg hk (sq_nonneg ((1 - 2 * q) * (th (j + 1) - th j))), hQ q (th j) (th (j + 1))]

lemma parabola2 {W : ℝ → ℝ} {L : ℝ} (hW : ConvexOn ℝ Set.univ W) (lip : ∀ x y, W x ≤ W y + |x - y| * L) {N : ℕ} (hN : 0 < N) {th dl : ℕ → ℝ}
    (hd : ∀ j < N, th j ≤ th (j + 1) ∧ (th (j + 1) - th j) ^ 2 / 4 ≤ dl j ∧ (th (j + 1) - th j) ^ 2 / 4 ≤ dl (j + 1)) (t0 : th 0 = -th N) (t1 : 0 ≤ th N)
    {z m a b : ℝ} (ha : 0 ≤ a) (hb : 0 ≤ b) (he : L + |m| + |2 * (a - b)| * th N ≤ 2 * (a + b) * th N)
    (h : ∀ j < N + 1, ∀ l < N + 1, (W (th j) - (z + m * th j + (a + b) * (th j ^ 2 - dl j))) + (W (th l) - (z + m * th l + (a + b) * (th l ^ 2 - dl l))) ≤ 2 * (a - b) * th j * th l)
    (x y : ℝ) : W x + W y ≤ 2 * z + m * (x + y) + a * (x + y) ^ 2 + b * (x - y) ^ 2 := by
  have c := fun x => abs_le.1 (clip_le t1 x); rw [← t0] at c
  --> c : ∀ (x : ℝ), th 0 ≤ clip (th N) x ∧ clip (th N) x ≤ th N
  have p := fun y r (h : ∀ j < N + 1, W (th j) + (a + b) * dl j ≤ r + m * (th j + y) + a * (th j + y) ^ 2 + b * (th j - y) ^ 2) x =>
    parabola hW hN hd (a + b) (by positivity) (fun x => r + m * (x + y) + a * (x + y) ^ 2 + b * (x - y) ^ 2) (by intros; ring) h (c x).1 (c x).2
  --> p : ∀ (y r : ℝ), (∀ j < N + 1, W (th j) + (a + b) * dl j ≤ r + m * (th j + y) + a * (th j + y) ^ 2 + b * (th j - y) ^ 2) → ∀ (x : ℝ), W (clip (th N) x) ≤ r + m * (clip (th N) x + y) + a * (clip (th N) x + y) ^ 2 + b * (clip (th N) x - y) ^ 2
  have p1 := p (clip (th N) y) (2 * z - W (clip (th N) y)) (fun j hj => by
    --> j : ℕ;  hj : j < N + 1
    --> ⊢ W (th j) + (a + b) * dl j ≤ 2 * z - W (clip (th N) y) + m * (th j + clip (th N) y) + a * (th j + clip (th N) y) ^ 2 + b * (th j - clip (th N) y) ^ 2
    linarith only [p (th j) (2 * z - W (th j) - (a + b) * dl j) (fun l hl => by linarith only [h j hj l hl]) y]) x
  --> p1 : W (clip (th N) x) ≤ 2 * z - W (clip (th N) y) + m * (clip (th N) x + clip (th N) y) + a * (clip (th N) x + clip (th N) y) ^ 2 + b * (clip (th N) x - clip (th N) y) ^ 2
  have e : ∀ x y, |x - clip (th N) x| * L ≤ (x - clip (th N) x) * (m + 2 * (a + b) * clip (th N) x + 2 * (a - b) * clip (th N) y) := fun x y => by
    --> p1 : W (clip (th N) x✝) ≤ 2 * z - W (clip (th N) y✝) + m * (clip (th N) x✝ + clip (th N) y✝) + a * (clip (th N) x✝ + clip (th N) y✝) ^ 2 + b * (clip (th N) x✝ - clip (th N) y✝) ^ 2
    --> ⊢ |x - clip (th N) x| * L ≤ (x - clip (th N) x) * (m + 2 * (a + b) * clip (th N) x + 2 * (a - b) * clip (th N) y)
    have : |m + 2 * (a - b) * clip (th N) y| ≤ |m| + |2 * (a - b)| * th N := by grw [abs_add_le, abs_mul, clip_le t1]
    generalize clip (th N) y = w at *; rw [abs_le] at this
    --> w : ℝ
    --> this : -(|m| + |2 * (a - b)| * th N) ≤ m + 2 * (a - b) * w ∧ m + 2 * (a - b) * w ≤ |m| + |2 * (a - b)| * th N
    --> ⊢ |x - clip (th N) x| * L ≤ (x - clip (th N) x) * (m + 2 * (a + b) * clip (th N) x + 2 * (a - b) * w)
    rcases le_total x (-th N) with h1 | h1
    --> h1 : x ≤ -th N
    · rw [show clip (th N) x = -th N from max_eq_right (min_le_of_left_le h1), abs_of_nonpos (by linarith)]; /-> ⊢ -(x - -th N) * L ≤ (x - -th N) * (m + 2 * (a + b) * -th N + 2 * (a - b) * w) -/ nlinarith only [this.2, he, h1]
    --> h1 : -th N ≤ x
    rcases le_total x (th N) with h2 | h2
    --> h2 : x ≤ th N
    · simp [clip, h1, h2]
    --> h2 : th N ≤ x
    · rw [show clip (th N) x = th N by simp [clip, h2, t1], abs_of_nonneg (by linarith)]; /-> ⊢ (x - th N) * L ≤ (x - th N) * (m + 2 * (a + b) * th N + 2 * (a - b) * w) -/ nlinarith only [this.1, he, h2]
  linarith only [p1, e x y, e y x, lip x (clip (th N) x), lip y (clip (th N) y), mul_nonneg ha (sq_nonneg (x - clip (th N) x + (y - clip (th N) y))), mul_nonneg hb (sq_nonneg (x - clip (th N) x - (y - clip (th N) y)))]

/-- What the numerics establish about one site in a static field. -/
def SiteUp (β m0 m1 w c L Hm : ℝ) (q : ℕ) (p s : ℕ → ℝ) (κ : ℕ → ℕ → ℝ) : Prop := ∃ (A : ℝ) (K N NH : ℕ) (th dl W Z μ z m : ℕ → ℝ) (k ms : ℕ → ℕ → ℝ), 0 < A ∧ A ≤ 1 ∧ 0 < N ∧ 0 < NH ∧
  (∀ j < N + 1, Levels β A K (Vs w c L (th j / β)) (exp (W j))) ∧
  (∀ i, Z i = ∑ a ∈ range q, p a * exp (gp Hm NH i * s a) ∧ μ i = ∑ a ∈ range q, p a * exp (gp Hm NH i * s a) / Z i * s a ∧
    (∀ r, k i r = 1 / (4 * ms i r)) ∧ m i = μ i - 4 * k i 0 * gp Hm NH i ∧
    z i = log (Z i) - μ i * gp Hm NH i + 2 * k i 0 * (gp Hm NH i ^ 2 - (Hm / NH) ^ 2)) ∧
  th 0 = -th N ∧ 0 ≤ th N ∧ (∀ j < N, th j ≤ th (j + 1) ∧ (th (j + 1) - th j) ^ 2 / 4 ≤ dl j ∧ (th (j + 1) - th j) ^ 2 / 4 ≤ dl (j + 1)) ∧
  ∀ i < NH, Heavier (range q) β m0 m1 (fun a => p a * exp (gp Hm NH i * s a) / Z i) κ (ms i) ∧ 0 < Z i ∧ 0 ≤ k i 0 ∧ 0 ≤ k i 1 ∧ L + |m i| + |2 * (k i 0 - k i 1)| * th N ≤ 2 * (k i 0 + k i 1) * th N ∧ ∀ j < N + 1, ∀ l < j + 1,
    (W j - (z i + m i * th j + (k i 0 + k i 1) * (th j ^ 2 - dl j))) + (W l - (z i + m i * th l + (k i 0 + k i 1) * (th l ^ 2 - dl l))) ≤ 2 * (k i 0 - k i 1) * th j * th l

variable {G : Type} [Fintype G] [DecidableEq G] [AddCommGroup G] {d : ℕ}
def pot (e : Fin d → G) (w J : ℝ) (x : G → ℝ) : ℝ := ∑ i, (x i ^ 4 - w * x i ^ 2 + ∑ k, J / 2 * (x (i + e k) - x i) ^ 2)
def en (U : (G → ℝ) → ℝ) (ψ : (G → ℝ) → ℝ) : ℝ := ∫ x, (∑ i, fderiv ℝ ψ x (Pi.single i 1) ^ 2 / 2 + U x * ψ x ^ 2)
/-- The quantum partition function is at most `Z`. -/
def QB (β : ℝ) (U : (G → ℝ) → ℝ) (Z : ℝ) : Prop := ∀ (m : ℕ) (ψ : Fin m → (G → ℝ) → ℝ),
  ((∀ k, ContDiff ℝ (⊤ : ℕ∞) (ψ k) ∧ HasCompactSupport (ψ k)) ∧ ∀ k l, ∫ x, ψ k x * ψ l x = if k = l then 1 else 0) → ∑ k, exp (-β * en U (ψ k)) ≤ Z

lemma spring_eq {Ω : Type} (e : Fin d → G) (J : ℝ) (X : Ω → ℝ) (x : G → Ω) :
    ∑ i, ∑ k, J / 2 * (X (x (i + e k)) - X (x i)) ^ 2 = ∑ i, d * J * X (x i) ^ 2 - J * cpl e X x := by
  have : ∀ k, ∑ i, J / 2 * (X (x (i + e k)) - X (x i)) ^ 2 = J * ∑ i, X (x i) ^ 2 - J * ∑ i, X (x i) * X (x (i + e k)) := fun k => by
    --> k : Fin d
    --> ⊢ ∑ i, J / 2 * (X (x (i + e k)) - X (x i)) ^ 2 = J * ∑ i, X (x i) ^ 2 - J * ∑ i, X (x i) * X (x (i + e k))
    simp only [sub_sq, mul_assoc, ← mul_sum, sum_add_distrib, sum_sub_distrib, sum_shift (e k) fun i => X (x i) ^ 2, mul_comm (X (x (_ + e k)))]; /-> ⊢ J / 2 * (∑ i, X (x i) ^ 2 - 2 * ∑ i, X (x i) * X (x (i + e k)) + ∑ x_1, X (x x_1) ^ 2) = … -/ ring
  rw [cpl, sum_comm, sum_comm (s := (univ : Finset G))]; simp only [this]; simp [← mul_sum]; /-> ⊢ ↑d * (J * ∑ i, X (x i) ^ 2) = ↑d * J * ∑ i, X (x i) ^ 2 -/ ring

lemma quantum_up (e : Fin d → G) (he : Walks e) (β w J J' m0 m1 ρ L δ : ℝ) (n0 q : ℕ) (p s : ℕ → ℝ) (κ : ℕ → ℕ → ℝ) (h0 : 0 < n0) (hβ : 0 < β) (hJ : 0 ≤ J) (hJ' : J ≤ J')
    (hm0 : 0 < m0) (hρ0 : 0 < ρ) (hρ : ρ < 1) (hδ : 0 < δ) (hL : 0 ≤ L) (hr : β * J * gbar β m0 0 * (2 * d) ≤ ρ) (hp : ∀ a < q, 0 < p a ∧ |s a| ≤ L)
    (hκ : ∀ a < q, ∀ r < 3, m0 ≤ κ a r) (hS : SiteUp β m0 m1 w (d * J) L (β * J * (2 * d * L)) q p s κ) :
    QB β (pot e w J') (exp (3 * δ) ^ Fintype.card G * Zk e (β * J) (fun a : Fin q => p a * exp (gaussTotal d n0 β m0 ρ (β * J) (κ a))) (fun a => s a) fun a b => pairK β (β * J) (κ a 2) (κ b 2)) := by
  rintro m ψ ⟨h1, h2⟩
  --> m : ℕ;  ψ : Fin m → (G → ℝ) → ℝ;  h1 : ∀ (k : Fin m), ContDiff ℝ (↑⊤) (ψ k) ∧ HasCompactSupport (ψ k)
  --> h2 : ∀ (k l : Fin m), ∫ (x : G → ℝ), ψ k x * ψ l x = if k = l then 1 else 0
  --> ⊢ ∑ k, rexp (-β * en (pot e w J') (ψ k)) ≤ rexp (3 * δ) ^ Fintype.card G * …
  obtain ⟨A, K, N, NH, th, dl, W, Z, μ, z, sl, kk, ms, A0, A1, hN, hNH, hW, defs, t0, t1, hd, hP⟩ := hS
  --> A : ℝ;  K N NH : ℕ;  th dl W Z μ z sl : ℕ → ℝ;  kk ms : ℕ → ℕ → ℝ;  A0 : 0 < A;  A1 : A ≤ 1
  --> hN : 0 < N;  hNH : 0 < NH;  hW : ∀ j < N + 1, Levels β A K (Vs w (↑d * J) L (th j / β)) (rexp (W j))
  --> defs : ∀ (i : ℕ), Z i = ∑ a ∈ range q, p a * rexp (gp (β * J * (2 * ↑d * L)) NH i * s a) ∧ μ i = ∑ a ∈ range q, p a * rexp (gp (β * J * (2 * ↑d * L)) NH i * s a) / Z i * s a ∧ (∀ (r : ℕ), kk i r = 1 / (4 * ms i r)) ∧ sl i = μ i - 4 * kk i 0 * gp (β * J * (2 * ↑d * L)) NH i ∧ z i = log (Z i) - μ i * gp (β * J * (2 * ↑d * L)) NH i + 2 * kk i 0 * (gp (β * J * (2 * ↑d * L)) NH i ^ 2 - (β * J * (2 * ↑d * L) / ↑NH) ^ 2)
  --> t0 : th 0 = -th N;  t1 : 0 ≤ th N
  --> hd : ∀ j < N, th j ≤ th (j + 1) ∧ (th (j + 1) - th j) ^ 2 / 4 ≤ dl j ∧ (th (j + 1) - th j) ^ 2 / 4 ≤ dl (j + 1)
  obtain ⟨B, hB⟩ := lattice_up e he β J m0 m1 ρ L δ n0 h0 hβ hJ hm0 hρ0 hρ hδ hr (fun a : Fin q => p a) (fun a => s a) (fun a => κ a) (fun a => ⟨(hp a a.2).1.le, (hp a a.2).2⟩)
    fun a => hκ a a.2
  --> B : ℝ
  have ta : Tendsto (fun n : ℕ => A / (n + 1 : ℕ)) atTop (𝓝 0) := (tendsto_const_div_atTop_nhds_zero_nat A).comp (tendsto_add_atTop_nat 1)
  refine le_trans (sum_le_sum fun k _ => ?_) (grid_limit e (fun n => A / (n + 1 : ℕ)) (fun n => (K + 1 + 2 * (n + 1)) * (n + 1))
    (fun n => ⟨by positivity, div_le_one_of_le₀ (A1.trans (by simp)) (by positivity)⟩) ta
    (tendsto_atTop_mono (fun n => by push_cast; field_simp; linarith [K.cast_nonneg (α := ℝ)]) (tendsto_natCast_atTop_atTop.const_mul_atTop A0))
    (Vs w (d * J) L 0) (clip L) (by unfold Vs; fun_prop) (by fun_prop) β J _ ?_ ψ h1 h2)
  --> k : Fin m;  x✝ : k ∈ univ
  --> ⊢ rexp (-β * en (pot e w J') (ψ k)) ≤ rexp (-β * ∫ (x : G → ℝ), ∑ i, (fderiv ℝ (ψ k) x) (Pi.single i 1) ^ 2 / 2 + (∑ i, Vs w (↑d * J) L 0 (x i) - J * cpl e (clip L) x) * ψ k x ^ 2)
  · have c := (h1 k).1.continuous_fderiv (by simp); have c' := (h1 k).1.continuous
    --> c : Continuous (fderiv ℝ (ψ k));  c' : Continuous (ψ k)
    have I : ∀ U : (G → ℝ) → ℝ, Continuous U → Integrable fun x => ∑ i, fderiv ℝ (ψ k) x (Pi.single i 1) ^ 2 / 2 + U x * ψ k x ^ 2 := fun U hU =>
      Continuous.integrable_of_hasCompactSupport (by fun_prop) (.intro (h1 k).2 fun x hx => by
        --> U : (G → ℝ) → ℝ;  hU : Continuous U;  x : G → ℝ;  hx : x ∉ tsupport (ψ k)
        --> ⊢ ∑ i, (fderiv ℝ (ψ k) x) (Pi.single i 1) ^ 2 / 2 + U x * ψ k x ^ 2 = 0
        simp [fderiv_of_notMem_tsupport _ hx, image_eq_zero_of_notMem_tsupport hx])
    refine exp_le_exp.2 (mul_le_mul_of_nonpos_left (integral_mono (I _ (by unfold Vs cpl; fun_prop)) (I _ (by unfold pot; fun_prop)) fun x => ?_) (by linarith))
    --> x : G → ℝ  ⊢ … ≤ ∑ i, (fderiv ℝ (ψ k) x) (Pi.single i 1) ^ 2 / 2 + pot e w J' x * ψ k x ^ 2
    dsimp only; gcongr
    --> ⊢ ∑ i, Vs w (↑d * J) L 0 (x i) - J * cpl e (clip L) x ≤ pot e w J' x
    have a := spring_eq e J (clip L) x
    --> a : ∑ i, ∑ k, J / 2 * (clip L (x (i + e k)) - clip L (x i)) ^ 2 = ∑ i, ↑d * J * clip L (x i) ^ 2 - J * cpl e (clip L) x
    have b : ∑ i, ∑ k, J / 2 * (clip L (x (i + e k)) - clip L (x i)) ^ 2 ≤ ∑ i, ∑ k, J' / 2 * (x (i + e k) - x i) ^ 2 :=
      sum_le_sum fun i _ => sum_le_sum fun k _ => mul_le_mul (by linarith) (sq_le_sq.2 (clip_lip _ _ _)) (sq_nonneg _) (by linarith)
    simp only [pot, Vs, zero_mul, sub_zero, sum_add_distrib]; /-> ⊢ ∑ x_1, (x x_1 ^ 4 - w * x x_1 ^ 2) + ∑ x_1, ↑d * J * clip L (x x_1) ^ 2 - J * cpl e (clip L) x ≤ ∑ x_1, (x x_1 ^ 4 - w * x x_1 ^ 2) + ∑ x_1, ∑ k, J' / 2 * (x (x_1 + e k) - x x_1) ^ 2 -/ linarith
  --> ⊢ ∀ᶠ (n : ℕ) in atTop, ∀ (u : Fin m → (G → Fin ((K + 1 + 2 * (n + 1)) * (n + 1))) → ℝ), ON u → ∑ k, rexp (-β * ham e (hgrid (A / ↑(n + 1)) ((K + 1 + 2 * (n + 1)) * (n + 1)) (Vs w (↑d * J) L 0)) J (fun j => clip L (pos (A / ↑(n + 1)) ((K + 1 + 2 * (n + 1)) * (n + 1)) ↑j)) (u k)) ≤ …
  filter_upwards [(ta.const_mul B).eventually_le_const (u := 1) (by simp),
    (((ta.pow 2).const_mul (B ^ 4)).div_const 4).eventually_le_const (u := δ / β) (by simp [*])] with n n1 n2
  --> n : ℕ;  n1 : B * (A / ↑(n + 1)) ≤ 1;  n2 : B ^ 4 * (A / ↑(n + 1)) ^ 2 / 4 ≤ δ / β
  obtain ⟨P, P1, P2, P3⟩ := pressure β (hgrid (A / (n + 1 : ℕ)) ((K + 1 + 2 * (n + 1)) * (n + 1)) (Vs w (d * J) L 0)) (hgrid_symm _ _ _)
    fun j => clip_le hL (pos (A / (n + 1 : ℕ)) ((K + 1 + 2 * (n + 1)) * (n + 1)) j)
  --> P : ℝ → ℝ
  --> P1 : ∀ (θ z : ℝ), PB (static β (hgrid (A / ↑(n + 1)) ((K + 1 + 2 * (n + 1)) * (n + 1)) (Vs w (↑d * J) L 0)) (fun j => clip L (pos (A / ↑(n + 1)) ((K + 1 + 2 * (n + 1)) * (n + 1)) ↑j)) θ) (rexp z) ↔ P θ ≤ z
  --> P2 : ∀ (x y : ℝ), P x ≤ P y + |x - y| * L;  P3 : ConvexOn ℝ Set.univ P
  refine hB _ _ _ P (hgrid_symm _ _ _) (hgrid_neg _ _ _) (fun _ => clip_le hL _) (fun θ => (P1 θ _).2 le_rfl) (fun b hb v hv => ?_) (fun H hH => ?_) m
  --> b : ℝ;  hb : |b| ≤ B;  v : Fin ((K + 1 + 2 * (n + 1)) * (n + 1)) → ℝ;  hv : ∑ x, v x ^ 2 = 1
  --> ⊢ bf … v v - b ^ 2 / 2 - δ / β ≤ bf (fun x y => hgrid (A / ↑(n + 1)) ((K + 1 + 2 * (n + 1)) * (n + 1)) (Vs w (↑d * J) L 0) x y * rexp (b * (clip L (pos (A / ↑(n + 1)) ((K + 1 + 2 * (n + 1)) * (n + 1)) ↑x) - clip L (pos (A / ↑(n + 1)) ((K + 1 + 2 * (n + 1)) * (n + 1)) ↑y)))) v v
  · refine le_trans ?_ (hgrid_gauge _ _ _ _ (by positivity) (clip_lip L) b (by grw [hb]; exact n1) v hv)
    --> ⊢ … ≤ bf (hgrid (A / ↑(n + 1)) ((K + 1 + 2 * (n + 1)) * (n + 1)) (Vs w (↑d * J) L 0)) v v - (b ^ 2 / 2 + b ^ 4 * (A / ↑(n + 1)) ^ 2 / 4)
    rw [← Even.pow_abs (n := 4) (by decide)]; grw [hb]; /-> ⊢ … ≤ … - (b ^ 2 / 2 + B ^ 4 * (A / ↑(n + 1)) ^ 2 / 4) -/ linarith
  --> H : ℝ;  hH : |H| ≤ β * J * (2 * ↑d * L)
  --> ⊢ ∃ z μ q_1 k, Heavier univ β m0 m1 q_1 (fun a => κ ↑a) k ∧ (∀ (a : Fin q), 0 ≤ q_1 a) ∧ ∑ a, q_1 a = 1 ∧ (∀ (f : Fin q → ℝ), rexp (z + ∑ a, q_1 a * f a) ≤ ∑ a, p ↑a * rexp (H * s ↑a + f a)) ∧ ∀ (u v : ℝ), P (H + u) + P (H + v) ≤ 2 * z + μ * (u + v) + pairQ k u v
  obtain ⟨i, hi, hx⟩ := gp_cover (β * J * (2 * d * L)) hNH H
  --> i : ℕ;  hi : i < NH
  --> hx : |H| ≤ β * J * (2 * ↑d * L) → |H - gp (β * J * (2 * ↑d * L)) NH i| ≤ β * J * (2 * ↑d * L) / ↑NH
  obtain ⟨hv, z0, k0, k1, p2, p1⟩ := hP i hi
  --> hv : Heavier (range q) β m0 m1 (fun a => p a * rexp (gp (β * J * (2 * ↑d * L)) NH i * s a) / Z i) κ (ms i)
  --> z0 : 0 < Z i;  k0 : 0 ≤ kk i 0;  k1 : 0 ≤ kk i 1
  --> p2 : L + |sl i| + |2 * (kk i 0 - kk i 1)| * th N ≤ 2 * (kk i 0 + kk i 1) * th N
  --> p1 : ∀ j < N + 1, ∀ l < j + 1, W j - (z i + sl i * th j + (kk i 0 + kk i 1) * (th j ^ 2 - dl j)) + (W l - (z i + sl i * th l + (kk i 0 + kk i 1) * (th l ^ 2 - dl l))) ≤ 2 * (kk i 0 - kk i 1) * th j * th l
  obtain ⟨hZ, hμ, hk, hs, hz⟩ := defs i
  --> hZ : Z i = ∑ a ∈ range q, p a * rexp (gp (β * J * (2 * ↑d * L)) NH i * s a)
  --> hμ : μ i = ∑ a ∈ range q, p a * rexp (gp (β * J * (2 * ↑d * L)) NH i * s a) / Z i * s a
  --> hk : ∀ (r : ℕ), kk i r = 1 / (4 * ms i r)
  --> hs : sl i = μ i - 4 * kk i 0 * gp (β * J * (2 * ↑d * L)) NH i
  --> hz : z i = log (Z i) - μ i * gp (β * J * (2 * ↑d * L)) NH i + 2 * kk i 0 * (gp (β * J * (2 * ↑d * L)) NH i ^ 2 - (β * J * (2 * ↑d * L) / ↑NH) ^ 2)
  have hx := hx hH; simp only [sum_range] at hZ hμ hk
  --> hx : |H - gp (β * J * (2 * ↑d * L)) NH i| ≤ β * J * (2 * ↑d * L) / ↑NH
  --> hZ : Z i = ∑ i_1, p ↑i_1 * rexp (gp (β * J * (2 * ↑d * L)) NH i * s ↑i_1)
  --> hμ : μ i = ∑ i_1, p ↑i_1 * rexp (gp (β * J * (2 * ↑d * L)) NH i * s ↑i_1) / Z i * s ↑i_1
  generalize gp (β * J * (2 * d * L)) NH i = Hc at *; generalize β * J * (2 * d * L) / NH = r at *
  --> Hc : ℝ;  hv : Heavier (range q) β m0 m1 (fun a => p a * rexp (Hc * s a) / Z i) κ (ms i)
  --> hs : sl i = μ i - 4 * kk i 0 * Hc;  hZ : Z i = ∑ i, p ↑i * rexp (Hc * s ↑i)
  --> hμ : μ i = ∑ i_1, p ↑i_1 * rexp (Hc * s ↑i_1) / Z i * s ↑i_1;  r : ℝ
  --> defs : ∀ (i : ℕ), … ∧ … ∧ … ∧ … ∧ z i = … + 2 * kk i 0 * (gp (β * J * (2 * ↑d * L)) NH i ^ 2 - r ^ 2)
  --> hx✝ : |H| ≤ β * J * (2 * ↑d * L) → |H - Hc| ≤ r
  --> hz : z i = log (Z i) - μ i * Hc + 2 * kk i 0 * (Hc ^ 2 - r ^ 2);  hx : |H - Hc| ≤ r
  have q0 : ∀ a : Fin q, 0 ≤ p a * exp (Hc * s a) / Z i := fun a => by have := (hp a a.2).1; /-> a : Fin q;  this : 0 < p ↑a  ⊢ 0 ≤ p ↑a * rexp (Hc * s ↑a) / Z i -/ positivity
  have q1 : ∑ a : Fin q, p a * exp (Hc * s a) / Z i = 1 := by rw [← sum_div, ← hZ, div_self z0.ne']
  refine ⟨z i + sl i * H + 2 * kk i 0 * H ^ 2, sl i + 4 * kk i 0 * H, _, ms i, by simpa only [Heavier, sum_range] using hv, q0, q1, fun f => ?_, fun u v => ?_⟩
  --> f : Fin q → ℝ
  --> ⊢ rexp (z i + sl i * H + 2 * kk i 0 * H ^ 2 + ∑ a, p ↑a * rexp (Hc * s ↑a) / Z i * f a) ≤ ∑ a, p ↑a * rexp (H * s ↑a + f a)
  · refine le_trans (exp_le_exp.2 ?_) ((convexOn_exp.map_sum_le (p := fun a : Fin q => log (Z i) + s a * (H - Hc) + f a) (fun a _ => q0 a) q1 (by simp)).trans (sum_le_sum fun a _ => le_of_eq ?_))
    --> ⊢ z i + sl i * H + 2 * kk i 0 * H ^ 2 + … ≤ ∑ i_1, (p ↑i_1 * rexp (Hc * s ↑i_1) / Z i) • (log (Z i) + s ↑i_1 * (H - Hc) + f i_1)
    · simp only [smul_eq_mul, mul_add, sum_add_distrib, ← mul_assoc, ← sum_mul, q1, ← hμ, hs, hz]
      --> ⊢ log (Z i) - μ i * Hc + 2 * kk i 0 * (Hc ^ 2 - r ^ 2) + (μ i - 4 * kk i 0 * Hc) * H + 2 * kk i 0 * H ^ 2 + … ≤ 1 * log (Z i) + μ i * (H - Hc) + ∑ a, p ↑a * rexp (Hc * s ↑a) / Z i * f a
      linarith only [mul_le_mul_of_nonneg_left (sq_le_sq' (abs_le.1 hx).1 (abs_le.1 hx).2) k0]
    --> a : Fin q;  x✝ : a ∈ univ
    --> ⊢ (p ↑a * rexp (Hc * s ↑a) / Z i) • rexp (log (Z i) + s ↑a * (H - Hc) + f a) = p ↑a * rexp (H * s ↑a + f a)
    · rw [show H * s a = Hc * s a + s a * (H - Hc) by ring]; simp only [smul_eq_mul, exp_add, exp_log z0]; /-> ⊢ p ↑a * rexp (Hc * s ↑a) / Z i * (Z i * rexp (s ↑a * (H - Hc)) * rexp (f a)) = p ↑a * (rexp (Hc * s ↑a) * rexp (s ↑a * (H - Hc)) * rexp (f a)) -/ field_simp
  --> u v : ℝ
  --> ⊢ P (H + u) + P (H + v) ≤ 2 * (z i + sl i * H + 2 * kk i 0 * H ^ 2) + (sl i + 4 * kk i 0 * H) * (u + v) + pairQ (ms i) u v
  have w1 : ∀ j < N + 1, P (th j) ≤ W j := fun j hj => (P1 _ _).1 (((hW j hj).pb hβ A0 A1 n.succ_pos).mono (fun v _ => le_of_eq (by
    --> j : ℕ;  hj : j < N + 1;  v : Fin ((K + 1 + 2 * n.succ) * n.succ) → ℝ;  x✝ : ∑ x, v x ^ 2 = 1
    --> ⊢ static β (hgrid (A / ↑(n + 1)) ((K + 1 + 2 * (n + 1)) * (n + 1)) (Vs w (↑d * J) L 0)) (fun j => clip L (pos (A / ↑(n + 1)) ((K + 1 + 2 * (n + 1)) * (n + 1)) ↑j)) (th j) v = -β * bf (hgrid (A / ↑n.succ) ((K + 1 + 2 * n.succ) * n.succ) (Vs w (↑d * J) L (th j / β))) v v
    rw [static, bf_hgrid, bf_hgrid, sum_range, sum_range, mul_sum, mul_sum, mul_sum, ← sum_add_distrib]
    refine sum_congr rfl fun x _ => ?_
    --> x : Fin ((K + 1 + 2 * (n + 1)) * (n + 1));  x✝ : x ∈ univ  ⊢ (long)
    simp only [ex_val, Vs]; field_simp; ring)) le_rfl)
  refine (parabola2 (z := z i) P3 P2 hN hd t0 t1 k0 k1 p2 (fun j hj l hl => ?_) _ _).trans (le_of_eq ?_)
  --> j : ℕ;  hj : j < N + 1;  l : ℕ;  hl : l < N + 1
  --> ⊢ P (th j) - (z i + sl i * th j + (kk i 0 + kk i 1) * (th j ^ 2 - dl j)) + (P (th l) - (z i + sl i * th l + (kk i 0 + kk i 1) * (th l ^ 2 - dl l))) ≤ 2 * (kk i 0 - kk i 1) * th j * th l
  · rcases le_total l j with h | h
    --> h : l ≤ j
    · linarith only [p1 j hj l (by omega), w1 j hj, w1 l hl]
    --> h : j ≤ l
    · linarith only [p1 l hl j (by omega), w1 j hj, w1 l hl]
  --> ⊢ 2 * z i + sl i * (H + u + (H + v)) + kk i 0 * (H + u + (H + v)) ^ 2 + kk i 1 * (H + u - (H + v)) ^ 2 = …
  rw [pairQ, div_eq_mul_one_div (_ ^ 2), div_eq_mul_one_div (_ ^ 2), ← hk, ← hk]; /-> ⊢ … = … + ((u + v) ^ 2 * kk i 0 + (u - v) ^ 2 * kk i 1) -/ ring
end

/-! ## The classical scalar lattice: a sequential (martingale) bound in both directions -/
section
variable {G Ω : Type} [Fintype G] [DecidableEq G] [Fintype Ω] [DecidableEq Ω] [Nonempty Ω] {d : ℕ}

lemma causal_sum (tm : G → ℤ) (q : G → (G → Ω) → Ω → ℝ) (h1 : ∀ i ω, ∑ a, q i ω a = 1)
    (h2 : ∀ i ω ω', (∀ j, tm j < tm i → ω j = ω' j) → q i ω = q i ω') : ∑ ω : G → Ω, ∏ i, q i ω (ω i) = 1 := by
  have : ∀ S : Finset G, (Fintype.card Ω : ℝ) ^ #S * ∑ ω : G → Ω, ∏ i ∈ S, q i ω (ω i) = Fintype.card Ω ^ Fintype.card G := fun S => by
    --> S : Finset G
    --> ⊢ ↑(Fintype.card Ω) ^ #S * ∑ ω, ∏ i ∈ S, q i ω (ω i) = ↑(Fintype.card Ω) ^ Fintype.card G
    induction S using Finset.induction_on_max_value tm with
    --> ⊢ ↑(Fintype.card Ω) ^ #∅ * ∑ ω, ∏ i ∈ ∅, q i ω (ω i) = ↑(Fintype.card Ω) ^ Fintype.card G
    | empty => simp
    | insert i S hi hm ih =>
      --> i : G;  hi : i ∉ S;  hm : ∀ x ∈ S, tm x ≤ tm i
      --> ih : ↑(Fintype.card Ω) ^ #S * ∑ ω, ∏ i ∈ S, q i ω (ω i) = ↑(Fintype.card Ω) ^ Fintype.card G
      --> ⊢ ↑(Fintype.card Ω) ^ #(insert i S) * ∑ ω, ∏ i ∈ insert i S, q i ω (ω i) = ↑(Fintype.card Ω) ^ Fintype.card G
      rw [card_insert_of_notMem hi, pow_succ, mul_assoc, ← fiber i, ← ih]; congr 1; refine sum_congr rfl fun ω _ => ?_
      --> ω : G → Ω;  x✝ : ω ∈ univ
      --> ⊢ ∑ z, ∏ i_1 ∈ insert i S, q i_1 (Function.update ω i z) (Function.update ω i z i_1) = ∏ i ∈ S, q i ω (ω i)
      have : ∀ j a, tm j ≤ tm i → q j (Function.update ω i a) = q j ω := fun j a h =>
        h2 _ _ _ fun l hl => Function.update_of_ne (by rintro rfl; omega) _ _
      rw [← one_mul (∏ i ∈ S, q i ω (ω i)), ← h1 i ω, sum_mul]; refine sum_congr rfl fun a _ => ?_
      --> a : Ω;  x✝ : a ∈ univ
      --> ⊢ ∏ i_1 ∈ insert i S, q i_1 (Function.update ω i a) (Function.update ω i a i_1) = q i ω a * ∏ i ∈ S, q i ω (ω i)
      rw [prod_insert hi, this i a le_rfl, Function.update_self]; congr 1
      --> ⊢ ∏ x ∈ S, q x (Function.update ω i a) (Function.update ω i a x) = ∏ i ∈ S, q i ω (ω i)
      exact prod_congr rfl fun j hj => by rw [this j a (hm j hj), Function.update_of_ne (by rintro rfl; /-> j : G;  hj : j ∈ S;  hi : j ∉ S;  hm : ∀ x ∈ S, tm x ≤ tm j;  this : ∀ (j_1 : G) (a : Ω), tm j_1 ≤ tm j → q j_1 (Function.update ω j a) = q j_1 ω  ⊢ False -/ exact hi hj)]
  simpa using this univ

lemma causal_bound (tm : G → ℤ) (bad : Finset G) (F : G → (G → Ω) → Ω → ℝ) (H : (G → Ω) → ℝ) (sg Cb c : ℝ) (hs : sg = 1 ∨ sg = -1)
    (h1 : ∀ i ω, sg * log (∑ a, exp (F i ω a)) ≤ 0) (h2 : ∀ i ∉ bad, ∀ ω ω', (∀ j, tm j < tm i → ω j = ω' j) → F i ω = F i ω')
    (h3 : ∀ i ω a, sg * (F i ω a + log (Fintype.card Ω)) ≤ Cb) (h4 : ∀ ω, sg * (H ω - ∑ i, F i ω (ω i)) ≤ c) :
    sg * log (∑ ω, exp (H ω)) ≤ c + #bad * Cb := by
  let l := fun i ω a => if i ∈ bad then -log (Fintype.card Ω) else F i ω a - log (∑ a, exp (F i ω a))
  have a := causal_sum tm (fun i ω a => exp (l i ω a)) (fun i ω => by
    --> i : G;  ω : G → Ω  ⊢ ∑ a, rexp (l i ω a) = 1
    simp only [l]; split_ifs
    --> h✝ : i ∈ bad  ⊢ ∑ x, rexp (-log ↑(Fintype.card Ω)) = 1
    · rw [exp_neg, exp_log (by simpa using Fintype.card_pos)]; /-> ⊢ ∑ x, (↑(Fintype.card Ω))⁻¹ = 1 -/ simp
    --> h✝ : i ∉ bad  ⊢ ∑ x, rexp (F i ω x - log (∑ a, rexp (F i ω a))) = 1
    · have : 0 < ∑ a, exp (F i ω a) := by positivity
      simp [exp_sub, exp_log this, ← sum_div, this.ne']) fun i ω ω' h => by
    --> i : G;  ω ω' : G → Ω;  h : ∀ (j : G), tm j < tm i → ω j = ω' j
    --> ⊢ (fun a => rexp (l i ω a)) = fun a => rexp (l i ω' a)
    simp only [l]; split_ifs with hi; rfl; /-> hi : i ∉ bad  ⊢ (fun a => rexp (F i ω a - log (∑ a, rexp (F i ω a)))) = fun a => rexp (F i ω' a - log (∑ a, rexp (F i ω' a))) -/ rw [h2 i hi ω ω' h]
  --> a : ∑ ω, ∏ i, rexp (l i ω (ω i)) = 1
  have b : ∀ ω, sg * (H ω - ∑ i, l i ω (ω i)) ≤ c + #bad * Cb := fun ω => by
    --> ω : G → Ω  ⊢ sg * (H ω - ∑ i, l i ω (ω i)) ≤ c + ↑(#bad) * Cb
    have : ∑ i, sg * (F i ω (ω i) - l i ω (ω i)) ≤ ∑ i, if i ∈ bad then Cb else 0 := sum_le_sum fun i _ => by
      --> i : G;  x✝ : i ∈ univ  ⊢ sg * (F i ω (ω i) - l i ω (ω i)) ≤ if i ∈ bad then Cb else 0
      simp only [l]; split_ifs
      --> h✝ : i ∈ bad  ⊢ sg * (F i ω (ω i) - -log ↑(Fintype.card Ω)) ≤ Cb
      · simpa using h3 i ω (ω i)
      --> h✝ : i ∉ bad  ⊢ sg * (F i ω (ω i) - (F i ω (ω i) - log (∑ a, rexp (F i ω a)))) ≤ 0
      · simpa using h1 i ω
    simp [← mul_sum] at this; /-> this : sg * (∑ x, F x ω (ω x) - ∑ x, l x ω (ω x)) ≤ ↑(#bad) * Cb -/ linarith [h4 ω]
  have e : ∀ x, exp x = ∑ ω : G → Ω, exp (∑ i, l i ω (ω i) + x) := by simp [exp_add, exp_sum, ← sum_mul, a]
  rcases hs with rfl | rfl
  --> h1 : ∀ (i : G) (ω : G → Ω), 1 * log (∑ a, rexp (F i ω a)) ≤ 0
  --> h3 : ∀ (i : G) (ω : G → Ω) (a : Ω), 1 * (F i ω a + log ↑(Fintype.card Ω)) ≤ Cb
  --> h4 : ∀ (ω : G → Ω), 1 * (H ω - ∑ i, F i ω (ω i)) ≤ c
  --> b : ∀ (ω : G → Ω), 1 * (H ω - ∑ i, l i ω (ω i)) ≤ c + ↑(#bad) * Cb
  --> ⊢ 1 * log (∑ ω, rexp (H ω)) ≤ c + ↑(#bad) * Cb
  · rw [one_mul, log_le_iff_le_exp (sum_pos (fun _ _ => exp_pos _) univ_nonempty), e (c + _)]; gcongr with ω; /-> ω : G → Ω;  a✝ : ω ∈ univ  ⊢ H ω ≤ ∑ i, l i ω (ω i) + (c + ↑(#bad) * Cb) -/ linarith [b ω]
  --> h1 : ∀ (i : G) (ω : G → Ω), -1 * log (∑ a, rexp (F i ω a)) ≤ 0
  --> h3 : ∀ (i : G) (ω : G → Ω) (a : Ω), -1 * (F i ω a + log ↑(Fintype.card Ω)) ≤ Cb
  --> h4 : ∀ (ω : G → Ω), -1 * (H ω - ∑ i, F i ω (ω i)) ≤ c
  --> b : ∀ (ω : G → Ω), -1 * (H ω - ∑ i, l i ω (ω i)) ≤ c + ↑(#bad) * Cb
  --> ⊢ -1 * log (∑ ω, rexp (H ω)) ≤ c + ↑(#bad) * Cb
  · rw [neg_one_mul, neg_le, le_log_iff_exp_le (sum_pos (fun _ _ => exp_pos _) univ_nonempty), e (-_)]; gcongr with ω; /-> ω : G → Ω;  a✝ : ω ∈ univ  ⊢ ∑ i, l i ω (ω i) + -(c + ↑(#bad) * Cb) ≤ H ω -/ linarith [b ω]
end

section
variable {d : ℕ}
def Resid (z : ℕ → ℕ → Fin d → ℤ) (n : ℕ) (a : ℕ → ℕ → ℝ) (ε : ℝ) : Prop :=
  ∀ (F : (Fin d → ℤ) → ℝ) (S : ℝ), (∀ z, |F z| ≤ S) → |∑ c ∈ range n, ∑ b ∈ range n, a c b * F (z c b)| ≤ ε * S

lemma lin_le {ι : Type} {s : Finset ι} (a : ι → ℝ) {f : ι → ℝ} {S : ℝ} (h : ∀ i, |f i| ≤ S) : |∑ i ∈ s, a i * f i| ≤ (∑ i ∈ s, |a i|) * S := by
  rw [sum_mul]; /-> ⊢ |∑ i ∈ s, a i * f i| ≤ ∑ i ∈ s, |a i| * S -/ exact (abs_sum_le_sum_abs _ _).trans (sum_le_sum fun i _ => by rw [abs_mul]; /-> i : ι;  x✝ : i ∈ s  ⊢ |a i| * |f i| ≤ |a i| * S -/ grw [h])

lemma resid_of (z : ℕ → ℕ → Fin d → ℤ) (n Mx : ℕ) (a : ℕ → ℕ → ℝ) (c1 c2 ps : ℕ → ℕ) (dec : ℕ → Fin d → ℤ) (hp : ∀ m, ps m < n)
    (h1 : ∀ b < n, ps (c2 b) = b) (h2 : ∀ c < n, ∀ b < n, c1 c + c2 b < Mx ∧ dec (c1 c + c2 b) = z c b) :
    Resid z n a (∑ m ∈ range Mx, |∑ c ∈ range n, if c1 c + c2 (ps (m - c1 c)) = m then a c (ps (m - c1 c)) else 0|) := fun F S hF => by
  --> ⊢ |∑ c ∈ range n, ∑ b ∈ range n, a c b * F (z c b)| ≤ (∑ m ∈ range Mx, |∑ c ∈ range n, if c1 c + c2 (ps (m - c1 c)) = m then a c (ps (m - c1 c)) else 0|) * S
  refine le_trans (le_of_eq (congrArg _ ?_)) (lin_le _ fun m => hF (dec m))
  --> ⊢ … = ∑ i ∈ range Mx, (∑ c ∈ range n, if c1 c + c2 (ps (i - c1 c)) = i then a c (ps (i - c1 c)) else 0) * F (dec i)
  simp only [sum_mul]; rw [sum_comm (s := range Mx)]; refine sum_congr rfl fun c hc => ?_
  --> c : ℕ;  hc : c ∈ range n
  --> ⊢ ∑ b ∈ range n, a c b * F (z c b) = ∑ x ∈ range Mx, (if c1 c + c2 (ps (x - c1 c)) = x then a c (ps (x - c1 c)) else 0) * F (dec x)
  have h2 := h2 c (mem_range.1 hc)
  --> h2 : ∀ b < n, c1 c + c2 b < Mx ∧ dec (c1 c + c2 b) = z c b
  refine sum_of_injOn (fun b => c1 c + c2 b) (fun b hb b' hb' h => ?_) (fun b hb => by simpa using (h2 b (by simpa using hb)).1) (fun m _ hm => ?_) fun b hb => ?_
  --> b : ℕ;  hb : b ∈ ↑(range n);  b' : ℕ;  hb' : b' ∈ ↑(range n)
  --> h : (fun b => c1 c + c2 b) b = (fun b => c1 c + c2 b) b'  ⊢ b = b'
  · rw [← h1 b (by simpa using hb), Nat.add_left_cancel h, h1 b' (by simpa using hb')]
  --> m : ℕ;  x✝ : m ∈ range Mx;  hm : m ∉ (fun b => c1 c + c2 b) '' ↑(range n)
  --> ⊢ (if c1 c + c2 (ps (m - c1 c)) = m then a c (ps (m - c1 c)) else 0) * F (dec m) = 0
  · rw [if_neg fun h => hm ⟨_, by simpa using hp _, h⟩, zero_mul]
  --> b : ℕ;  hb : b ∈ range n
  --> ⊢ a c b * F (z c b) = (if c1 c + c2 (ps (c1 c + c2 b - c1 c)) = c1 c + c2 b then a c (ps (c1 c + c2 b - c1 c)) else 0) * F (dec (c1 c + c2 b))
  · simp [h1 b (mem_range.1 hb), (h2 b (mem_range.1 hb)).2]

def pe (n : ℕ) (a : ℕ → ℝ) (y : ℝ) : ℝ := ∑ k ∈ range n, a k * y ^ k

lemma pe_taylor (n : ℕ) (a : ℕ → ℝ) (y z : ℝ) : pe n a (y + z) = ∑ p ∈ range n, (∑ k ∈ range n, a k * (k.choose p * y ^ (k - p))) * z ^ p := by
  simp only [pe, sum_mul]; rw [sum_comm]; refine sum_congr rfl fun k hk => ?_
  --> k : ℕ;  hk : k ∈ range n
  --> ⊢ a k * (y + z) ^ k = ∑ x ∈ range n, a k * (↑(k.choose x) * y ^ (k - x)) * z ^ x
  rw [add_comm, add_pow, mul_sum, sum_subset (range_mono (mem_range.1 hk))]
  --> ⊢ ∑ x ∈ range n, a k * (z ^ x * y ^ (k - x) * ↑(k.choose x)) = …
  · exact sum_congr rfl fun _ _ => by ring
  --> ⊢ ∀ x ∈ range n, x ∉ range k.succ → a k * (z ^ x * y ^ (k - x) * ↑(k.choose x)) = 0
  · intro p _ hp; /-> p : ℕ;  a✝ : p ∈ range n;  hp : p ∉ range k.succ  ⊢ a k * (z ^ p * y ^ (k - p) * ↑(k.choose p)) = 0 -/ simp [Nat.choose_eq_zero_of_lt (show k < p by simpa using hp)]

def plow (n : ℕ) (a : ℕ → ℝ) (y ε : ℝ) : ℝ :=
  2 * max (∑ k ∈ range n, a k * (k.choose 0 * y ^ (k - 0))) 0 - ∑ p ∈ range n, |∑ k ∈ range n, a k * (k.choose p * y ^ (k - p))| * ε ^ p

lemma plow_le (n : ℕ) (a : ℕ → ℝ) {y z ε : ℝ} (hx : |z - y| ≤ ε) : plow n a y ε ≤ pe n a z := by
  rw [← add_sub_cancel y z, pe_taylor]
  --> ⊢ plow n a y ε ≤ ∑ p ∈ range n, (∑ k ∈ range n, a k * (↑(k.choose p) * y ^ (k - p))) * (z - y) ^ p
  let T := fun p : ℕ => ∑ k ∈ range n, a k * (k.choose p * y ^ (k - p))
  change 2 * max (T 0) 0 - ∑ p ∈ range n, |T p| * ε ^ p ≤ ∑ p ∈ range n, T p * _
  --> ⊢ 2 * max (T 0) 0 - ∑ p ∈ range n, |T p| * ε ^ p ≤ ∑ p ∈ range n, T p * (z - y) ^ p
  rcases Nat.eq_zero_or_pos n with rfl | hn
  --> ⊢ 2 * max (T 0) 0 - ∑ p ∈ range 0, |T p| * ε ^ p ≤ ∑ p ∈ range 0, T p * (z - y) ^ p
  · simp [T]
  --> hn : n > 0
  clear_value T; obtain ⟨n, rfl⟩ := Nat.exists_eq_add_one.2 hn
  --> hn : n + 1 > 0
  --> ⊢ 2 * max (T 0) 0 - ∑ p ∈ range (n + 1), |T p| * ε ^ p ≤ ∑ p ∈ range (n + 1), T p * (z - y) ^ p
  have : |∑ p ∈ range n, T (p + 1) * (z - y) ^ (p + 1)| ≤ ∑ p ∈ range n, |T (p + 1)| * ε ^ (p + 1) :=
    (abs_sum_le_sum_abs _ _).trans (sum_le_sum fun p _ => by rw [abs_mul, abs_pow]; /-> p : ℕ;  x✝ : p ∈ range n  ⊢ |T (p + 1)| * |z - y| ^ (p + 1) ≤ |T (p + 1)| * ε ^ (p + 1) -/ gcongr)
  simp only [sum_range_succ', pow_zero]; /-> ⊢ 2 * max (T 0) 0 - (∑ k ∈ range n, |T (k + 1)| * ε ^ (k + 1) + |T 0| * 1) ≤ ∑ k ∈ range n, T (k + 1) * (z - y) ^ (k + 1) + T 0 * 1 -/ linarith [(abs_le.1 this).1, show 2 * max (T 0) 0 ≤ T 0 + |T 0| by grind]

def PolyPos (n N : ℕ) (a : ℕ → ℝ) (R : ℝ) : Prop := ∀ i < N, 0 ≤ plow n a (gp R N i) (R / N)

lemma PolyPos.le {n N : ℕ} {a : ℕ → ℝ} {R y : ℝ} (h : PolyPos n N a R) (hN : 0 < N) (hy : |y| ≤ R) : 0 ≤ pe n a y := by
  obtain ⟨i, hi, hx⟩ := gp_cover R hN y
  --> i : ℕ;  hi : i < N;  hx : |y| ≤ R → |y - gp R N i| ≤ R / ↑N
  exact (h i hi).trans (plow_le n a (hx hy))

lemma gp_le {R : ℝ} {N i : ℕ} (hR : 0 ≤ R) (h : i < N) : |gp R N i| ≤ R := by
  have a : (i : ℝ) + 1 ≤ N := by exact_mod_cast h
  have b := i.cast_nonneg (α := ℝ)
  --> b : 0 ≤ ↑i
  rw [gp, abs_le, le_div_iff₀ (by linarith), div_le_iff₀ (by linarith)]; /-> ⊢ -R * ↑N ≤ R * (2 * ↑i + 1 - ↑N) ∧ R * (2 * ↑i + 1 - ↑N) ≤ R * ↑N -/ constructor <;> nlinarith

lemma pe_sum (n m : ℕ) (w : ℕ → ℝ) (a : ℕ → ℕ → ℝ) (y : ℝ) : pe n (fun k => ∑ p ∈ range m, w p * a p k) y = ∑ p ∈ range m, w p * pe n (a p) y := by
  simp only [pe, sum_mul, mul_sum, mul_assoc]; /-> ⊢ ∑ x ∈ range n, ∑ x_1 ∈ range m, w x_1 * (a x_1 x * y ^ x) = ∑ p ∈ range m, ∑ i ∈ range n, w p * (a p i * y ^ i) -/ exact sum_comm
lemma pe_add (n : ℕ) (a b : ℕ → ℝ) (y : ℝ) : pe n (fun k => a k + b k) y = pe n a y + pe n b y := by simp [pe, add_mul, sum_add_distrib]
lemma pe_sub (n : ℕ) (a b : ℕ → ℝ) (y : ℝ) : pe n (fun k => a k - b k) y = pe n a y - pe n b y := by simp [pe, sub_mul]
lemma pe_ext (n : ℕ) (a : ℕ → ℝ) (y : ℝ) : pe (n + n) (fun k => if k < n then a k else 0) y = pe n a y := by
  rw [pe, pe, sum_range_add]; /-> ⊢ ∑ x ∈ range n, (if x < n then a x else 0) * y ^ x + ∑ x ∈ range n, (if n + x < n then a (n + x) else 0) * y ^ (n + x) = ∑ k ∈ range n, a k * y ^ k -/ simpa using sum_congr rfl fun k hk => by simp [mem_range.1 hk]
lemma pe_sq (n : ℕ) (a : ℕ → ℝ) (y : ℝ) :
    pe (n + n) (fun k => ∑ i ∈ range n, ∑ j ∈ range n, if i + j = k then a i * a j else 0) y = pe n a y ^ 2 := by
  rw [pow_two, pe, pe, sum_mul_sum]; simp only [sum_mul]; rw [sum_comm]; refine sum_congr rfl fun i hi => ?_
  --> i : ℕ;  hi : i ∈ range n
  --> ⊢ ∑ x ∈ range (n + n), ∑ i_1 ∈ range n, (if i + i_1 = x then a i * a i_1 else 0) * y ^ x = ∑ j ∈ range n, a i * y ^ i * (a j * y ^ j)
  rw [sum_comm]; refine sum_congr rfl fun j hj => ?_
  --> j : ℕ;  hj : j ∈ range n
  --> ⊢ ∑ x ∈ range (n + n), (if i + j = x then a i * a j else 0) * y ^ x = a i * y ^ i * (a j * y ^ j)
  simp [Nat.add_lt_add (mem_range.1 hi) (mem_range.1 hj)]; /-> ⊢ a i * a j * y ^ (i + j) = a i * y ^ i * (a j * y ^ j) -/ ring

def PolyPos2 (n m N M : ℕ) (a : ℕ → ℕ → ℝ) (R S : ℝ) : Prop := ∀ i < N, ∀ j < M,
  let T := fun p q : ℕ => ∑ l ∈ range m, (∑ k ∈ range n, a l k * (k.choose p * gp R N i ^ (k - p))) * (l.choose q * gp S M j ^ (l - q))
  ∑ p ∈ range n, (∑ q ∈ range m, |T p q| * (S / M) ^ q) * (R / N) ^ p ≤ 2 * T 0 0

lemma PolyPos2.le {n m N M : ℕ} {a : ℕ → ℕ → ℝ} {R S y z : ℝ} (h : PolyPos2 n m N M a R S) (hn : 0 < n) (hm : 0 < m) (hN : 0 < N) (hM : 0 < M) (hy : |y| ≤ R) (hz : |z| ≤ S) :
    0 ≤ pe m (fun l => pe n (a l) y) z := by
  obtain ⟨i, hi, h1⟩ := gp_cover R hN y; obtain ⟨j, hj, h2⟩ := gp_cover S hM z
  --> i : ℕ;  hi : i < N;  h1 : |y| ≤ R → |y - gp R N i| ≤ R / ↑N;  j : ℕ;  hj : j < M
  --> h2 : |z| ≤ S → |z - gp S M j| ≤ S / ↑M
  have h := h i hi j hj; have h1 := h1 hy; have h2 := h2 hz; extract_lets T at h
  --> h1 : |y - gp R N i| ≤ R / ↑N;  h2 : |z - gp S M j| ≤ S / ↑M;  T : ℕ → ℕ → ℝ
  --> h : ∑ p ∈ range n, (∑ q ∈ range m, |T p q| * (S / ↑M) ^ q) * (R / ↑N) ^ p ≤ 2 * T 0 0
  have e : pe m (fun l => pe n (a l) y) z = ∑ p ∈ range n, (∑ q ∈ range m, T p q * (z - gp S M j) ^ q) * (y - gp R N i) ^ p := by
    simp only [T, ← pe_taylor, add_sub_cancel]
    --> ⊢ pe m (fun l => pe n (a l) y) z = ∑ x ∈ range n, pe m (fun k => ∑ k_1 ∈ range n, a k k_1 * (↑(k_1.choose x) * gp R N i ^ (k_1 - x))) z * (y - gp R N i) ^ x
    conv_lhs => rw [← add_sub_cancel (gp R N i) y]; simp only [pe_taylor]
    --> ⊢ pe m (fun l => ∑ p ∈ range n, (∑ k ∈ range n, a l k * (↑(k.choose p) * gp R N i ^ (k - p))) * (y - gp R N i) ^ p) z = …
    simp only [pe, sum_mul (range m)]; rw [sum_comm]; /-> ⊢ ∑ x ∈ range m, (∑ p ∈ range n, (∑ k ∈ range n, a x k * …) * (y - gp R N i) ^ p) * z ^ x = ∑ y_1 ∈ range m, ∑ x ∈ range n, (∑ k ∈ range n, a y_1 k * (↑(k.choose x) * gp R N i ^ (k - x))) * z ^ y_1 * (y - gp R N i) ^ x -/ exact sum_congr rfl fun _ _ => by rw [sum_mul]; /-> x✝ : x✝¹ ∈ range m  ⊢ ∑ i_1 ∈ range n, (∑ k ∈ range n, a x✝¹ k * (↑(k.choose i_1) * gp R N i ^ (k - i_1))) * (y - gp R N i) ^ i_1 * z ^ x✝¹ = ∑ x ∈ range n, (∑ k ∈ range n, a x✝¹ k * …) * z ^ x✝¹ * (y - gp R N i) ^ x -/ exact sum_congr rfl fun _ _ => by ring
  clear_value T; rw [e]; simp only [sum_mul, ← sum_product'] at h ⊢
  --> h : ∑ x ∈ range n ×ˢ range m, |T x.1 x.2| * (S / ↑M) ^ x.2 * (R / ↑N) ^ x.1 ≤ 2 * T 0 0
  --> ⊢ 0 ≤ ∑ x ∈ range n ×ˢ range m, T x.1 x.2 * (z - gp S M j) ^ x.2 * (y - gp R N i) ^ x.1
  have := single_le_sum (s := range n ×ˢ range m) (a := (0, 0))
    (f := fun x => T x.1 x.2 * (z - gp S M j) ^ x.2 * (y - gp R N i) ^ x.1 + |T x.1 x.2| * (S / M) ^ x.2 * (R / N) ^ x.1) (fun x _ => by
      --> x : ℕ × ℕ;  x✝ : x ∈ range n ×ˢ range m
      --> ⊢ 0 ≤ T x.1 x.2 * (z - gp S M j) ^ x.2 * (y - gp R N i) ^ x.1 + |T x.1 x.2| * (S / ↑M) ^ x.2 * (R / ↑N) ^ x.1
      have := (abs_nonneg _).trans h2
      --> this : 0 ≤ S / ↑M
      have : |T x.1 x.2 * (z - gp S M j) ^ x.2 * (y - gp R N i) ^ x.1| ≤ |T x.1 x.2| * (S / M) ^ x.2 * (R / N) ^ x.1 := by rw [abs_mul, abs_mul, abs_pow, abs_pow]; /-> ⊢ |T x.1 x.2| * |z - gp S M j| ^ x.2 * |y - gp R N i| ^ x.1 ≤ |T x.1 x.2| * (S / ↑M) ^ x.2 * (R / ↑N) ^ x.1 -/ gcongr
      linarith [(abs_le.1 this).1]) (by simp [hn, hm])
  --> this : T (0, 0).1 (0, 0).2 * (z - gp S M j) ^ (0, 0).2 * (y - gp R N i) ^ (0, 0).1 + |T (0, 0).1 (0, 0).2| * (S / ↑M) ^ (0, 0).2 * (R / ↑N) ^ (0, 0).1 ≤ ∑ x ∈ range n ×ˢ range m, (T x.1 x.2 * (z - gp S M j) ^ x.2 * (y - gp R N i) ^ x.1 + |T x.1 x.2| * (S / ↑M) ^ x.2 * (R / ↑N) ^ x.1)
  simp only [sum_add_distrib, pow_zero] at this; /-> this : T 0 0 * 1 * 1 + |T 0 0| * 1 * 1 ≤ ∑ x ∈ range n ×ˢ range m, … + ∑ x ∈ range n ×ˢ range m, … -/ linarith [le_abs_self (T 0 0)]

/-- A certificate for the scalar lattice. -/
structure Cert where
  (q C P Ng Nc Ny Nh nb : ℕ) (slot big : ℕ → ℕ) (nn : ℕ → ℝ)
  (sg t S R c1 c2 c3 : ℝ)
  (p s B L γ Γ ub Qb wt : ℕ → ℝ)
  (α : ℕ → ℕ → ℕ → ℝ) (V mix extra uh g : ℕ → ℕ → ℝ)

namespace Cert
variable (D : Cert)
def F : ℕ := D.P + D.P
def l1 (a : ℕ → ℝ) : ℝ := ∑ c ∈ range (D.C + 1), |a c|
def Re : ℝ := D.l1 D.B * D.S
def N (p q : ℕ) : ℝ := if 3 ≤ p ∧ q < 3 then D.mix p q else 0
def T (c p k : ℕ) : ℝ := ∑ j ∈ range D.P, if j - p = k then D.V (c + 1) j * j.choose p * D.L c ^ p else 0
def X (c p k : ℕ) : ℝ := if p = 0 then (if k = 1 then -D.γ c else 0) else D.T c p k
def x0 (c q k : ℕ) : ℝ := D.X c q k + ∑ p ∈ range D.P, D.N p q * D.X c p k
def x (c p k : ℕ) : ℝ := if D.slot c < D.nb then (if p < D.P then 0 else D.x0 c (p - D.P) k) else if p < D.P then D.x0 c p k else 0
def cost (o c k : ℕ) : ℝ := ∑ p ∈ range D.F, D.α o c p * ∑ i ∈ range D.P, ∑ j ∈ range D.P, if i + j = k then D.x c p i * D.x c p j else 0
def step (c o k : ℕ) : ℝ := (if k < D.P then (if o = 0 then D.V c k - ∑ p ∈ range D.P, D.ub p * D.T c p k else if k = 0 then D.Qb c else 0) else 0) - D.cost o c k
def E (η σ : ℝ) (p : ℕ) : ℝ := if p = 0 then η else (σ - η) ^ p - D.ub p
def e0 (η σ : ℝ) (p : ℕ) : ℝ := D.E η σ p - ∑ q ∈ range 3, D.N p q * D.E η σ q
def e (η σ : ℝ) (p : ℕ) : ℝ := if p < D.P then D.e0 η σ p else D.e0 η σ (p - D.P) - pe D.P (D.uh (p - D.P)) η
def gg (c l : ℕ) : ℝ := if D.slot c < D.nb then D.g (D.slot c) l else 0
def joint (c l k : ℕ) : ℝ := (if l = 0 then D.step c 0 k else 0) + if k < D.P then (if k = 0 then D.gg c l else 0) - ∑ p ∈ range D.P, D.uh p l * D.x0 c p k else 0
def θ : ℝ := ∑ c ∈ range D.C, ∑ b ∈ range D.C, |if c ≤ b then D.γ c * D.L b else 0|
def K (o p : ℕ) : ℝ := 1 / ∑ c ∈ range (D.C + 1), 1 / D.α o c p
def Qmax : ℝ := ∑ c ∈ range D.C, D.Qb c + D.α 1 D.C 1 * (D.θ * D.Re) ^ 2
def Vend (ε η : ℝ) : ℝ := plow D.P (D.V D.C) η ε - pe D.P (fun l => ∑ c ∈ range D.C, 1 * D.gg c l) η - D.α 0 D.C 1 * D.θ ^ 2 * η ^ 2
def quad (η σ : ℝ) : ℝ := D.c1 * η * σ + D.c2 * σ ^ 2 + D.c3 * η ^ 2
def base (η : ℝ) (a : ℕ) : ℝ := log (D.p a) + D.sg * D.quad η (D.s a)
def R0 (r1 : ℝ) : ℝ := r1 * D.S + D.Re / D.Ng + D.l1 D.L * (D.Re / D.Ng)
def err (r1 r2 : ℝ) : ℝ := (|D.c1| * D.S + |D.c3| * (D.Re + D.Re)) * (D.Re / D.Ng) + D.R0 r1 * (D.l1 D.γ * D.Re) + D.Re * (D.l1 D.γ * (D.Re / D.Ng) + r2 * D.S)
def v0 (r0 : ℝ) : ℝ := ∑ k ∈ range D.P, (if k = 0 then D.V 0 k else |D.V 0 k|) * (r0 * D.S) ^ k
def value (r0 r1 r2 r3 : ℝ) : ℝ := D.v0 r0 + D.err r1 r2 + r3 * D.S ^ 2
def ra (c b : ℕ) : ℝ := ((if c = D.C then 1 else 0) + D.L c) * D.B b - D.L c * if b = D.C then 1 else 0
def Q (c b : ℕ) : ℝ := (if c = D.C then D.sg * D.t * D.nn b - D.c1 * D.B b - D.c2 * (if b = D.C then 1 else 0) else 0) + D.B c * (D.Γ b - D.c3 * D.B b)

def SiteOK (ε η : ℝ) : Prop := ∀ x : ℕ → ℝ, ∑ p ∈ range D.F, D.K 1 p * x p ^ 2 ≤ D.Qmax →
  D.sg * log (∑ a ∈ range D.q, exp (D.base η a + D.sg * ∑ p ∈ range D.F, x p * D.e η (D.s a) p)) ≤ D.Vend ε η + ∑ p ∈ range D.F, D.K 0 p * x p ^ 2

lemma step_id (hP : 3 ≤ D.P) (u0 : D.ub 0 = 1) (c : ℕ) (y η σ : ℝ) : pe D.P (D.V (c + 1)) (y + D.L c * (σ - η)) =
    ∑ p ∈ range D.P, D.ub p * pe D.P (D.T c p) y + ∑ p ∈ range D.P, pe D.P (D.x0 c p) y * D.e0 η σ p + D.γ c * y * η := by
  have h1 : ∑ p ∈ range D.P, pe D.P (D.x0 c p) y * D.e0 η σ p = ∑ p ∈ range D.P, pe D.P (D.X c p) y * D.E η σ p := by
    unfold x0; simp only [pe_add, pe_sum, add_mul, sum_add_distrib, sum_mul]; rw [sum_comm, ← sum_add_distrib]
    --> ⊢ ∑ x ∈ range D.P, (pe D.P (D.X c x) y * D.e0 η σ x + ∑ x_1 ∈ range D.P, D.N x x_1 * pe D.P (D.X c x) y * D.e0 η σ x_1) = …
    refine sum_congr rfl fun p _ => ?_
    --> p : ℕ;  x✝ : p ∈ range D.P
    --> ⊢ pe D.P (D.X c p) y * D.e0 η σ p + ∑ x ∈ range D.P, D.N p x * pe D.P (D.X c p) y * D.e0 η σ x = pe D.P (D.X c p) y * D.E η σ p
    rw [← sum_subset (range_mono hP) fun q _ hq => by rw [N, if_neg (by simp at hq; omega)]; /-> q : ℕ;  x✝ : q ∈ range D.P;  hq : q ∉ range 3  ⊢ 0 * pe D.P (D.X c p) y * D.e0 η σ q = 0 -/ simp]
    --> ⊢ pe D.P (D.X c p) y * D.e0 η σ p + ∑ x ∈ range 3, … = pe D.P (D.X c p) y * D.E η σ p
    simp [e0, sum_range_succ, N]; /-> ⊢ pe D.P (D.X c p) y * (D.E η σ p - (((if 3 ≤ p then D.mix p 0 * D.E η σ 0 else 0) + if 3 ≤ p then D.mix p 1 * D.E η σ 1 else 0) + if 3 ≤ p then D.mix p 2 * D.E η σ 2 else 0)) + (((if 3 ≤ p then D.mix p 0 * pe D.P (D.X c p) y * D.E η σ 0 else 0) + if 3 ≤ p then D.mix p 1 * pe D.P (D.X c p) y * D.E η σ 1 else 0) + if 3 ≤ p then D.mix p 2 * pe D.P (D.X c p) y * D.E η σ 2 else 0) = pe D.P (D.X c p) y * D.E η σ p -/ split_ifs <;> ring
  have h2 : ∀ p, pe D.P (D.T c p) y = (∑ k ∈ range D.P, D.V (c + 1) k * (k.choose p * y ^ (k - p))) * D.L c ^ p := fun p => by
    --> p : ℕ
    --> ⊢ pe D.P (D.T c p) y = (∑ k ∈ range D.P, D.V (c + 1) k * (↑(k.choose p) * y ^ (k - p))) * D.L c ^ p
    simp only [pe, T, sum_mul]; rw [sum_comm]; refine sum_congr rfl fun j hj => ?_
    --> j : ℕ;  hj : j ∈ range D.P
    --> ⊢ ∑ x ∈ range D.P, (if j - p = x then D.V (c + 1) j * ↑(j.choose p) * D.L c ^ p else 0) * y ^ x = D.V (c + 1) j * (↑(j.choose p) * y ^ (j - p)) * D.L c ^ p
    simp [show j - p < D.P by simp at hj; omega]; /-> ⊢ … * y ^ (j - p) = … -/ ring
  rw [h1, pe_taylor, ← sum_add_distrib, ← sub_eq_iff_eq_add', ← sum_sub_distrib, sum_eq_single_of_mem 0 (by simp; /-> ⊢ 0 < D.P -/ omega)]
  --> ⊢ (∑ k ∈ range D.P, D.V (c + 1) k * (↑(k.choose 0) * y ^ (k - 0))) * (D.L c * (σ - η)) ^ 0 - (D.ub 0 * pe D.P (D.T c 0) y + pe D.P (D.X c 0) y * D.E η σ 0) = D.γ c * y * η
  · rw [h2]; /-> ⊢ … - (D.ub 0 * ((∑ k ∈ range D.P, D.V (c + 1) k * (↑(k.choose 0) * y ^ (k - 0))) * D.L c ^ 0) + pe D.P (D.X c 0) y * D.E η σ 0) = D.γ c * y * η -/ simp [pe, X, E, u0, show 1 < D.P by omega]
  --> ⊢ ∀ b ∈ range D.P, b ≠ 0 → (∑ k ∈ range D.P, D.V (c + 1) k * (↑(k.choose b) * y ^ (k - b))) * (D.L c * (σ - η)) ^ b - (D.ub b * pe D.P (D.T c b) y + pe D.P (D.X c b) y * D.E η σ b) = 0
  · intro p _ hp; unfold X; simp only [E, hp, if_false, h2, mul_pow]; /-> p : ℕ;  a✝ : p ∈ range D.P;  hp : p ≠ 0  ⊢ (∑ k ∈ range D.P, D.V (c + 1) k * (↑(k.choose p) * y ^ (k - p))) * (D.L c ^ p * (σ - η) ^ p) - (D.ub p * ((∑ k ∈ range D.P, D.V (c + 1) k * (↑(k.choose p) * y ^ (k - p))) * D.L c ^ p) + (∑ k ∈ range D.P, D.V (c + 1) k * (↑(k.choose p) * y ^ (k - p))) * D.L c ^ p * ((σ - η) ^ p - D.ub p)) = 0 -/ ring

def Steps : Prop := (∀ c < D.C, ∀ o < 2, (o = 0 ∧ D.slot c < D.nb ∧ D.big (D.slot c) = c) ∨ ((o = 1 ∨ D.nb ≤ D.slot c) ∧ PolyPos (D.P + D.P) D.Nc (D.step c o) D.R)) ∧
  0 < D.Ny ∧ 0 < D.Nh ∧ ∀ b < D.nb, PolyPos2 (D.P + D.P) D.P D.Ny D.Nh (D.joint (D.big b)) D.R D.Re

lemma step_le (hP : 3 ≤ D.P) (u0 : D.ub 0 = 1) (hN : 0 < D.Nc) (c : ℕ) (h : D.Steps) (hc : c < D.C) {y : ℝ} (hy : |y| ≤ D.R) :
    ∑ p ∈ range D.F, D.α 1 c p * pe D.P (D.x c p) y ^ 2 ≤ D.Qb c ∧ ∀ η σ, |η| ≤ D.Re → pe D.P (D.V (c + 1)) (y + D.L c * (σ - η)) - pe D.P (D.V c) y ≤
      (∑ p ∈ range D.F, (pe D.P (D.x c p) y * D.e η σ p - D.α 0 c p * pe D.P (D.x c p) y ^ 2) + pe D.P (D.gg c) η) + D.γ c * y * η := by
  have P0 : 0 < D.P := by omega
  have cst : ∀ a y, pe D.P (fun k => if k = 0 then a else 0) y = a := by simp [pe, P0]
  have z : ∀ n y, pe n (fun _ => 0) y = 0 := by simp [pe]
  --> z : ∀ (n : ℕ) (y : ℝ), pe n (fun x => 0) y = 0
  have b := ((h.1 c hc 1 one_lt_two).resolve_left (by simp)).2.le hN hy
  --> b : 0 ≤ pe (D.P + D.P) (D.step c 1) y
  have a : pe (D.P + D.P) (D.step c 0) y = pe D.P (D.V c) y - ∑ p ∈ range D.P, D.ub p * pe D.P (D.T c p) y - ∑ p ∈ range D.F, D.α 0 c p * pe D.P (D.x c p) y ^ 2 := by
    unfold step cost; /-> ⊢ pe (D.P + D.P) (fun k => (if k < D.P then if 0 = 0 then D.V c k - ∑ p ∈ range D.P, D.ub p * D.T c p k else if k = 0 then D.Qb c else 0 else 0) - ∑ p ∈ range D.F, D.α 0 c p * ∑ i ∈ range D.P, ∑ j ∈ range D.P, if i + j = k then D.x c p i * D.x c p j else 0) y = … -/ simp only [if_true, pe_sub, pe_ext, pe_sum, pe_sq]
  unfold step cost at b
  --> b : 0 ≤ pe (D.P + D.P) (fun k => (if k < D.P then if 1 = 0 then D.V c k - ∑ p ∈ range D.P, D.ub p * D.T c p k else if k = 0 then D.Qb c else 0 else 0) - ∑ p ∈ range D.F, D.α 1 c p * ∑ i ∈ range D.P, ∑ j ∈ range D.P, if i + j = k then D.x c p i * D.x c p j else 0) y
  simp only [one_ne_zero, if_false, pe_sub, pe_ext, pe_sum, pe_sq, cst] at b
  --> b : 0 ≤ D.Qb c - ∑ x ∈ range D.F, D.α 1 c x * pe D.P (D.x c x) y ^ 2
  refine ⟨sub_nonneg.1 b, fun η σ hη => ?_⟩
  --> η σ : ℝ;  hη : |η| ≤ D.Re
  rw [D.step_id hP u0, sum_sub_distrib]
  --> ⊢ ∑ p ∈ range D.P, D.ub p * pe D.P (D.T c p) y + ∑ p ∈ range D.P, pe D.P (D.x0 c p) y * D.e0 η σ p + D.γ c * y * η - pe D.P (D.V c) y ≤ ∑ x ∈ range D.F, pe D.P (D.x c x) y * D.e η σ x - ∑ x ∈ range D.F, D.α 0 c x * pe D.P (D.x c x) y ^ 2 + pe D.P (D.gg c) η + D.γ c * y * η
  rcases h.1 c hc 0 two_pos with ⟨-, h1, h2⟩ | ⟨h1, h2⟩
  --> h1 : D.slot c < D.nb;  h2 : D.big (D.slot c) = c
  · have p := (h2 ▸ h.2.2.2 _ h1).le (by omega) P0 h.2.1 h.2.2.1 hy hη
    --> p : 0 ≤ pe D.P (fun l => pe (D.P + D.P) (D.joint c l) y) η
    have e1 : ∀ l, pe (D.P + D.P) (D.joint c l) y = (if l = 0 then pe (D.P + D.P) (D.step c 0) y else 0) + (D.gg c l - ∑ p ∈ range D.P, pe D.P (D.x0 c p) y * D.uh p l) := fun l => by
      --> l : ℕ
      --> ⊢ pe (D.P + D.P) (D.joint c l) y = (if l = 0 then pe (D.P + D.P) (D.step c 0) y else 0) + (D.gg c l - ∑ p ∈ range D.P, pe D.P (D.x0 c p) y * D.uh p l)
      unfold joint; rw [pe_add, pe_ext, pe_sub, pe_sum, cst]; simp only [mul_comm (D.uh _ _)]; split_ifs; rfl; /-> h✝ : ¬l = 0  ⊢ pe (D.P + D.P) (fun k => 0) y + (D.gg c l - ∑ x ∈ range D.P, pe D.P (D.x0 c x) y * D.uh x l) = 0 + … -/ rw [z]
    simp only [e1, pe_add, pe_sub, pe_sum, cst] at p
    --> p : 0 ≤ pe (D.P + D.P) (D.step c 0) y + (pe D.P (D.gg c) η - ∑ p ∈ range D.P, pe D.P (D.x0 c p) y * pe D.P (D.uh p) η)
    have e2 : ∑ p ∈ range D.F, pe D.P (D.x c p) y * D.e η σ p = ∑ p ∈ range D.P, pe D.P (D.x0 c p) y * D.e0 η σ p - ∑ p ∈ range D.P, pe D.P (D.x0 c p) y * pe D.P (D.uh p) η := by
      unfold x; rw [F, sum_range_add, sum_eq_zero fun p hp => by simp [h1, mem_range.1 hp, z]]; /-> ⊢ 0 + ∑ x ∈ range D.P, pe D.P (fun k => if D.slot c < D.nb then if D.P + x < D.P then 0 else D.x0 c (D.P + x - D.P) k else if D.P + x < D.P then D.x0 c (D.P + x) k else 0) y * D.e η σ (D.P + x) = … -/ simp [h1, e, mul_sub]
    linarith only [p, a, e2]
  --> h1 : 0 = 1 ∨ D.nb ≤ D.slot c;  h2 : PolyPos (D.P + D.P) D.Nc (D.step c 0) D.R
  · have h1 : ¬ D.slot c < D.nb := by omega
    have e2 : ∑ p ∈ range D.F, pe D.P (D.x c p) y * D.e η σ p = ∑ p ∈ range D.P, pe D.P (D.x0 c p) y * D.e0 η σ p := by
      unfold x; rw [F, sum_range_add, ← sum_add_distrib]; /-> ⊢ ∑ x ∈ range D.P, (pe D.P (fun k => if D.slot c < D.nb then if x < D.P then 0 else D.x0 c (x - D.P) k else if x < D.P then D.x0 c x k else 0) y * D.e η σ x + pe D.P (fun k => if D.slot c < D.nb then if D.P + x < D.P then 0 else D.x0 c (D.P + x - D.P) k else if D.P + x < D.P then D.x0 c (D.P + x) k else 0) y * D.e η σ (D.P + x)) = … -/ exact sum_congr rfl fun p hp => by simp [h1, mem_range.1 hp, z, e]
    unfold gg; simp only [h1, if_false, z]; /-> ⊢ … ≤ … + 0 + D.γ c * y * η -/ linarith only [h2.le hN hy, a, e2]

structure Valid (off : ℕ → Fin d → ℤ) (key : (Fin d → ℤ) →+ ℤ) (r0 r1 r2 r3 : ℝ) : Prop where
  sg : D.sg = 1 ∨ D.sg = -1
  sizes : 0 < D.q ∧ 3 ≤ D.P ∧ 0 < D.Ng ∧ 0 < D.Nc
  zero : D.ub 0 = 1 ∧ D.ub 1 = 0 ∧ D.B D.C = 0 ∧ D.L D.C = 0 ∧ D.γ D.C = 0
  atoms : ∀ a < D.q, 0 < D.p a ∧ |D.s a| ≤ D.S
  α : ∀ o < 2, ∀ c < D.C + 1, ∀ p < D.F, 0 < D.α o c p
  B : D.l1 D.B ≤ 1
  R : D.Re + r0 * D.S + D.R0 r0 ≤ D.R
  off0 : off D.C = 0
  order : ∀ c < D.C, key (off (c + 1)) < key (off c)
  nn : ∃ nn : Fin d → ℕ, (∀ k, nn k < D.C + 1 ∧ off (nn k) = Pi.single k 1) ∧ ∀ b, D.nn b = ∑ k, if nn k = b then 1 else 0
  res0 : Resid (fun c b => off c + off b) (D.C + 1) D.ra r0
  res1 : Resid (fun c b => off c + off b) (D.C + 1) (fun c b => if key (off c + off b) ≤ key (off 0) then D.ra c b else 0) r1
  res2 : Resid (fun c b => off c + off b) (D.C + 1) (fun c b => D.γ c * D.B b - (if c = D.C then 1 else 0) * D.Γ b) r2
  res3 : Resid (fun c b => off b - off c) (D.C + 1) (fun c b => (D.Q c b + D.Q b c) / 2) r3
  step : D.Steps
  site : ∀ g < D.Ng, D.SiteOK (D.R0 r1) (gp D.Re D.Ng g)

variable {D} {off : ℕ → Fin d → ℤ} {key : (Fin d → ℤ) →+ ℤ} {r0 r1 r2 r3 : ℝ}

lemma Valid.lt (h : D.Valid off key r0 r1 r2 r3) {c b : ℕ} (h1 : c < b) (h2 : b ≤ D.C) : key (off b) < key (off c) := by
  induction b, h1 using Nat.le_induction with
  --> h2 : c.succ ≤ D.C  ⊢ key (off c.succ) < key (off c)
  | base => exact h.order c h2
  --> hmn✝ : c.succ ≤ b;  ih : b ≤ D.C → key (off b) < key (off c);  h2 : b + 1 ≤ D.C
  --> ⊢ key (off (b + 1)) < key (off c)
  | succ b _ ih => exact (h.order b h2).trans (ih (by omega))

lemma Valid.pos (h : D.Valid off key r0 r1 r2 r3) {c : ℕ} (h1 : c < D.C) : 0 < key (off c) := by simpa [h.off0] using h.lt h1 le_rfl

lemma Valid.lin (h : D.Valid off key r0 r1 r2 r3) (F : (Fin d → ℤ) → ℝ) : ∑ c ∈ range (D.C + 1), ∑ b ∈ range (D.C + 1), D.ra c b * F (off c + off b) =
    ∑ b ∈ range D.C, D.B b * F (off b) - ∑ c ∈ range D.C, D.L c * (F (off c) - ∑ b ∈ range D.C, D.B b * F (off c + off b)) := by
  simp only [ra, sub_mul, sum_sub_distrib, mul_assoc, ← mul_sum]
  --> ⊢ ∑ x ∈ range (D.C + 1), ((if x = D.C then 1 else 0) + D.L x) * ∑ i ∈ range (D.C + 1), D.B i * F (off x + off i) - ∑ x ∈ range (D.C + 1), D.L x * ∑ i ∈ range (D.C + 1), (if i = D.C then 1 else 0) * F (off x + off i) = …
  simp only [add_mul, sum_add_distrib, ite_mul, one_mul, zero_mul, sum_ite_eq', self_mem_range_succ, if_true, h.off0, zero_add, add_zero]
  --> ⊢ ∑ x ∈ range (D.C + 1), D.B x * F (off x) + ∑ x ∈ range (D.C + 1), D.L x * … - ∑ x ∈ range (D.C + 1), D.L x * F (off x) = …
  simp [sum_range_succ, h.zero, mul_sub]; /-> ⊢ ∑ x ∈ range D.C, D.B x * F (off x) + ∑ x ∈ range D.C, D.L x * ∑ i ∈ range D.C, D.B i * F (off x + off i) - ∑ x ∈ range D.C, D.L x * F (off x) = ∑ b ∈ range D.C, D.B b * F (off b) - (∑ x ∈ range D.C, D.L x * F (off x) - ∑ x ∈ range D.C, D.L x * ∑ b ∈ range D.C, D.B b * F (off x + off b)) -/ ring

lemma l1_le (a : ℕ → ℝ) {f : ℕ → ℝ} {S : ℝ} (h : ∀ i, |f i| ≤ S) {s : Finset ℕ} (hs : s ⊆ range (D.C + 1)) : |∑ i ∈ s, a i * f i| ≤ D.l1 a * S :=
  (lin_le a h).trans (mul_le_mul_of_nonneg_right (sum_le_sum_of_subset_of_nonneg hs (by simp)) ((abs_nonneg _).trans (h 0)))

lemma Valid.range_le (h : D.Valid off key r0 r1 r2 r3) {n : ℕ} (hn : n ≤ D.C) (F : (Fin d → ℤ) → ℝ) (hF : ∀ z, |F z| ≤ D.S) :
    |∑ c ∈ range n, D.L c * (F (off c) - ∑ b ∈ range D.C, D.B b * F (off c + off b))| ≤ D.Re + r0 * D.S := by
  induction hn using Nat.decreasingInduction generalizing F with
  | self =>
    --> ⊢ |∑ c ∈ range D.C, D.L c * (F (off c) - ∑ b ∈ range D.C, D.B b * F (off c + off b))| ≤ D.Re + r0 * D.S
    have a := h.res0 F _ hF; rw [h.lin] at a; have b := l1_le (D := D) D.B (fun b => hF (off b)) (range_mono D.C.le_succ)
    --> a : |∑ b ∈ range D.C, D.B b * F (off b) - ∑ c ∈ range D.C, D.L c * (F (off c) - ∑ b ∈ range D.C, D.B b * F (off c + off b))| ≤ r0 * D.S
    --> b : |∑ i ∈ range D.C, D.B i * F (off i)| ≤ D.l1 D.B * D.S
    rw [abs_le, Re] at *; /-> a : -(r0 * D.S) ≤ … ∧ ∑ b ∈ range D.C, D.B b * F (off b) - ∑ c ∈ range D.C, D.L c * (F (off c) - ∑ b ∈ range D.C, D.B b * F (off c + off b)) ≤ r0 * D.S;  b : -(D.l1 D.B * D.S) ≤ ∑ i ∈ range D.C, D.B i * F (off i) ∧ ∑ i ∈ range D.C, D.B i * F (off i) ≤ D.l1 D.B * D.S  ⊢ -(D.l1 D.B * D.S + r0 * D.S) ≤ … ∧ ∑ c ∈ range D.C, D.L c * (F (off c) - ∑ b ∈ range D.C, D.B b * F (off c + off b)) ≤ D.l1 D.B * D.S + r0 * D.S -/ constructor <;> linarith
  | of_succ n hn ih =>
    --> hn : n < D.C
    --> ih : ∀ (F : (Fin d → ℤ) → ℝ), (∀ (z : Fin d → ℤ), |F z| ≤ D.S) → |∑ c ∈ range (n + 1), D.L c * (F (off c) - ∑ b ∈ range D.C, D.B b * F (off c + off b))| ≤ D.Re + r0 * D.S
    have := ih (Function.update F (off n) (∑ b ∈ range D.C, D.B b * F (off n + off b))) fun z => by
      --> z : Fin d → ℤ  ⊢ |Function.update F (off n) (∑ b ∈ range D.C, D.B b * F (off n + off b)) z| ≤ D.S
      rw [Function.update_apply]; split_ifs
      --> h✝ : z = off n  ⊢ |∑ b ∈ range D.C, D.B b * F (off n + off b)| ≤ D.S
      · exact (l1_le (D := D) D.B (fun b => hF _) (range_mono D.C.le_succ)).trans (mul_le_of_le_one_left ((abs_nonneg _).trans (hF 0)) h.B)
      --> h✝ : ¬z = off n  ⊢ |F z| ≤ D.S
      · exact hF z
    --> this : |∑ c ∈ range (n + 1), D.L c * (Function.update F (off n) (∑ b ∈ range D.C, D.B b * F (off n + off b)) (off c) - ∑ b ∈ range D.C, D.B b * Function.update F (off n) (∑ b ∈ range D.C, D.B b * F (off n + off b)) (off c + off b))| ≤ D.Re + r0 * D.S
    have e : ∀ c ≤ n, ∀ y, ∑ b ∈ range D.C, D.B b * Function.update F (off n) y (off c + off b) = ∑ b ∈ range D.C, D.B b * F (off c + off b) :=
      fun c hc y => sum_congr rfl fun b hb => by
        --> c : ℕ;  hc : c ≤ n;  y : ℝ;  b : ℕ;  hb : b ∈ range D.C
        --> ⊢ D.B b * Function.update F (off n) y (off c + off b) = D.B b * F (off c + off b)
        rw [Function.update_of_ne]; intro e; have e := congrArg key e; rw [map_add] at e
        --> e✝ : off c + off b = off n;  e : key (off c) + key (off b) = key (off n)  ⊢ False
        have := h.pos (mem_range.1 hb)
        --> this : 0 < key (off b)
        rcases hc.eq_or_lt with rfl | hc
        --> hn : c < D.C
        --> ih : ∀ (F : (Fin d → ℤ) → ℝ), (∀ (z : Fin d → ℤ), |F z| ≤ D.S) → |∑ c ∈ range (c + 1), …| ≤ D.Re + r0 * D.S
        --> this : |∑ c_1 ∈ range (c + 1), D.L c_1 * (Function.update F (off c) (∑ b ∈ range D.C, D.B b * F (off c + off b)) (off c_1) - ∑ b ∈ range D.C, D.B b * Function.update F (off c) (∑ b ∈ range D.C, D.B b * F (off c + off b)) (off c_1 + off b))| ≤ D.Re + r0 * D.S
        --> hc : c ≤ c;  e✝ : off c + off b = off c;  e : key (off c) + key (off b) = key (off c)
        · omega
        --> hc : c < n
        · have := h.lt hc hn.le; /-> this : key (off n) < key (off c) -/ omega
    rw [sum_range_succ, e n le_rfl, Function.update_self, sub_self, mul_zero, add_zero] at this
    --> this : |∑ x ∈ range n, D.L x * (Function.update F (off n) … (off x) - ∑ b ∈ range D.C, D.B b * Function.update F (off n) … (off x + off b))| ≤ D.Re + r0 * D.S
    refine le_trans (le_of_eq (congrArg _ (sum_congr rfl fun c hc => ?_))) this
    --> c : ℕ;  hc : c ∈ range n
    --> ⊢ … = D.L c * (Function.update F (off n) (∑ b ∈ range D.C, D.B b * F (off n + off b)) (off c) - ∑ b ∈ range D.C, D.B b * Function.update F (off n) (∑ b ∈ range D.C, D.B b * F (off n + off b)) (off c + off b))
    rw [e c (mem_range.1 hc).le, Function.update_of_ne fun e => (h.lt (mem_range.1 hc) hn.le).ne' (congrArg key e)]

variable {G : Type} [Fintype G] [DecidableEq G] [AddCommGroup G]
def fl (C : ℕ) (o : ℕ → G) (a : ℕ → ℝ) (σ : G → ℝ) (i : G) : ℝ := ∑ b ∈ range C, a b * σ (i - o b)

lemma Valid.quad_le (h : D.Valid off key r0 r1 r2 r3) (φ : (Fin d → ℤ) →+ G) (σ : G → ℝ) (hσ : ∀ i, |σ i| ≤ D.S) :
    ∑ i, (D.sg * D.t * ∑ k, σ i * σ (i + φ (Pi.single k 1)) - D.quad (fl D.C (φ ∘ off) D.B σ i) (σ i) +
      fl D.C (φ ∘ off) D.B σ i * fl (D.C + 1) (φ ∘ off) D.Γ σ i) ≤ r3 * (Fintype.card G * D.S ^ 2) := by
  have S0 := (abs_nonneg _).trans (hσ 0)
  --> S0 : 0 ≤ D.S
  have a := (abs_le.1 (h.res3 (fun z => ∑ i, σ i * σ (i - φ z)) (Fintype.card G * D.S ^ 2) fun z =>
    (abs_sum_le_sum_abs _ _).trans ((sum_le_sum (g := fun _ => D.S ^ 2) fun i _ => by rw [abs_mul, pow_two]; gcongr <;> apply hσ).trans (by simp)))).2
  --> a : ∑ c ∈ range (D.C + 1), ∑ b ∈ range (D.C + 1), (fun c b => (D.Q c b + D.Q b c) / 2) c b * ∑ i, σ i * σ (i - φ ((fun c b => off b - off c) c b)) ≤ r3 * (↑(Fintype.card G) * D.S ^ 2)
  refine le_trans (le_of_eq ?_) a
  --> ⊢ … = ∑ c ∈ range (D.C + 1), ∑ b ∈ range (D.C + 1), (fun c b => (D.Q c b + D.Q b c) / 2) c b * ∑ i, σ i * σ (i - φ ((fun c b => off b - off c) c b))
  have b : ∀ c b, ∑ i, σ i * σ (i - φ (off b - off c)) = ∑ i, σ (i - φ (off c)) * σ (i - φ (off b)) := fun c b => by
    --> c b : ℕ  ⊢ ∑ i, σ i * σ (i - φ (off b - off c)) = ∑ i, σ (i - φ (off c)) * σ (i - φ (off b))
    symm; rw [← sum_shift (φ (off c))]; /-> ⊢ ∑ i, σ (i + φ (off c) - φ (off c)) * σ (i + φ (off c) - φ (off b)) = ∑ i, σ i * σ (i - φ (off b - off c)) -/ simp [sub_sub_eq_add_sub]
  trans ∑ c ∈ range (D.C + 1), ∑ b ∈ range (D.C + 1), D.Q c b * ∑ i, σ (i - φ (off c)) * σ (i - φ (off b)); swap
  --> ⊢ ∑ c ∈ range (D.C + 1), ∑ b ∈ range (D.C + 1), D.Q c b * ∑ i, σ (i - φ (off c)) * σ (i - φ (off b)) = …
  · simp only [b, add_div, add_mul, sum_add_distrib]; nth_rw 3 [sum_comm]; simp only [← sum_add_distrib]
    --> ⊢ … = ∑ x ∈ range (D.C + 1), ∑ x_1 ∈ range (D.C + 1), (D.Q x x_1 / 2 * ∑ i, σ (i - φ (off x)) * σ (i - φ (off x_1)) + D.Q x x_1 / 2 * ∑ i, σ (i - φ (off x_1)) * σ (i - φ (off x)))
    refine sum_congr rfl fun c _ => sum_congr rfl fun b _ => ?_
    --> c : ℕ;  x✝¹ : c ∈ range (D.C + 1);  b : ℕ;  x✝ : b ∈ range (D.C + 1)
    --> ⊢ … = D.Q c b / 2 * ∑ i, σ (i - φ (off c)) * σ (i - φ (off b)) + D.Q c b / 2 * ∑ i, σ (i - φ (off b)) * σ (i - φ (off c))
    simp only [mul_comm (σ (_ - φ (off c)))]; /-> ⊢ D.Q c b * ∑ x, σ (x - φ (off b)) * σ (x - φ (off c)) = D.Q c b / 2 * ∑ x, σ (x - φ (off b)) * σ (x - φ (off c)) + … -/ ring
  --> ⊢ … = ∑ c ∈ range (D.C + 1), ∑ b ∈ range (D.C + 1), D.Q c b * ∑ i, σ (i - φ (off c)) * σ (i - φ (off b))
  obtain ⟨nn, n1, n2⟩ := h.nn
  --> nn : Fin d → ℕ;  n1 : ∀ (k : Fin d), nn k < D.C + 1 ∧ off (nn k) = Pi.single k 1
  --> n2 : ∀ (b : ℕ), D.nn b = ∑ k, if nn k = b then 1 else 0
  have c : ∀ i, ∑ c ∈ range (D.C + 1), ∑ b ∈ range (D.C + 1), D.Q c b * (σ (i - φ (off c)) * σ (i - φ (off b))) =
      D.sg * D.t * ∑ k, σ i * σ (i - φ (Pi.single k 1)) - D.quad (fl D.C (φ ∘ off) D.B σ i) (σ i) + fl D.C (φ ∘ off) D.B σ i * fl (D.C + 1) (φ ∘ off) D.Γ σ i := fun i => by
    --> i : G
    --> ⊢ ∑ c ∈ range (D.C + 1), ∑ b ∈ range (D.C + 1), D.Q c b * (σ (i - φ (off c)) * σ (i - φ (off b))) = D.sg * D.t * ∑ k, σ i * σ (i - φ (Pi.single k 1)) - … + …
    have e1 : ∑ b ∈ range (D.C + 1), D.nn b * σ (i - φ (off b)) = ∑ k, σ (i - φ (Pi.single k 1)) := by
      simp only [n2, sum_mul]; rw [sum_comm]; /-> ⊢ ∑ y, ∑ x ∈ range (D.C + 1), (if nn y = x then 1 else 0) * σ (i - φ (off x)) = ∑ k, σ (i - φ (Pi.single k 1)) -/ simp only [ite_mul, zero_mul, one_mul, sum_ite_eq, mem_range, n1, if_true]
    have e2 : ∑ b ∈ range (D.C + 1), D.B b * σ (i - φ (off b)) = fl D.C (φ ∘ off) D.B σ i := by simp [fl, sum_range_succ, h.zero]
    have e3 : ∀ c b, D.Q c b * (σ (i - φ (off c)) * σ (i - φ (off b))) =
        (if c = D.C then σ i else 0) * (D.sg * D.t * (D.nn b * σ (i - φ (off b))) - D.c1 * (D.B b * σ (i - φ (off b))) - D.c2 * if b = D.C then σ i else 0) +
        D.B c * σ (i - φ (off c)) * (D.Γ b * σ (i - φ (off b)) - D.c3 * (D.B b * σ (i - φ (off b)))) := fun c b => by
      --> c b : ℕ
      --> ⊢ … = (if c = D.C then σ i else 0) * (D.sg * D.t * (D.nn b * σ (i - φ (off b))) - D.c1 * (D.B b * σ (i - φ (off b))) - D.c2 * if b = D.C then σ i else 0) + D.B c * σ (i - φ (off c)) * (D.Γ b * σ (i - φ (off b)) - D.c3 * (D.B b * σ (i - φ (off b))))
      unfold Q; /-> ⊢ ((if c = D.C then D.sg * D.t * D.nn b - D.c1 * D.B b - D.c2 * if b = D.C then 1 else 0 else 0) + D.B c * (D.Γ b - D.c3 * D.B b)) * … = … -/ split_ifs <;> subst_vars <;> (try simp only [h.off0, map_zero, sub_zero]) <;> ring
    simp only [e3, sum_add_distrib, ← mul_sum, ← sum_mul, sum_sub_distrib, e1, e2, sum_ite_eq', self_mem_range_succ, if_true]
    --> ⊢ σ i * (D.sg * D.t * ∑ k, σ (i - φ (Pi.single k 1)) - D.c1 * fl D.C (⇑φ ∘ off) D.B σ i - D.c2 * σ i) + fl D.C (⇑φ ∘ off) D.B σ i * (∑ x ∈ range (D.C + 1), D.Γ x * σ (i - φ (off x)) - D.c3 * fl D.C (⇑φ ∘ off) D.B σ i) = D.sg * D.t * (σ i * ∑ k, σ (i - φ (Pi.single k 1))) - … + …
    simp only [quad, fl, Function.comp]; /-> ⊢ σ i * (… - D.c1 * ∑ x ∈ range D.C, D.B x * σ (i - φ (off x)) - D.c2 * σ i) + (∑ x ∈ range D.C, D.B x * σ (i - φ (off x))) * (… - D.c3 * ∑ x ∈ range D.C, D.B x * σ (i - φ (off x))) = … - ((D.c1 * ∑ x ∈ range D.C, D.B x * σ (i - φ (off x))) * σ i + D.c2 * σ i ^ 2 + D.c3 * (∑ x ∈ range D.C, D.B x * σ (i - φ (off x))) ^ 2) + (∑ x ∈ range D.C, D.B x * σ (i - φ (off x))) * ∑ x ∈ range (D.C + 1), D.Γ x * σ (i - φ (off x)) -/ ring
  trans ∑ i, ∑ c ∈ range (D.C + 1), ∑ b ∈ range (D.C + 1), D.Q c b * (σ (i - φ (off c)) * σ (i - φ (off b)))
  --> ⊢ … = ∑ i, ∑ c ∈ range (D.C + 1), ∑ b ∈ range (D.C + 1), D.Q c b * (σ (i - φ (off c)) * σ (i - φ (off b)))
  · simp only [c, sum_add_distrib, sum_sub_distrib, ← mul_sum _ _ (D.sg * D.t)]; congr 3
    --> ⊢ ∑ i, ∑ k, σ i * σ (i + φ (Pi.single k 1)) = ∑ i, ∑ k, σ i * σ (i - φ (Pi.single k 1))
    rw [sum_comm, sum_comm (s := (univ : Finset G))]; refine sum_congr rfl fun k _ => ?_
    --> k : Fin d;  x✝ : k ∈ univ
    --> ⊢ ∑ x, σ x * σ (x + φ (Pi.single k 1)) = ∑ x, σ x * σ (x - φ (Pi.single k 1))
    symm; rw [← sum_shift (φ (Pi.single k 1))]; /-> ⊢ ∑ i, σ (i + φ (Pi.single k 1)) * σ (i + φ (Pi.single k 1) - φ (Pi.single k 1)) = … -/ simp [mul_comm]
  --> ⊢ ∑ i, ∑ c ∈ range (D.C + 1), ∑ b ∈ range (D.C + 1), D.Q c b * (σ (i - φ (off c)) * σ (i - φ (off b))) = …
  · simp only [mul_sum]; rw [sum_comm]; /-> ⊢ ∑ y ∈ range (D.C + 1), ∑ x, ∑ b ∈ range (D.C + 1), D.Q y b * (σ (x - φ (off y)) * σ (x - φ (off b))) = ∑ x ∈ range (D.C + 1), ∑ x_1 ∈ range (D.C + 1), ∑ i, D.Q x x_1 * (σ (i - φ (off x)) * σ (i - φ (off x_1))) -/ exact sum_congr rfl fun _ _ => sum_comm

lemma Valid.bound (h : D.Valid off key r0 r1 r2 r3) : ∃ Cb, ∀ (G : Type) [Fintype G] [DecidableEq G] [AddCommGroup G] (φ : (Fin d → ℤ) →+ G) (tm : G → ℤ) (bad : Finset G),
    (∀ j ∉ bad, ∀ a ≤ D.C, ∀ b ≤ D.C, ∀ c ≤ D.C, key (off c) < key (off a) + key (off b) → tm (j + φ (off c) - φ (off a) - φ (off b)) < tm j) →
    D.sg * log (Zs (fun k => φ (Pi.single k 1)) D.t (fun a : Fin D.q => D.p a) fun a => D.s a) ≤ Fintype.card G * D.value r0 r1 r2 r3 + #bad * Cb := by
  obtain ⟨q0, P3, Ng0, Nc0⟩ := h.sizes
  --> q0 : 0 < D.q;  P3 : 3 ≤ D.P;  Ng0 : 0 < D.Ng;  Nc0 : 0 < D.Nc
  have : NeZero D.q := ⟨q0.ne'⟩
  have S0 := (abs_nonneg _).trans (h.atoms 0 q0).2
  --> S0 : 0 ≤ D.S
  have l0 : ∀ a, 0 ≤ D.l1 a := fun a => sum_nonneg fun _ _ => abs_nonneg _
  have Re0 : 0 ≤ D.Re := mul_nonneg (l0 _) S0
  have δ0 : 0 ≤ D.Re / D.Ng := by positivity
  have K0 : ∀ p ∈ range D.F, 0 < D.K 0 p := fun p hp => one_div_pos.2 (sum_pos (fun c hc => one_div_pos.2 (h.α 0 two_pos c (mem_range.1 hc) p (mem_range.1 hp))) (by simp))
  obtain ⟨Cb, hCb⟩ := Finite.exists_le fun z : Fin D.Ng × Fin D.q => D.sg * (D.base (gp D.Re D.Ng z.1) z.2 + log D.q) - D.Vend (D.R0 r1) (gp D.Re D.Ng z.1) +
    ∑ p ∈ range D.F, D.e (gp D.Re D.Ng z.1) (D.s z.2) p ^ 2 / (4 * D.K 0 p)
  --> Cb : ℝ
  --> hCb : ∀ (i : Fin D.Ng × Fin D.q), D.sg * (D.base (gp D.Re D.Ng ↑i.1) ↑i.2 + log ↑D.q) - D.Vend (D.R0 r1) (gp D.Re D.Ng ↑i.1) + ∑ p ∈ range D.F, D.e (gp D.Re D.Ng ↑i.1) (D.s ↑i.2) p ^ 2 / (4 * D.K 0 p) ≤ Cb
  refine ⟨Cb, fun G _ _ _ φ tm bad htm => ?_⟩
  --> G : Type;  x✝² : Fintype G;  x✝¹ : DecidableEq G;  x✝ : AddCommGroup G;  φ : (Fin d → ℤ) →+ G
  --> tm : G → ℤ;  bad : Finset G
  --> htm : ∀ j ∉ bad, ∀ a ≤ D.C, ∀ b ≤ D.C, ∀ c ≤ D.C, key (off c) < key (off a) + key (off b) → tm (j + φ (off c) - φ (off a) - φ (off b)) < tm j
  choose ix ix1 ix2 using gp_cover D.Re Ng0
  --> ix : ℝ → ℕ;  ix1 : ∀ (x : ℝ), ix x < D.Ng
  --> ix2 : ∀ (x : ℝ), |x| ≤ D.Re → |x - gp D.Re D.Ng (ix x)| ≤ D.Re / ↑D.Ng
  let o := φ ∘ off
  let η := fun (σ : G → ℝ) j => gp D.Re D.Ng (ix (fl D.C o D.B σ j))
  let ρ := fun (σ : G → ℝ) i => ∑ c ∈ range (D.C + 1), ∑ b ∈ range (D.C + 1), D.ra c b * if key (off c + off b) ≤ key (off 0) then 0 else σ (i - φ (off c + off b))
  let Y := fun σ c i => ρ σ i + fl c o D.L (fun j => σ j - η σ j) i
  let Θ := fun σ j => ∑ c ∈ range D.C, ∑ b ∈ range D.C, (if c ≤ b then D.γ c * D.L b else 0) * η σ (j + o b - o c)
  let xx := fun σ j p => ∑ c ∈ range D.C, pe D.P (D.x c p) (Y σ c (j + o c)) + if p = 1 then -Θ σ j else 0
  let U := fun σ j s => ∑ p ∈ range D.F, xx σ j p * D.e (η σ j) s p - (D.Vend (D.R0 r1) (η σ j) + ∑ p ∈ range D.F, D.K 0 p * xx σ j p ^ 2)
  have ηb : ∀ σ j, |η σ j| ≤ D.Re := fun σ j => gp_le Re0 (ix1 _)
  have sg2 : ∀ x, D.sg * (D.sg * x) = x := by rcases h.sg with h | h <;> simp [h]
  have core : ∀ σ : G → ℝ, (∀ i, |σ i| ≤ D.S) → (∀ j, ∑ p ∈ range D.F, D.K 1 p * xx σ j p ^ 2 ≤ D.Qmax) ∧
      ∑ i, (D.sg * D.t * ∑ k, σ i * σ (i + φ (Pi.single k 1)) - D.quad (η σ i) (σ i) - U σ i (σ i)) ≤ Fintype.card G * D.value r0 r1 r2 r3 := fun σ hσ => by
    --> σ : G → ℝ;  hσ : ∀ (i : G), |σ i| ≤ D.S
    --> ⊢ (∀ (j : G), ∑ p ∈ range D.F, D.K 1 p * xx σ j p ^ 2 ≤ D.Qmax) ∧ ∑ i, (D.sg * D.t * ∑ k, σ i * σ (i + φ (Pi.single k 1)) - D.quad (η σ i) (σ i) - U σ i (σ i)) ≤ …
    have b1 : ∀ j, |fl D.C o D.B σ j| ≤ D.Re := fun j => l1_le D.B (fun _ => hσ _) (range_mono D.C.le_succ)
    have b2 : ∀ j, |fl D.C o D.B σ j - η σ j| ≤ D.Re / D.Ng := fun j => ix2 _ (b1 j)
    have b3 : ∀ i, |ρ σ i| ≤ r0 * D.S := fun i => h.res0 (fun z => if key z ≤ key (off 0) then 0 else σ (i - φ z)) _ fun z => by split_ifs <;> simp [S0, hσ]
    have b4 : ∀ c ≤ D.C, ∀ i, |Y σ c i - ρ σ i - ∑ c ∈ range c, D.L c * (σ (i - φ (off c)) - ∑ b ∈ range D.C, D.B b * σ (i - φ (off c + off b)))| ≤ D.l1 D.L * (D.Re / D.Ng) := fun c hc i => by
      --> c : ℕ;  hc : c ≤ D.C;  i : G
      --> ⊢ |Y σ c i - ρ σ i - ∑ c ∈ range c, D.L c * (σ (i - φ (off c)) - ∑ b ∈ range D.C, D.B b * σ (i - φ (off c + off b)))| ≤ D.l1 D.L * (D.Re / ↑D.Ng)
      refine le_trans (le_of_eq (congrArg _ ?_)) (l1_le D.L (fun b => b2 (i - o b)) (range_mono (hc.trans D.C.le_succ)))
      --> ⊢ … = ∑ i_1 ∈ range c, D.L i_1 * (fl D.C o D.B σ (i - o i_1) - η σ (i - o i_1))
      simp only [Y, add_sub_cancel_left]; rw [fl, ← sum_sub_distrib]
      --> ⊢ ∑ x ∈ range c, (D.L x * (σ (i - o x) - η σ (i - o x)) - D.L x * (σ (i - φ (off x)) - ∑ b ∈ range D.C, D.B b * σ (i - φ (off x + off b)))) = …
      exact sum_congr rfl fun _ _ => by simp only [fl, o, Function.comp, map_add, sub_sub]; /-> x✝ : x✝¹ ∈ range c  ⊢ D.L x✝¹ * (σ (i - φ (off x✝¹)) - η σ (i - φ (off x✝¹))) - D.L x✝¹ * (σ (i - φ (off x✝¹)) - ∑ x ∈ range D.C, D.B x * σ (i - (φ (off x✝¹) + φ (off x)))) = D.L x✝¹ * (∑ x ∈ range D.C, D.B x * σ (i - (φ (off x✝¹) + φ (off x))) - η σ (i - φ (off x✝¹))) -/ ring
    have b5 : ∀ c ≤ D.C, ∀ i, |Y σ c i| ≤ D.R := fun c hc i => by
      --> c : ℕ;  hc : c ≤ D.C;  i : G  ⊢ |Y σ c i| ≤ D.R
      have a := abs_le.1 (h.range_le hc (fun z => σ (i - φ z)) fun _ => hσ _); have b := abs_le.1 (b4 c hc i); have c := abs_le.1 (b3 i); have := h.R
      --> hc : c✝ ≤ D.C
      --> a : -(D.Re + r0 * D.S) ≤ ∑ c ∈ range c✝, D.L c * (σ (i - φ (off c)) - ∑ b ∈ range D.C, D.B b * σ (i - φ (off c + off b))) ∧ ∑ c ∈ range c✝, D.L c * (σ (i - φ (off c)) - ∑ b ∈ range D.C, D.B b * σ (i - φ (off c + off b))) ≤ D.Re + r0 * D.S
      --> b : -(D.l1 D.L * (D.Re / ↑D.Ng)) ≤ Y σ c✝ i - ρ σ i - ∑ c ∈ range c✝, D.L c * (σ (i - φ (off c)) - ∑ b ∈ range D.C, D.B b * σ (i - φ (off c + off b))) ∧ Y σ c✝ i - ρ σ i - ∑ c ∈ range c✝, D.L c * (σ (i - φ (off c)) - ∑ b ∈ range D.C, D.B b * σ (i - φ (off c + off b))) ≤ D.l1 D.L * (D.Re / ↑D.Ng)
      --> c : -(r0 * D.S) ≤ ρ σ i ∧ ρ σ i ≤ r0 * D.S;  this : D.Re + r0 * D.S + D.R0 r0 ≤ D.R
      --> ⊢ |Y σ c✝ i| ≤ D.R
      rw [R0] at this; rw [abs_le]; /-> this : D.Re + r0 * D.S + (r0 * D.S + D.Re / ↑D.Ng + D.l1 D.L * (D.Re / ↑D.Ng)) ≤ D.R  ⊢ -D.R ≤ Y σ c✝ i ∧ Y σ c✝ i ≤ D.R -/ constructor <;> linarith
    have b6 : ∀ i, |Y σ D.C i - fl D.C o D.B σ i| ≤ D.R0 r1 - D.Re / D.Ng := fun i => by
      --> i : G  ⊢ |Y σ D.C i - fl D.C o D.B σ i| ≤ D.R0 r1 - D.Re / ↑D.Ng
      have a := abs_le.1 (h.res1 (fun z => σ (i - φ z)) _ fun _ => hσ _); have b := abs_le.1 (b4 _ le_rfl i); have c := h.lin fun z => σ (i - φ z)
      --> a : -(r1 * D.S) ≤ ∑ c ∈ range (D.C + 1), ∑ b ∈ range (D.C + 1), (fun c b => if key (off c + off b) ≤ key (off 0) then D.ra c b else 0) c b * σ (i - φ ((fun c b => off c + off b) c b)) ∧ ∑ c ∈ range (D.C + 1), ∑ b ∈ range (D.C + 1), (fun c b => if key (off c + off b) ≤ key (off 0) then D.ra c b else 0) c b * σ (i - φ ((fun c b => off c + off b) c b)) ≤ r1 * D.S
      --> b : -(D.l1 D.L * (D.Re / ↑D.Ng)) ≤ Y σ D.C i - ρ σ i - ∑ c ∈ range D.C, D.L c * (σ (i - φ (off c)) - ∑ b ∈ range D.C, D.B b * σ (i - φ (off c + off b))) ∧ Y σ D.C i - ρ σ i - ∑ c ∈ range D.C, D.L c * (σ (i - φ (off c)) - ∑ b ∈ range D.C, D.B b * σ (i - φ (off c + off b))) ≤ D.l1 D.L * (D.Re / ↑D.Ng)
      --> c : ∑ c ∈ range (D.C + 1), ∑ b ∈ range (D.C + 1), D.ra c b * σ (i - φ (off c + off b)) = ∑ b ∈ range D.C, D.B b * σ (i - φ (off b)) - ∑ c ∈ range D.C, D.L c * (σ (i - φ (off c)) - ∑ b ∈ range D.C, D.B b * σ (i - φ (off c + off b)))
      have e : ρ σ i + ∑ c ∈ range (D.C + 1), ∑ b ∈ range (D.C + 1), (if key (off c + off b) ≤ key (off 0) then D.ra c b else 0) * σ (i - φ (off c + off b)) =
          ∑ c ∈ range (D.C + 1), ∑ b ∈ range (D.C + 1), D.ra c b * σ (i - φ (off c + off b)) := by
        simp only [ρ, ← sum_add_distrib]; /-> ⊢ ∑ x ∈ range (D.C + 1), ∑ x_1 ∈ range (D.C + 1), ((D.ra x x_1 * if key (off x + off x_1) ≤ key (off 0) then 0 else σ (i - φ (off x + off x_1))) + (if key (off x + off x_1) ≤ key (off 0) then D.ra x x_1 else 0) * σ (i - φ (off x + off x_1))) = … -/ exact sum_congr rfl fun _ _ => sum_congr rfl fun _ _ => by split_ifs <;> simp
      have f : fl D.C o D.B σ i = ∑ b ∈ range D.C, D.B b * σ (i - φ (off b)) := rfl
      rw [R0, abs_le]; /-> ⊢ -(r1 * D.S + D.Re / ↑D.Ng + D.l1 D.L * (D.Re / ↑D.Ng) - D.Re / ↑D.Ng) ≤ Y σ D.C i - fl D.C o D.B σ i ∧ Y σ D.C i - fl D.C o D.B σ i ≤ r1 * D.S + D.Re / ↑D.Ng + D.l1 D.L * (D.Re / ↑D.Ng) - D.Re / ↑D.Ng -/ constructor <;> linarith
    have st := fun c (hc : c ∈ range D.C) i => D.step_le P3 h.zero.1 Nc0 c h.step (mem_range.1 hc) (b5 c (mem_range.1 hc).le i)
    --> st : ∀ c ∈ range D.C, ∀ (i : G), ∑ p ∈ range D.F, D.α 1 c p * pe D.P (D.x c p) (Y σ c i) ^ 2 ≤ D.Qb c ∧ ∀ (η σ_1 : ℝ), |η| ≤ D.Re → pe D.P (D.V (c + 1)) (Y σ c i + D.L c * (σ_1 - η)) - pe D.P (D.V c) (Y σ c i) ≤ ∑ p ∈ range D.F, (pe D.P (D.x c p) (Y σ c i) * D.e η σ_1 p - D.α 0 c p * pe D.P (D.x c p) (Y σ c i) ^ 2) + pe D.P (D.gg c) η + D.γ c * Y σ c i * η
    have α0 := h.α 0 two_pos D.C (by simp) 1 (by unfold F; /-> ⊢ 1 < D.P + D.P -/ omega)
    --> α0 : 0 < D.α 0 D.C 1
    have θ0 : 0 ≤ D.θ := sum_nonneg fun _ _ => sum_nonneg fun _ _ => abs_nonneg _
    have k1 : ∀ m < 2, ∀ j, ∑ p ∈ range D.F, D.K m p * xx σ j p ^ 2 ≤ ∑ c ∈ range D.C, ∑ p ∈ range D.F, D.α m c p * pe D.P (D.x c p) (Y σ c (j + o c)) ^ 2 + D.α m D.C 1 * Θ σ j ^ 2 := fun m hm j => by
      --> m : ℕ;  hm : m < 2;  j : G
      --> ⊢ ∑ p ∈ range D.F, D.K m p * xx σ j p ^ 2 ≤ ∑ c ∈ range D.C, ∑ p ∈ range D.F, D.α m c p * pe D.P (D.x c p) (Y σ c (j + o c)) ^ 2 + D.α m D.C 1 * Θ σ j ^ 2
      calc _ ≤ ∑ p ∈ range D.F, (∑ c ∈ range D.C, D.α m c p * pe D.P (D.x c p) (Y σ c (j + o c)) ^ 2 + D.α m D.C p * (if p = 1 then -Θ σ j else 0) ^ 2) := sum_le_sum fun p hp => by
            --> p : ℕ;  hp : p ∈ range D.F
            --> ⊢ D.K m p * xx σ j p ^ 2 ≤ ∑ c ∈ range D.C, … + D.α m D.C p * (if p = 1 then -Θ σ j else 0) ^ 2
            have := sq_sum_div_le_sum_sq_div (range (D.C + 1)) (fun c => if c < D.C then pe D.P (D.x c p) (Y σ c (j + o c)) else if p = 1 then -Θ σ j else 0)
              (g := fun c => 1 / D.α m c p) fun c hc => one_div_pos.2 (h.α m hm c (mem_range.1 hc) p (mem_range.1 hp))
            --> this : (∑ i ∈ range (D.C + 1), if i < D.C then pe D.P (D.x i p) (Y σ i (j + o i)) else if p = 1 then -Θ σ j else 0) ^ 2 / ∑ i ∈ range (D.C + 1), 1 / D.α m i p ≤ ∑ i ∈ range (D.C + 1), (if i < D.C then pe D.P (D.x i p) (Y σ i (j + o i)) else if p = 1 then -Θ σ j else 0) ^ 2 / (1 / D.α m i p)
            refine le_trans (le_of_eq ?_) (this.trans (le_of_eq ?_))
            --> ⊢ D.K m p * xx σ j p ^ 2 = (∑ i ∈ range (D.C + 1), if i < D.C then pe D.P (D.x i p) (Y σ i (j + o i)) else if p = 1 then -Θ σ j else 0) ^ 2 / ∑ i ∈ range (D.C + 1), 1 / D.α m i p
            · rw [K, one_div_mul_eq_div]; congr 2; /-> ⊢ xx σ j p = ∑ i ∈ range (D.C + 1), … -/ rw [sum_range_succ, sum_ite_of_true (by simp), if_neg (lt_irrefl _)]
            --> ⊢ ∑ i ∈ range (D.C + 1), (if i < D.C then pe D.P (D.x i p) (Y σ i (j + o i)) else if p = 1 then -Θ σ j else 0) ^ 2 / (1 / D.α m i p) = …
            · rw [sum_range_succ, if_neg (lt_irrefl _)]; congr 1
              --> ⊢ ∑ x ∈ range D.C, (if x < D.C then pe D.P (D.x x p) (Y σ x (j + o x)) else if p = 1 then -Θ σ j else 0) ^ 2 / (1 / D.α m x p) = …
              · exact sum_congr rfl fun c hc => by simp [mem_range.1 hc, mul_comm]
              --> ⊢ (if p = 1 then -Θ σ j else 0) ^ 2 / (1 / D.α m D.C p) = D.α m D.C p * (if p = 1 then -Θ σ j else 0) ^ 2
              · rw [div_div_eq_mul_div]; /-> ⊢ (if p = 1 then -Θ σ j else 0) ^ 2 * D.α m D.C p / 1 = D.α m D.C p * (if p = 1 then -Θ σ j else 0) ^ 2 -/ ring
        _ = _ := by rw [sum_add_distrib, sum_comm]; /-> ⊢ ∑ y ∈ range D.C, ∑ x ∈ range D.F, D.α m y x * pe D.P (D.x y x) (Y σ y (j + o y)) ^ 2 + ∑ x ∈ range D.F, D.α m D.C x * (if x = 1 then -Θ σ j else 0) ^ 2 = … -/ simp [show 1 < D.F by unfold F; omega]
    have k2 : ∀ j, Θ σ j ^ 2 ≤ D.θ * ∑ c ∈ range D.C, ∑ b ∈ range D.C, |if c ≤ b then D.γ c * D.L b else 0| * η σ (j + o b - o c) ^ 2 := fun j => by
      --> j : G
      --> ⊢ Θ σ j ^ 2 ≤ D.θ * ∑ c ∈ range D.C, ∑ b ∈ range D.C, |if c ≤ b then D.γ c * D.L b else 0| * η σ (j + o b - o c) ^ 2
      simp only [Θ, θ, ← sum_product']
      --> ⊢ (∑ x ∈ range D.C ×ˢ range D.C, (if x.1 ≤ x.2 then D.γ x.1 * D.L x.2 else 0) * η σ (j + o x.2 - o x.1)) ^ 2 ≤ (∑ x ∈ range D.C ×ˢ range D.C, |if x.1 ≤ x.2 then D.γ x.1 * D.L x.2 else 0|) * ∑ x ∈ range D.C ×ˢ range D.C, |if x.1 ≤ x.2 then D.γ x.1 * D.L x.2 else 0| * η σ (j + o x.2 - o x.1) ^ 2
      exact sum_sq_le_sum_mul_sum_of_sq_le_mul _ (fun _ _ => abs_nonneg _) (fun _ _ => mul_nonneg (abs_nonneg _) (sq_nonneg _)) fun _ _ => by rw [← mul_assoc, abs_mul_abs_self]; apply le_of_eq; /-> x✝¹ : ℕ × ℕ;  x✝ : x✝¹ ∈ range D.C ×ˢ range D.C  ⊢ ((if x✝¹.1 ≤ x✝¹.2 then D.γ x✝¹.1 * D.L x✝¹.2 else 0) * η σ (j + o x✝¹.2 - o x✝¹.1)) ^ 2 = ((if x✝¹.1 ≤ x✝¹.2 then D.γ x✝¹.1 * D.L x✝¹.2 else 0) * if x✝¹.1 ≤ x✝¹.2 then D.γ x✝¹.1 * D.L x✝¹.2 else 0) * η σ (j + o x✝¹.2 - o x✝¹.1) ^ 2 -/ ring
    refine ⟨fun j => (k1 1 one_lt_two j).trans (add_le_add (sum_le_sum fun c hc => (st c hc _).1) (mul_le_mul_of_nonneg_left ?_ (h.α 1 one_lt_two D.C (by simp) 1 (by unfold F; omega)).le)), ?_⟩
    --> j : G  ⊢ Θ σ j ^ 2 ≤ (D.θ * D.Re) ^ 2
    · rw [← sq_abs]; refine pow_le_pow_left₀ (abs_nonneg _) ?_ _
      --> ⊢ |Θ σ j| ≤ D.θ * D.Re
      simp only [Θ, θ, ← sum_product']; /-> ⊢ |∑ x ∈ range D.C ×ˢ range D.C, (if x.1 ≤ x.2 then D.γ x.1 * D.L x.2 else 0) * η σ (j + o x.2 - o x.1)| ≤ (∑ x ∈ range D.C ×ˢ range D.C, |if x.1 ≤ x.2 then D.γ x.1 * D.L x.2 else 0|) * D.Re -/ exact lin_le _ fun _ => ηb _ _
    --> ⊢ ∑ i, (D.sg * D.t * ∑ k, σ i * σ (i + φ (Pi.single k 1)) - D.quad (η σ i) (σ i) - U σ i (σ i)) ≤ ↑(Fintype.card G) * D.value r0 r1 r2 r3
    have s1 : ∑ j, Θ σ j ^ 2 ≤ D.θ ^ 2 * ∑ j, η σ j ^ 2 := (sum_le_sum fun j _ => k2 j).trans (le_of_eq (by
      --> ⊢ ∑ i, D.θ * ∑ c ∈ range D.C, ∑ b ∈ range D.C, |if c ≤ b then D.γ c * D.L b else 0| * η σ (i + o b - o c) ^ 2 = D.θ ^ 2 * ∑ j, η σ j ^ 2
      rw [← mul_sum, pow_two, mul_assoc]; congr 1; rw [sum_comm, θ, sum_mul]; refine sum_congr rfl fun c _ => ?_
      --> c : ℕ;  x✝ : c ∈ range D.C
      --> ⊢ ∑ x, ∑ b ∈ range D.C, … * η σ (x + o b - o c) ^ 2 = (∑ b ∈ range D.C, |if c ≤ b then D.γ c * D.L b else 0|) * ∑ j, η σ j ^ 2
      rw [sum_comm, sum_mul]; /-> ⊢ ∑ y ∈ range D.C, ∑ x, |if c ≤ y then D.γ c * D.L y else 0| * η σ (x + o y - o c) ^ 2 = ∑ i ∈ range D.C, |if c ≤ i then D.γ c * D.L i else 0| * ∑ j, η σ j ^ 2 -/ simp only [← mul_sum, add_sub_assoc, sum_shift _ fun j => η σ j ^ 2]))
    have s2 : ∑ i, (pe D.P (D.V D.C) (Y σ D.C i) - pe D.P (D.V 0) (Y σ 0 i)) ≤
        ∑ j, ∑ c ∈ range D.C, (∑ p ∈ range D.F, (pe D.P (D.x c p) (Y σ c (j + o c)) * D.e (η σ j) (σ j) p - D.α 0 c p * pe D.P (D.x c p) (Y σ c (j + o c)) ^ 2) + pe D.P (D.gg c) (η σ j)) +
        ∑ i, ∑ c ∈ range D.C, D.γ c * Y σ c i * η σ (i - o c) := by
      simp only [← fun i => sum_range_sub (fun c => pe D.P (D.V c) (Y σ c i)) D.C, sum_comm (s := (univ : Finset G)) (t := range D.C)]
      --> ⊢ ∑ y ∈ range D.C, ∑ x, (pe D.P (D.V (y + 1)) (Y σ (y + 1) x) - pe D.P (D.V y) (Y σ y x)) ≤ ∑ y ∈ range D.C, ∑ x, (∑ p ∈ range D.F, (pe D.P (D.x y p) (Y σ y (x + o y)) * D.e (η σ x) (σ x) p - D.α 0 y p * pe D.P (D.x y p) (Y σ y (x + o y)) ^ 2) + pe D.P (D.gg y) (η σ x)) + ∑ y ∈ range D.C, ∑ x, D.γ y * Y σ y x * η σ (x - o y)
      rw [← sum_add_distrib]; refine sum_le_sum fun c hc => ?_
      --> c : ℕ;  hc : c ∈ range D.C
      --> ⊢ ∑ x, (pe D.P (D.V (c + 1)) (Y σ (c + 1) x) - pe D.P (D.V c) (Y σ c x)) ≤ ∑ x, (∑ p ∈ range D.F, (pe D.P (D.x c p) (Y σ c (x + o c)) * D.e (η σ x) (σ x) p - D.α 0 c p * pe D.P (D.x c p) (Y σ c (x + o c)) ^ 2) + pe D.P (D.gg c) (η σ x)) + ∑ x, D.γ c * Y σ c x * η σ (x - o c)
      conv_rhs => arg 1; rw [← sum_shift (-o c)]
      --> ⊢ … ≤ ∑ i, (∑ p ∈ range D.F, (pe D.P (D.x c p) (Y σ c (i + -o c + o c)) * D.e (η σ (i + -o c)) (σ (i + -o c)) p - D.α 0 c p * pe D.P (D.x c p) (Y σ c (i + -o c + o c)) ^ 2) + pe D.P (D.gg c) (η σ (i + -o c))) + …
      rw [← sum_add_distrib]; refine sum_le_sum fun i _ => ?_
      --> i : G;  x✝ : i ∈ univ
      --> ⊢ pe D.P (D.V (c + 1)) (Y σ (c + 1) i) - pe D.P (D.V c) (Y σ c i) ≤ … + pe D.P (D.gg c) (η σ (i + -o c)) + D.γ c * Y σ c i * η σ (i - o c)
      simp only [← sub_eq_add_neg, sub_add_cancel]
      --> ⊢ … ≤ ∑ x ∈ range D.F, (pe D.P (D.x c x) (Y σ c i) * D.e (η σ (i - o c)) (σ (i - o c)) x - D.α 0 c x * pe D.P (D.x c x) (Y σ c i) ^ 2) + pe D.P (D.gg c) (η σ (i - o c)) + D.γ c * Y σ c i * η σ (i - o c)
      refine le_trans (le_of_eq ?_) ((st c hc i).2 (η σ (i - o c)) (σ (i - o c)) (ηb _ _))
      --> ⊢ … = pe D.P (D.V (c + 1)) (Y σ c i + D.L c * (σ (i - o c) - η σ (i - o c))) - pe D.P (D.V c) (Y σ c i)
      simp only [Y, fl, sum_range_succ, add_assoc]
    have s3 : ∑ i, ∑ c ∈ range D.C, D.γ c * Y σ c i * η σ (i - o c) + ∑ j, Θ σ j * (σ j - η σ j) = ∑ i, Y σ D.C i * fl D.C o D.γ (η σ) i := by
      simp only [Θ, fl, sum_mul, mul_sum, sum_comm (s := (univ : Finset G)) (t := range D.C)]
      --> ⊢ ∑ y ∈ range D.C, ∑ x, D.γ y * Y σ y x * η σ (x - o y) + ∑ x ∈ range D.C, ∑ y ∈ range D.C, ∑ x_1, (if x ≤ y then D.γ x * D.L y else 0) * η σ (x_1 + o y - o x) * (σ x_1 - η σ x_1) = ∑ y ∈ range D.C, ∑ x, Y σ D.C x * (D.γ y * η σ (x - o y))
      rw [← sum_add_distrib]; refine sum_congr rfl fun c hc => ?_
      --> c : ℕ;  hc : c ∈ range D.C
      --> ⊢ ∑ x, D.γ c * Y σ c x * η σ (x - o c) + ∑ y ∈ range D.C, ∑ x, (if c ≤ y then D.γ c * D.L y else 0) * η σ (x + o y - o c) * (σ x - η σ x) = ∑ x, Y σ D.C x * (D.γ c * η σ (x - o c))
      conv_lhs => enter [2, 2, b]; rw [← sum_shift (-o b)]
      --> ⊢ … + ∑ b ∈ range D.C, ∑ i, (if c ≤ b then D.γ c * D.L b else 0) * η σ (i + -o b + o b - o c) * (σ (i + -o b) - η σ (i + -o b)) = …
      rw [sum_comm, ← sum_add_distrib]; refine sum_congr rfl fun i _ => ?_
      --> i : G;  x✝ : i ∈ univ
      --> ⊢ D.γ c * Y σ c i * η σ (i - o c) + ∑ x ∈ range D.C, (if c ≤ x then D.γ c * D.L x else 0) * η σ (i + -o x + o x - o c) * (σ (i + -o x) - η σ (i + -o x)) = Y σ D.C i * (D.γ c * η σ (i - o c))
      simp only [← sub_eq_add_neg, sub_add_cancel, Y, fl, ite_mul, zero_mul]
      --> ⊢ (D.γ c * (ρ σ i + ∑ x ∈ range c, D.L x * (σ (i - o x) - η σ (i - o x))) * η σ (i - o c) + ∑ x ∈ range D.C, if c ≤ x then D.γ c * D.L x * η σ (i - o c) * (σ (i - o x) - η σ (i - o x)) else 0) = (ρ σ i + ∑ x ∈ range D.C, D.L x * (σ (i - o x) - η σ (i - o x))) * (D.γ c * η σ (i - o c))
      rw [← sum_filter, ← sum_range_add_sum_Ico _ (mem_range.1 hc).le, show {b ∈ range D.C | c ≤ b} = Ico c D.C by ext; simp; omega, ← add_assoc, add_mul _ (∑ _ ∈ Ico _ _, _), sum_mul]
      --> ⊢ … + ∑ a ∈ Ico c D.C, D.γ c * D.L a * η σ (i - o c) * (σ (i - o a) - η σ (i - o a)) = (ρ σ i + ∑ k ∈ range c, D.L k * (σ (i - o k) - η σ (i - o k))) * (D.γ c * η σ (i - o c)) + ∑ i_1 ∈ Ico c D.C, D.L i_1 * (σ (i - o i_1) - η σ (i - o i_1)) * (D.γ c * η σ (i - o c))
      congr 1; ring; /-> ⊢ ∑ a ∈ Ico c D.C, D.γ c * D.L a * η σ (i - o c) * (σ (i - o a) - η σ (i - o a)) = ∑ i_1 ∈ Ico c D.C, D.L i_1 * (σ (i - o i_1) - η σ (i - o i_1)) * (D.γ c * η σ (i - o c)) -/ exact sum_congr rfl fun _ _ => by ring
    have s4 : ∀ j, ∑ c ∈ range D.C, (∑ p ∈ range D.F, (pe D.P (D.x c p) (Y σ c (j + o c)) * D.e (η σ j) (σ j) p - D.α 0 c p * pe D.P (D.x c p) (Y σ c (j + o c)) ^ 2) + pe D.P (D.gg c) (η σ j)) -
        Θ σ j * (σ j - η σ j) - D.α 0 D.C 1 * (Θ σ j ^ 2 - D.θ ^ 2 * η σ j ^ 2) - (pe D.P (D.V D.C) (Y σ D.C j) - pe D.P (D.V 0) (Y σ 0 j)) +
        (D.quad (fl D.C o D.B σ j) (σ j) - D.quad (η σ j) (σ j) + Y σ D.C j * fl D.C o D.γ (η σ) j - fl D.C o D.B σ j * fl (D.C + 1) o D.Γ σ j) - U σ j (σ j) ≤ D.v0 r0 + D.err r1 r2 := fun j => by
      --> j : G  ⊢ (long)
      have a : ∑ p ∈ range D.F, xx σ j p * D.e (η σ j) (σ j) p = ∑ c ∈ range D.C, ∑ p ∈ range D.F, pe D.P (D.x c p) (Y σ c (j + o c)) * D.e (η σ j) (σ j) p - Θ σ j * (σ j - η σ j) := by
        simp only [xx, add_mul, sum_add_distrib, sum_mul]; rw [sum_comm]; simp [show 1 < D.F by unfold F; omega, show ∀ a b, D.e a b 1 = b - a by simp [e, e0, E, N, h.zero, show 1 < D.P by omega]]; /-> ⊢ ∑ y ∈ range D.C, ∑ x ∈ range D.F, pe D.P (D.x y x) (Y σ y (j + o y)) * D.e (η σ j) (σ j) x + -(Θ σ j * (σ j - η σ j)) = … -/ ring
      have b : pe D.P (D.V 0) (Y σ 0 j) ≤ D.v0 r0 := sum_le_sum fun k _ => by
        --> k : ℕ;  x✝ : k ∈ range D.P
        --> ⊢ D.V 0 k * Y σ 0 j ^ k ≤ (if k = 0 then D.V 0 k else |D.V 0 k|) * (r0 * D.S) ^ k
        split_ifs with hk
        --> hk : k = 0  ⊢ D.V 0 k * Y σ 0 j ^ k ≤ D.V 0 k * (r0 * D.S) ^ k
        · simp [hk]
        --> hk : ¬k = 0  ⊢ D.V 0 k * Y σ 0 j ^ k ≤ |D.V 0 k| * (r0 * D.S) ^ k
        · refine (le_abs_self _).trans ?_; rw [abs_mul, abs_pow]; gcongr; /-> ⊢ |Y σ 0 j| ≤ r0 * D.S -/ simpa [Y, fl] using b3 j
      have c := plow_le D.P (D.V D.C) (y := η σ j) (z := Y σ D.C j) (ε := D.R0 r1) (by linarith [b6 j, b2 j, abs_sub_le (Y σ D.C j) (fl D.C o D.B σ j) (η σ j)])
      --> c : plow D.P (D.V D.C) (η σ j) (D.R0 r1) ≤ pe D.P (D.V D.C) (Y σ D.C j)  ⊢ (long)
      have e1 : |fl D.C o D.γ (η σ) j - fl (D.C + 1) o D.Γ σ j| ≤ D.l1 D.γ * (D.Re / D.Ng) + r2 * D.S := by
        refine le_trans (le_of_eq ?_) ((abs_sub _ _).trans (add_le_add (l1_le D.γ (fun c => b2 (j - o c)) (range_mono D.C.le_succ)) (h.res2 (fun z => σ (j - φ z)) _ fun _ => hσ _)))
        --> ⊢ … = |∑ i ∈ range D.C, D.γ i * (fl D.C o D.B σ (j - o i) - η σ (j - o i)) - ∑ c ∈ range (D.C + 1), ∑ b ∈ range (D.C + 1), (fun c b => D.γ c * D.B b - (if c = D.C then 1 else 0) * D.Γ b) c b * σ (j - φ ((fun c b => off c + off b) c b))|
        rw [abs_sub_comm]; congr 1
        --> ⊢ fl (D.C + 1) o D.Γ σ j - fl D.C o D.γ (η σ) j = …
        simp only [sub_mul, mul_sub, sum_sub_distrib, mul_assoc, ← mul_sum]
        --> ⊢ … = ∑ x ∈ range D.C, D.γ x * fl D.C o D.B σ (j - o x) - ∑ x ∈ range D.C, D.γ x * η σ (j - o x) - (∑ x ∈ range (D.C + 1), D.γ x * ∑ i ∈ range (D.C + 1), D.B i * σ (j - φ (off x + off i)) - ∑ x ∈ range (D.C + 1), (if x = D.C then 1 else 0) * ∑ i ∈ range (D.C + 1), D.Γ i * σ (j - φ (off x + off i)))
        simp only [ite_mul, one_mul, zero_mul, sum_ite_eq', self_mem_range_succ, if_true]
        --> ⊢ … = … - (… - ∑ i ∈ range (D.C + 1), D.Γ i * σ (j - φ (off D.C + off i)))
        simp [sum_range_succ, h.zero, h.off0, fl, o, sub_sub]; /-> ⊢ ∑ x ∈ range D.C, D.Γ x * σ (j - φ (off x)) + D.Γ D.C * σ j - ∑ x ∈ range D.C, D.γ x * η σ (j - φ (off x)) = ∑ x ∈ range D.C, D.γ x * ∑ x_1 ∈ range D.C, D.B x_1 * σ (j - (φ (off x) + φ (off x_1))) - (∑ x ∈ range D.C, D.γ x * η σ (j - φ (off x)) + (∑ x ∈ range D.C, D.γ x * ∑ x_1 ∈ range D.C, D.B x_1 * σ (j - (φ (off x) + φ (off x_1))) - (∑ x ∈ range D.C, D.Γ x * σ (j - φ (off x)) + D.Γ D.C * σ j))) -/ ring
      have e2 : |fl D.C o D.γ (η σ) j| ≤ D.l1 D.γ * D.Re := l1_le D.γ (fun _ => ηb _ _) (range_mono D.C.le_succ)
      have e3 : |Y σ D.C j - fl D.C o D.B σ j| ≤ D.R0 r1 := by linarith [b6 j]
      have m : ∀ {a b x y : ℝ}, |a| ≤ x → |b| ≤ y → a * b ≤ x * y := fun h h' => (le_abs_self _).trans ((abs_mul _ _).le.trans (mul_le_mul h h' (abs_nonneg _) ((abs_nonneg _).trans h)))
      have e4 : |D.c1 * σ j + D.c3 * (fl D.C o D.B σ j + η σ j)| ≤ |D.c1| * D.S + |D.c3| * (D.Re + D.Re) := by grw [abs_add_le, abs_mul, abs_mul, abs_add_le, hσ, b1, ηb]
      simp only [sum_add_distrib, sum_sub_distrib, U, Vend, err, quad]; rw [pe_sum]; simp only [one_mul]; linarith only [a, b, c, k1 0 two_pos j, m e3 e2, m (b1 j) e1, m e4 (b2 j)]
    have s5 := sum_le_sum fun j (_ : j ∈ univ) => s4 j
    have s6 := h.quad_le φ σ hσ
    --> s6 : ∑ i, (D.sg * D.t * ∑ k, σ i * σ (i + φ (Pi.single k 1)) - D.quad (fl D.C (⇑φ ∘ off) D.B σ i) (σ i) + fl D.C (⇑φ ∘ off) D.B σ i * fl (D.C + 1) (⇑φ ∘ off) D.Γ σ i) ≤ r3 * (↑(Fintype.card G) * D.S ^ 2)
    simp only [sum_add_distrib (s := (univ : Finset G)), sum_sub_distrib (s := (univ : Finset G)), ← mul_sum (univ : Finset G), sum_const, card_univ, nsmul_eq_mul, value] at s2 s5 s6 ⊢
    --> s2 : ∑ x, pe D.P (D.V D.C) (Y σ D.C x) - ∑ x, pe D.P (D.V 0) (Y σ 0 x) ≤ …
    --> s6 : D.sg * D.t * ∑ i, … - ∑ x, D.quad (fl D.C (⇑φ ∘ off) D.B σ x) (σ x) + ∑ x, fl D.C (⇑φ ∘ off) D.B σ x * fl (D.C + 1) (⇑φ ∘ off) D.Γ σ x ≤ r3 * (↑(Fintype.card G) * D.S ^ 2)
    --> ⊢ D.sg * D.t * ∑ i, … - ∑ x, D.quad (η σ x) (σ x) - ∑ x, U σ x (σ x) ≤ ↑(Fintype.card G) * (D.v0 r0 + D.err r1 r2 + r3 * D.S ^ 2)
    linarith only [mul_le_mul_of_nonneg_left s1 α0.le, s2, s3, s5, s6]
  let sp := fun (ω : G → Fin D.q) j => D.s (ω j)
  have core := fun ω => core (sp ω) fun i => (h.atoms _ (ω i).2).2
  --> core : ∀ (ω : G → Fin D.q), (∀ (j : G), ∑ p ∈ range D.F, D.K 1 p * xx (sp ω) j p ^ 2 ≤ D.Qmax) ∧ ∑ i, (D.sg * D.t * ∑ k, sp ω i * sp ω (i + φ (Pi.single k 1)) - D.quad (η (sp ω) i) (sp ω i) - U (sp ω) i (sp ω i)) ≤ …
  refine le_trans (le_of_eq ?_) (causal_bound tm bad (fun j ω (a : Fin D.q) => D.base (η (sp ω) j) a + D.sg * U (sp ω) j (D.s a))
    (fun ω => ∑ i, (log (D.p (ω i)) + D.t * ∑ k, sp ω i * sp ω (i + φ (Pi.single k 1)))) D.sg Cb _ h.sg (fun j ω => ?_) (fun j hj ω ω' hω => ?_) (fun j ω a => ?_)
    fun ω => le_trans (le_of_eq ?_) (core ω).2)
  --> ⊢ … = D.sg * log (∑ ω, rexp (∑ i, (log (D.p ↑(ω i)) + D.t * ∑ k, sp ω i * sp ω (i + φ (Pi.single k 1)))))
  · simp only [Zs, Zc, exp_sum, exp_add, mul_sum, prod_mul_distrib, exp_log (h.atoms _ (Fin.is_lt _)).1, sp]
  --> j : G;  ω : G → Fin D.q
  --> ⊢ D.sg * log (∑ a, rexp (D.base (η (sp ω) j) ↑a + D.sg * U (sp ω) j (D.s ↑a))) ≤ 0
  · have := h.site _ (ix1 (fl D.C o D.B (sp ω) j)) _ ((core ω).1 j)
    --> this : D.sg * log (∑ a ∈ range D.q, rexp (D.base (gp D.Re D.Ng (ix (fl D.C o D.B (sp ω) j))) a + D.sg * ∑ p ∈ range D.F, xx (sp ω) j p * D.e (gp D.Re D.Ng (ix (fl D.C o D.B (sp ω) j))) (D.s a) p)) ≤ D.Vend (D.R0 r1) (gp D.Re D.Ng (ix (fl D.C o D.B (sp ω) j))) + ∑ p ∈ range D.F, D.K 0 p * xx (sp ω) j p ^ 2
    simp only [U, mul_sub, ← add_sub_assoc, exp_sub, ← sum_div]
    --> ⊢ D.sg * log ((∑ i, rexp (D.base (η (sp ω) j) ↑i + D.sg * ∑ p ∈ range D.F, xx (sp ω) j p * D.e (η (sp ω) j) (D.s ↑i) p)) / rexp (D.sg * (D.Vend (D.R0 r1) (η (sp ω) j) + ∑ p ∈ range D.F, D.K 0 p * xx (sp ω) j p ^ 2))) ≤ 0
    rw [log_div (sum_pos (fun _ _ => exp_pos _) univ_nonempty).ne' (exp_pos _).ne', log_exp, mul_sub, sg2, sub_nonpos]
    --> ⊢ D.sg * log … ≤ D.Vend (D.R0 r1) (η (sp ω) j) + …
    rwa [sum_range] at this
  --> j : G;  hj : j ∉ bad;  ω ω' : G → Fin D.q;  hω : ∀ (j_1 : G), tm j_1 < tm j → ω j_1 = ω' j_1
  --> ⊢ (fun a => D.base (η (sp ω) j) ↑a + D.sg * U (sp ω) j (D.s ↑a)) = fun a => D.base (η (sp ω') j) ↑a + D.sg * U (sp ω') j (D.s ↑a)
  · have c0 : ∀ a ≤ D.C, ∀ b ≤ D.C, ∀ c ≤ D.C, key (off c) < key (off a) + key (off b) → sp ω (j + o c - o a - o b) = sp ω' (j + o c - o a - o b) :=
      fun a ha b hb c hc hk => congrArg (fun a : Fin D.q => D.s a) (hω _ (htm j hj a ha b hb c hc hk))
    have le : ∀ a c, a ≤ c → c ≤ D.C → key (off c) ≤ key (off a) := fun a c h1 h2 => by
      --> a c : ℕ;  h1 : a ≤ c;  h2 : c ≤ D.C  ⊢ key (off c) ≤ key (off a)
      rcases h1.eq_or_lt with rfl | h1; /-> h1 : a ≤ a;  h2 : a ≤ D.C  ⊢ key (off a) ≤ key (off a) -/ exacts [le_rfl, (h.lt h1 h2).le]
    have c1 : ∀ a c, a ≤ c → c ≤ D.C → η (sp ω) (j + o c - o a) = η (sp ω') (j + o c - o a) := fun a c h1 h2 => by
      --> a c : ℕ;  h1 : a ≤ c;  h2 : c ≤ D.C  ⊢ η (sp ω) (j + o c - o a) = η (sp ω') (j + o c - o a)
      simp only [η, fl]; congr 2; refine sum_congr rfl fun b hb => ?_
      --> b : ℕ;  hb : b ∈ range D.C
      --> ⊢ D.B b * sp ω (j + o c - o a - o b) = D.B b * sp ω' (j + o c - o a - o b)
      rw [mem_range] at hb; /-> hb : b < D.C -/ rw [c0 a (by omega) b hb.le c h2 (by linarith [le a c h1 h2, h.pos hb])]
    have c2 : η (sp ω) j = η (sp ω') j := by simpa using c1 D.C D.C le_rfl le_rfl
    have c3 : xx (sp ω) j = xx (sp ω') j := by
      ext p; simp only [xx]; congr 1
      --> p : ℕ
      --> ⊢ ∑ c ∈ range D.C, pe D.P (D.x c p) (Y (sp ω) c (j + o c)) = ∑ c ∈ range D.C, pe D.P (D.x c p) (Y (sp ω') c (j + o c))
      · refine sum_congr rfl fun c hc => congrArg _ (congrArg₂ (· + ·) (sum_congr rfl fun a ha => sum_congr rfl fun b hb => ?_) (sum_congr rfl fun a ha => ?_))
        --> c : ℕ;  hc : c ∈ range D.C;  a : ℕ;  ha : a ∈ range (D.C + 1);  b : ℕ;  hb : b ∈ range (D.C + 1)
        --> ⊢ (D.ra a b * if key (off a + off b) ≤ key (off 0) then 0 else sp ω (j + o c - φ (off a + off b))) = D.ra a b * if key (off a + off b) ≤ key (off 0) then 0 else sp ω' (j + o c - φ (off a + off b))
        · rw [mem_range] at ha hb hc; split_ifs with hk; /-> hc : c < D.C;  ha : a < D.C + 1;  hb : b < D.C + 1;  hk : key (off a + off b) ≤ key (off 0)  ⊢ D.ra a b * 0 = D.ra a b * 0 -/ rfl
          --> hc : c < D.C;  ha : a < D.C + 1;  hb : b < D.C + 1;  hk : ¬key (off a + off b) ≤ key (off 0)
          --> ⊢ D.ra a b * sp ω (j + o c - φ (off a + off b)) = D.ra a b * sp ω' (j + o c - φ (off a + off b))
          rw [map_add] at hk ⊢; rw [← sub_sub]; congr 1
          --> hk : ¬key (off a) + key (off b) ≤ key (off 0)
          --> ⊢ sp ω (j + o c - φ (off a) - φ (off b)) = sp ω' (j + o c - φ (off a) - φ (off b))
          exact c0 a (by omega) b (by omega) c hc.le (by linarith [le 0 c (by simp) hc.le])
        --> c : ℕ;  hc : c ∈ range D.C;  a : ℕ;  ha : a ∈ range c
        --> ⊢ D.L a * (fun j => sp ω j - η (sp ω) j) (j + o c - o a) = D.L a * (fun j => sp ω' j - η (sp ω') j) (j + o c - o a)
        · rw [mem_range] at ha hc
          --> hc : c < D.C;  ha : a < c
          have := c0 a (by omega) D.C le_rfl c hc.le (by simpa [h.off0] using h.lt ha hc.le)
          --> this : sp ω (j + o c - o a - o D.C) = sp ω' (j + o c - o a - o D.C)
          rw [show o D.C = 0 by simp [o, h.off0], sub_zero] at this
          --> this : sp ω (j + o c - o a) = sp ω' (j + o c - o a)
          dsimp only; /-> ⊢ D.L a * (sp ω (j + o c - o a) - η (sp ω) (j + o c - o a)) = D.L a * (sp ω' (j + o c - o a) - η (sp ω') (j + o c - o a)) -/ rw [this, c1 a c ha.le hc.le]
      --> p : ℕ  ⊢ (if p = 1 then -Θ (sp ω) j else 0) = if p = 1 then -Θ (sp ω') j else 0
      · congr 2; refine sum_congr rfl fun c _ => sum_congr rfl fun b hb => ?_
        --> c : ℕ;  x✝ : c ∈ range D.C;  b : ℕ;  hb : b ∈ range D.C
        --> ⊢ (if c ≤ b then D.γ c * D.L b else 0) * η (sp ω) (j + o b - o c) = (if c ≤ b then D.γ c * D.L b else 0) * η (sp ω') (j + o b - o c)
        split_ifs with hk
        --> hk : c ≤ b  ⊢ D.γ c * D.L b * η (sp ω) (j + o b - o c) = D.γ c * D.L b * η (sp ω') (j + o b - o c)
        · rw [c1 c b hk (mem_range.1 hb).le]
        --> hk : ¬c ≤ b  ⊢ 0 * η (sp ω) (j + o b - o c) = 0 * η (sp ω') (j + o b - o c)
        · simp
    simp only [U, c2, c3]
  --> j : G;  ω : G → Fin D.q;  a : Fin D.q
  --> ⊢ D.sg * (D.base (η (sp ω) j) ↑a + D.sg * U (sp ω) j (D.s ↑a) + log ↑(Fintype.card (Fin D.q))) ≤ Cb
  · have a1 := hCb (⟨_, ix1 (fl D.C o D.B (sp ω) j)⟩, a)
    --> a1 : D.sg * (D.base (gp D.Re D.Ng ↑(⟨ix (fl D.C o D.B (sp ω) j), ⋯⟩, a).1) ↑(⟨ix (fl D.C o D.B (sp ω) j), ⋯⟩, a).2 + log ↑D.q) - D.Vend (D.R0 r1) (gp D.Re D.Ng ↑(⟨ix (fl D.C o D.B (sp ω) j), ⋯⟩, a).1) + ∑ p ∈ range D.F, D.e (gp D.Re D.Ng ↑(⟨ix (fl D.C o D.B (sp ω) j), ⋯⟩, a).1) (D.s ↑(⟨ix (fl D.C o D.B (sp ω) j), ⋯⟩, a).2) p ^ 2 / (4 * D.K 0 p) ≤ Cb
    have a2 : ∑ p ∈ range D.F, (xx (sp ω) j p * D.e (η (sp ω) j) (D.s a) p - D.K 0 p * xx (sp ω) j p ^ 2) ≤ ∑ p ∈ range D.F, D.e (η (sp ω) j) (D.s a) p ^ 2 / (4 * D.K 0 p) :=
      sum_le_sum fun p hp => by rw [le_div_iff₀ (by linarith [K0 p hp])]; /-> p : ℕ;  hp : p ∈ range D.F  ⊢ (xx (sp ω) j p * D.e (η (sp ω) j) (D.s ↑a) p - D.K 0 p * xx (sp ω) j p ^ 2) * (4 * D.K 0 p) ≤ D.e (η (sp ω) j) (D.s ↑a) p ^ 2 -/ linarith only [sq_nonneg (2 * D.K 0 p * xx (sp ω) j p - D.e (η (sp ω) j) (D.s a) p)]
    rw [sum_sub_distrib] at a2
    --> a2 : ∑ x ∈ range D.F, xx (sp ω) j x * D.e (η (sp ω) j) (D.s ↑a) x - ∑ x ∈ range D.F, D.K 0 x * xx (sp ω) j x ^ 2 ≤ …
    rw [mul_add, mul_add, sg2, Fintype.card_fin]; simp only [U]; dsimp only at a1; linarith only [a1, a2]
  --> ω : G → Fin D.q
  --> ⊢ D.sg * (∑ i, (log (D.p ↑(ω i)) + D.t * ∑ k, sp ω i * sp ω (i + φ (Pi.single k 1))) - ∑ i, (D.base (η (sp ω) i) ↑(ω i) + D.sg * U (sp ω) i (D.s ↑(ω i)))) = ∑ i, (D.sg * D.t * ∑ k, sp ω i * sp ω (i + φ (Pi.single k 1)) - D.quad (η (sp ω) i) (sp ω i) - U (sp ω) i (sp ω i))
  · rw [← sum_sub_distrib, mul_sum]; refine sum_congr rfl fun i _ => ?_
    --> i : G;  x✝ : i ∈ univ  ⊢ D.sg * (log (D.p ↑(ω i)) + … - …) = … - U (sp ω) i (sp ω i)
    simp only [base, mul_sub, mul_add, sg2, sp]; /-> ⊢ D.sg * log (D.p ↑(ω i)) + D.sg * (D.t * ∑ x, D.s ↑(ω i) * D.s ↑(ω (i + φ (Pi.single x 1)))) - (D.sg * log (D.p ↑(ω i)) + D.quad (η (fun j => D.s ↑(ω j)) i) (D.s ↑(ω i)) + U (fun j => D.s ↑(ω j)) i (D.s ↑(ω i))) = D.sg * D.t * ∑ x, D.s ↑(ω i) * D.s ↑(ω (i + φ (Pi.single x 1))) - D.quad (η (fun j => D.s ↑(ω j)) i) (D.s ↑(ω i)) - U (fun j => D.s ↑(ω j)) i (D.s ↑(ω i)) -/ ring

variable (D)
/-- An upper bound for `(exp d - 1 - d) / d ^ 2` when `|d| ≤ x`. -/
def phi (x : ℝ) : ℝ := 1 / 2 + x / 6 + x ^ 2 * exp x
def siteSlack (ε η : ℝ) : ℝ :=
  let ex := fun a => if 0 < D.sg then 0 else pe D.P (D.extra a) η
  let w := fun a => exp (D.base η a + ex a)
  let Z := ∑ a ∈ range D.q, w a
  let f := fun a => w a * phi √(D.Qmax * ∑ p ∈ range D.F, D.e η (D.s a) p ^ 2 / D.K 1 p) / Z
  let k := fun p => D.K 0 p - if 0 < D.sg then ∑ r ∈ range D.F, |∑ a ∈ range D.q, f a * D.e η (D.s a) p * D.e η (D.s a) r| * (D.wt r / D.wt p) else 0
  if ∑ p ∈ range D.F, (if 0 < k p then 0 else 1) = (0 : ℕ) then
    D.Vend ε η - D.sg * (log Z - (∑ a ∈ range D.q, w a * ex a) / Z) - ∑ p ∈ range D.F, ((∑ a ∈ range D.q, w a * D.e η (D.s a) p) / Z) ^ 2 / (4 * k p) else -1

lemma exp_le_phi {x y : ℝ} (h : |y| ≤ x) : exp y ≤ 1 + y + y ^ 2 * phi x := by
  have a := Complex.norm_exp_sub_sum_le_norm_mul_exp y 4
  --> a : ‖Complex.exp ↑y - ∑ m ∈ range 4, ↑y ^ m / ↑m.factorial‖ ≤ ‖↑y‖ ^ 4 * rexp ‖↑y‖
  have b : |exp y - ∑ m ∈ range 4, y ^ m / m.factorial| ≤ |y| ^ 4 * exp |y| := by norm_cast at a
  have c := (abs_le.1 b).2
  --> c : rexp y - ∑ m ∈ range 4, y ^ m / ↑m.factorial ≤ |y| ^ 4 * rexp |y|
  have e : y ^ 2 * (1 / 2 + y / 6 + |y| ^ 2 * exp |y|) ≤ y ^ 2 * phi x := by unfold phi; gcongr; /-> ⊢ y ≤ x -/ exact (le_abs_self y).trans h
  rw [sq_abs] at e; rw [Even.pow_abs (by decide)] at c
  --> c : rexp y - ∑ m ∈ range 4, y ^ m / ↑m.factorial ≤ y ^ 4 * rexp |y|
  --> e : y ^ 2 * (1 / 2 + y / 6 + y ^ 2 * rexp |y|) ≤ y ^ 2 * phi x
  norm_num [sum_range_succ, Nat.factorial] at c; /-> c : rexp y ≤ y ^ 4 * rexp |y| + (1 + y + y ^ 2 / 2 + y ^ 3 / 6) -/ linarith

lemma siteOK_of (hs : D.sg = 1 ∨ D.sg = -1) (q0 : 0 < D.q) (hK : ∀ p < D.F, 0 < D.K 1 p ∧ 0 < D.wt p) {ε η : ℝ} (h : 0 ≤ D.siteSlack ε η) : D.SiteOK ε η := fun x hx => by
  --> ⊢ D.sg * log (∑ a ∈ range D.q, rexp (D.base η a + D.sg * ∑ p ∈ range D.F, x p * D.e η (D.s a) p)) ≤ D.Vend ε η + ∑ p ∈ range D.F, D.K 0 p * x p ^ 2
  unfold siteSlack at h; extract_lets ex w Z f k at h
  --> ex w : ℕ → ℝ;  Z : ℝ;  f k : ℕ → ℝ
  --> h : 0 ≤ if (∑ p ∈ range D.F, if 0 < k p then 0 else 1) = 0 then D.Vend ε η - D.sg * (log Z - (∑ a ∈ range D.q, w a * ex a) / Z) - ∑ p ∈ range D.F, ((∑ a ∈ range D.q, w a * D.e η (D.s a) p) / Z) ^ 2 / (4 * k p) else -1
  by_cases hk : ∑ p ∈ range D.F, (if 0 < k p then 0 else 1) = (0 : ℕ); swap
  --> hk : ¬(∑ p ∈ range D.F, if 0 < k p then 0 else 1) = 0
  · rw [if_neg hk] at h; /-> h : 0 ≤ -1 -/ linarith
  --> hk : (∑ p ∈ range D.F, if 0 < k p then 0 else 1) = 0
  rw [if_pos hk] at h
  --> h : 0 ≤ D.Vend ε η - D.sg * (log Z - (∑ a ∈ range D.q, w a * ex a) / Z) - ∑ p ∈ range D.F, ((∑ a ∈ range D.q, w a * D.e η (D.s a) p) / Z) ^ 2 / (4 * k p)
  have hk : ∀ p ∈ range D.F, 0 < k p := by simpa only [sum_eq_zero_iff, ite_eq_left_iff, one_ne_zero, imp_false, not_not] using hk
  have Z0 : 0 < Z := sum_pos (fun _ _ => exp_pos _) (by simp; /-> ⊢ ¬D.q = 0 -/ omega)
  let dd := fun a => ∑ p ∈ range D.F, x p * D.e η (D.s a) p
  have a1 : (∑ a ∈ range D.q, w a * dd a) / Z ≤ ∑ p ∈ range D.F, ((∑ a ∈ range D.q, w a * D.e η (D.s a) p) / Z) ^ 2 / (4 * k p) + ∑ p ∈ range D.F, k p * x p ^ 2 := by
    simp only [dd, mul_sum]; rw [sum_comm, sum_div, ← sum_add_distrib]; refine sum_le_sum fun p hp => ?_
    --> p : ℕ;  hp : p ∈ range D.F
    --> ⊢ (∑ x_1 ∈ range D.q, w x_1 * (x p * D.e η (D.s x_1) p)) / Z ≤ … + k p * x p ^ 2
    simp only [mul_left_comm (w _), ← mul_sum, mul_div_assoc]; generalize (∑ a ∈ range D.q, w a * D.e η (D.s a) p) / Z = m
    --> m : ℝ  ⊢ x p * m ≤ m ^ 2 / (4 * k p) + k p * x p ^ 2
    rw [← sub_le_iff_le_add, le_div_iff₀ (by linarith [hk p hp])]; /-> ⊢ (x p * m - k p * x p ^ 2) * (4 * k p) ≤ m ^ 2 -/ linarith only [sq_nonneg (m - 2 * k p * x p)]
  rcases hs with hs | hs
  --> hs : D.sg = 1
  · have e0 : ∀ a, ex a = 0 := by simp [ex, hs]
    have a2 : ∑ a ∈ range D.q, f a * dd a ^ 2 ≤ ∑ p ∈ range D.F, (D.K 0 p - k p) * x p ^ 2 := by
      let M := fun p r => ∑ a ∈ range D.q, f a * D.e η (D.s a) p * D.e η (D.s a) r
      calc _ = ∑ p ∈ range D.F, ∑ r ∈ range D.F, M p r * (x p * x r) := by
            simp only [dd, M, pow_two, sum_mul, mul_sum]; rw [sum_comm]; refine sum_congr rfl fun _ _ => ?_
            --> x✝¹ : ℕ;  x✝ : x✝¹ ∈ range D.F
            --> ⊢ ∑ x_1 ∈ range D.q, ∑ i ∈ range D.F, f x_1 * (x i * D.e η (D.s x_1) i * (x x✝¹ * D.e η (D.s x_1) x✝¹)) = ∑ x_1 ∈ range D.F, ∑ i ∈ range D.q, f i * D.e η (D.s i) x✝¹ * D.e η (D.s i) x_1 * (x x✝¹ * x x_1)
            rw [sum_comm]; /-> ⊢ ∑ y ∈ range D.F, ∑ x_1 ∈ range D.q, f x_1 * (x y * D.e η (D.s x_1) y * (x x✝¹ * D.e η (D.s x_1) x✝¹)) = … -/ exact sum_congr rfl fun _ _ => sum_congr rfl fun _ _ => by ring
        _ ≤ ∑ p ∈ range D.F, ∑ r ∈ range D.F, (|M p r| * (D.wt r / D.wt p) * x p ^ 2 / 2 + |M r p| * (D.wt p / D.wt r) * x r ^ 2 / 2) :=
            sum_le_sum fun p hp => sum_le_sum fun r hr => by
              --> p : ℕ;  hp : p ∈ range D.F;  r : ℕ;  hr : r ∈ range D.F
              --> ⊢ M p r * (x p * x r) ≤ |M p r| * (D.wt r / D.wt p) * x p ^ 2 / 2 + |M r p| * (D.wt p / D.wt r) * x r ^ 2 / 2
              rw [show M r p = M p r from sum_congr rfl fun _ _ => by ring]
              --> ⊢ M p r * (x p * x r) ≤ |M p r| * (D.wt r / D.wt p) * x p ^ 2 / 2 + |M p r| * (D.wt p / D.wt r) * x r ^ 2 / 2
              have := (hK p (mem_range.1 hp)).2; have := (hK r (mem_range.1 hr)).2
              --> this✝ : 0 < D.wt p;  this : 0 < D.wt r
              refine (le_abs_self _).trans ?_
              --> ⊢ |M p r * (x p * x r)| ≤ |M p r| * (D.wt r / D.wt p) * x p ^ 2 / 2 + |M p r| * (D.wt p / D.wt r) * x r ^ 2 / 2
              rw [abs_mul, abs_mul, ← sq_abs (x p), ← sq_abs (x r), ← sub_nonneg]
              --> ⊢ 0 ≤ |M p r| * (D.wt r / D.wt p) * |x p| ^ 2 / 2 + |M p r| * (D.wt p / D.wt r) * |x r| ^ 2 / 2 - |M p r| * (|x p| * |x r|)
              exact le_of_le_of_eq (b := |M p r| * (D.wt r * |x p| - D.wt p * |x r|) ^ 2 / (2 * D.wt p * D.wt r)) (by positivity) (by field_simp; /-> ⊢ |M p r| * (D.wt r * |x p| - D.wt p * |x r|) ^ 2 = |M p r| * (D.wt r ^ 2 * |x p| ^ 2 + D.wt p ^ 2 * |x r| ^ 2 - D.wt r * |x p| * D.wt p * |x r| * 2) -/ ring)
        _ = _ := by simp only [sum_add_distrib]; nth_rw 2 [sum_comm]; simp only [← sum_div, add_halves, ← sum_mul]; /-> ⊢ ∑ i ∈ range D.F, (∑ i_1 ∈ range D.F, |M i i_1| * (D.wt i_1 / D.wt i)) * x i ^ 2 = … -/ simp [k, hs, M]
    have a3 : ∑ a ∈ range D.q, exp (D.base η a + dd a) ≤ Z * ((∑ a ∈ range D.q, w a * dd a) / Z + ∑ a ∈ range D.q, f a * dd a ^ 2 + 1) := by
      rw [mul_add, mul_add, mul_div_cancel₀ _ Z0.ne', mul_one, mul_sum, ← sum_add_distrib]; refine le_trans (sum_le_sum fun a _ => ?_) sum_add_distrib.le
      --> a : ℕ;  x✝ : a ∈ range D.q  ⊢ rexp (D.base η a + dd a) ≤ w a * dd a + Z * (f a * dd a ^ 2) + w a
      have : |dd a| ≤ √(D.Qmax * ∑ p ∈ range D.F, D.e η (D.s a) p ^ 2 / D.K 1 p) := abs_le_sqrt (by
        --> ⊢ dd a ^ 2 ≤ D.Qmax * ∑ p ∈ range D.F, D.e η (D.s a) p ^ 2 / D.K 1 p
        have K0 := fun p hp => (hK p (mem_range.1 hp)).1
        --> K0 : ∀ p ∈ range D.F, 0 < D.K 1 p
        refine (sum_sq_le_sum_mul_sum_of_sq_le_mul _ (fun p hp => ?_) (fun p hp => ?_) fun p hp => ?_).trans (mul_le_mul_of_nonneg_right hx (sum_nonneg fun p hp => ?_))
        --> p : ℕ;  hp : p ∈ range D.F  ⊢ 0 ≤ D.K 1 p * x p ^ 2
        all_goals have := K0 p hp
        --> this : 0 < D.K 1 p
        all_goals first | positivity | (apply le_of_eq; field_simp))
      rw [exp_add]; grw [exp_le_phi this]; simp only [f, w, e0, add_zero]; apply le_of_eq; field_simp; /-> ⊢ 1 + dd a + dd a ^ 2 * phi √(D.Qmax * ∑ x ∈ range D.F, D.e η (D.s a) x ^ 2 / D.K 1 x) = dd a * (1 + dd a * phi √(D.Qmax * ∑ x ∈ range D.F, D.e η (D.s a) x ^ 2 / D.K 1 x)) + 1 -/ ring
    have a4 := log_le_log (sum_pos (fun _ _ => exp_pos _) (by simp; omega)) (a3.trans (mul_le_mul_of_nonneg_left (add_one_le_exp _) Z0.le))
    --> a4 : log (∑ i ∈ range D.q, rexp (D.base η i + dd i)) ≤ log (Z * rexp ((∑ a ∈ range D.q, w a * dd a) / Z + ∑ a ∈ range D.q, f a * dd a ^ 2))
    rw [log_mul Z0.ne' (exp_pos _).ne', log_exp] at a4
    --> a4 : … ≤ log Z + …
    simp only [hs, one_mul, e0, mul_zero, sum_const_zero, zero_div, sub_mul, sum_sub_distrib] at h a2 ⊢
    --> h : 0 ≤ D.Vend ε η - (log Z - 0) - ∑ p ∈ range D.F, ((∑ a ∈ range D.q, w a * D.e η (D.s a) p) / Z) ^ 2 / (4 * k p)
    --> a2 : ∑ a ∈ range D.q, f a * dd a ^ 2 ≤ ∑ x_1 ∈ range D.F, D.K 0 x_1 * x x_1 ^ 2 - ∑ x_1 ∈ range D.F, k x_1 * x x_1 ^ 2
    --> ⊢ log (∑ x_1 ∈ range D.q, rexp (D.base η x_1 + ∑ p ∈ range D.F, x p * D.e η (D.s x_1) p)) ≤ …
    linarith only [h, a1, a2, a4]
  --> hs : D.sg = -1
  · have a3 := jensen (range D.q) w (fun a => -ex a - dd a) (fun _ _ => (exp_pos _).le) Z0
    --> a3 : (∑ a ∈ range D.q, w a) * rexp ((∑ a ∈ range D.q, w a * (-ex a - dd a)) / ∑ a ∈ range D.q, w a) ≤ ∑ a ∈ range D.q, w a * rexp (-ex a - dd a)
    have : ∀ a, w a * exp (-ex a - dd a) = exp (D.base η a + -1 * dd a) := fun a => by simp only [w, ← exp_add]; congr 1; /-> a : ℕ  ⊢ D.base η a + ex a + (-ex a - dd a) = D.base η a + -1 * dd a -/ ring
    have a4 := log_le_log (mul_pos Z0 (exp_pos _)) a3
    --> a4 : log (Z * rexp ((∑ a ∈ range D.q, w a * (-ex a - dd a)) / ∑ a ∈ range D.q, w a)) ≤ log (∑ a ∈ range D.q, w a * rexp (-ex a - dd a))
    rw [log_mul Z0.ne' (exp_pos _).ne', log_exp] at a4
    --> a4 : log Z + … / ∑ a ∈ range D.q, w a ≤ …
    simp only [this, mul_sub, mul_neg, sum_sub_distrib, sum_neg_distrib, sub_div, neg_div] at a4
    --> a4 : log Z + (-((∑ x ∈ range D.q, w x * ex x) / ∑ a ∈ range D.q, w a) - (∑ x ∈ range D.q, w x * dd x) / ∑ a ∈ range D.q, w a) ≤ log (∑ x ∈ range D.q, rexp (D.base η x + -1 * dd x))
    simp only [show ∀ p, k p = D.K 0 p by simp [k, hs]] at a1 h
    --> a1 : (∑ a ∈ range D.q, w a * dd a) / Z ≤ ∑ x ∈ range D.F, ((∑ a ∈ range D.q, w a * D.e η (D.s a) x) / Z) ^ 2 / (4 * D.K 0 x) + ∑ x_1 ∈ range D.F, D.K 0 x_1 * x x_1 ^ 2
    --> h : 0 ≤ … - ∑ x ∈ range D.F, ((∑ a ∈ range D.q, w a * D.e η (D.s a) x) / Z) ^ 2 / (4 * D.K 0 x)
    rw [hs] at h ⊢; simp only [Z, dd] at h a1 a4; rw [neg_one_mul] at h ⊢
    --> h : 0 ≤ D.Vend ε η - -(log (∑ a ∈ range D.q, w a) - (∑ a ∈ range D.q, w a * ex a) / ∑ a ∈ range D.q, w a) - ∑ x ∈ range D.F, (… / ∑ a ∈ range D.q, w a) ^ 2 / (4 * D.K 0 x)
    --> a1 : (∑ x_1 ∈ range D.q, w x_1 * ∑ p ∈ range D.F, x p * D.e η (D.s x_1) p) / ∑ a ∈ range D.q, w a ≤ ∑ x ∈ range D.F, (… / ∑ a ∈ range D.q, w a) ^ 2 / (4 * D.K 0 x) + …
    --> a4 : log (∑ a ∈ range D.q, w a) + (… - (∑ x_1 ∈ range D.q, w x_1 * ∑ p ∈ range D.F, x p * D.e η (D.s x_1) p) / ∑ a ∈ range D.q, w a) ≤ log (∑ x_1 ∈ range D.q, rexp (D.base η x_1 + -1 * ∑ p ∈ range D.F, x p * D.e η (D.s x_1) p))
    --> ⊢ -log (∑ a ∈ range D.q, rexp (D.base η a + -1 * …)) ≤ …
    refine (neg_le_neg a4).trans ?_; /-> ⊢ -(log (∑ a ∈ range D.q, w a) + (-((∑ x ∈ range D.q, w x * ex x) / ∑ a ∈ range D.q, w a) - (∑ x_1 ∈ range D.q, w x_1 * ∑ p ∈ range D.F, x p * D.e η (D.s x_1) p) / ∑ a ∈ range D.q, w a)) ≤ … -/ linarith only [h, a1]
end Cert
end

/-! ## Trial states, and the product formula in the other direction -/
section
variable {G Ω : Type} [Fintype G] [DecidableEq G] [AddCommGroup G] [Fintype Ω] [DecidableEq Ω] {d : ℕ}

lemma mprod_add (A : ℕ → Matrix Ω Ω ℝ) (a b : ℕ) : mprod A (a + b) = mprod A a * mprod (fun s => A (a + s)) b := by
  induction b with
  --> ⊢ mprod A (a + 0) = mprod A a * mprod (fun s => A (a + s)) 0
  | zero => simp [mprod]
  --> ih : mprod A (a + b) = mprod A a * mprod (fun s => A (a + s)) b
  --> ⊢ mprod A (a + (b + 1)) = mprod A a * mprod (fun s => A (a + s)) (b + 1)
  | succ b ih => simp [← add_assoc, mprod, ih, mul_assoc]

lemma cpl_update (e : Fin d → G) (he : ∀ k, e k ≠ 0) (X : Ω → ℝ) (x : G → Ω) (i : G) :
    ∃ r, ∀ a, cpl e X (Function.update x i a) = r + X a * ∑ k, (X (x (i + e k)) + X (x (i - e k))) := by
  obtain ⟨r, hr⟩ := factor_site e he (fun a b => Multiplicative.ofAdd (X a * X b)) x i
  --> r : Multiplicative ℝ
  --> hr : ∀ (a : Ω), ∏ j, ∏ k, Multiplicative.ofAdd (X (Function.update x i a j) * X (Function.update x i a (j + e k))) = r * ∏ k, Multiplicative.ofAdd (X a * X (x (i + e k))) * Multiplicative.ofAdd (X (x (i - e k)) * X a)
  refine ⟨r.toAdd, fun a => ?_⟩
  --> a : Ω
  --> ⊢ cpl e X (Function.update x i a) = Multiplicative.toAdd r + X a * ∑ k, (X (x (i + e k)) + X (x (i - e k)))
  have := congrArg Multiplicative.toAdd (hr a)
  --> this : Multiplicative.toAdd (∏ j, ∏ k, Multiplicative.ofAdd (X (Function.update x i a j) * X (Function.update x i a (j + e k)))) = Multiplicative.toAdd (r * ∏ k, Multiplicative.ofAdd (X a * X (x (i + e k))) * Multiplicative.ofAdd (X (x (i - e k)) * X a))
  simp only [toAdd_prod, toAdd_mul, toAdd_ofAdd] at this
  --> this : ∑ i_1, ∑ x_1, X (Function.update x i a i_1) * X (Function.update x i a (i_1 + e x_1)) = Multiplicative.toAdd r + ∑ x_1, (X a * X (x (i + e x_1)) + X (x (i - e x_1)) * X a)
  rw [cpl, this, mul_sum]; congr 1; /-> ⊢ ∑ x_1, (X a * X (x (i + e x_1)) + X (x (i - e x_1)) * X a) = ∑ i_1, X a * (X (x (i + e i_1)) + X (x (i - e i_1))) -/ exact sum_congr rfl fun _ _ => by ring

lemma gauge_many (e : Fin d → G) (he : ∀ k, e k ≠ 0) (h : Ω → Ω → ℝ) (X : Ω → ℝ) (L c cm cg : ℝ) (hX : ∀ x, |X x| ≤ L) (hc : |c| ≤ cm) (cg0 : 0 ≤ cg)
    (hg : ∀ b, |b| ≤ cm * (2 * d * L) → ∀ v, bf h v v ≤ bf (fun x y => h x y * exp (b * (X x - X y))) v v + cg * b ^ 2 * ∑ x, v x ^ 2) (v : (G → Ω) → ℝ) :
    ∑ i, bf (op i h) v v ≤ ∑ i, bf (fun x y => op i h x y * exp (c * (cpl e X x - cpl e X y))) v v + cg * (cm * (2 * d)) ^ 2 * ∑ i, ∑ x, X (x i) ^ 2 * v x ^ 2 := by
  let b := fun (x : G → Ω) i => ∑ k, (X (x (i + e k)) + X (x (i - e k)))
  have cm0 := (abs_nonneg _).trans hc
  --> cm0 : 0 ≤ cm
  have h1 : ∀ i, bf (op i h) v v ≤ bf (fun x y => op i h x y * exp (c * (cpl e X x - cpl e X y))) v v + ∑ x, cg * (c * b x i) ^ 2 * v x ^ 2 := fun i => by
    --> i : G  ⊢ bf (op i h) v v ≤ … + ∑ x, cg * (c * b x i) ^ 2 * v x ^ 2
    simp only [bf_def, mul_assoc (op i h _ _), op_apply]; rw [← sum_add_distrib]; refine fiber_le i fun x => ?_
    --> x : G → Ω  ⊢ (long)
    obtain ⟨r, hr⟩ := cpl_update e he X x i
    --> r : ℝ
    --> hr : ∀ (a : Ω), cpl e X (Function.update x i a) = r + X a * ∑ k, (X (x (i + e k)) + X (x (i - e k)))
    --> ⊢ (long)
    have := hg (c * b x i) (le_trans (by rw [abs_mul, abs_mul, abs_of_nonneg cm0]; gcongr) (field_le cm0 (fun k => hX (x (i - e k))) fun k => hX (x (i + e k)))) fun z => v (Function.update x i z)
    --> this : (bf h (fun z => v (Function.update x i z)) fun z => v (Function.update x i z)) ≤ (bf (fun x_1 y => h x_1 y * rexp (c * b x i * (X x_1 - X y))) (fun z => v (Function.update x i z)) fun z => v (Function.update x i z)) + cg * (c * b x i) ^ 2 * ∑ x_1, v (Function.update x i x_1) ^ 2
    --> ⊢ (long)
    rw [bf_def, bf_def, mul_sum (univ : Finset Ω), ← sum_add_distrib] at this
    --> this : ∑ x_1, v (Function.update x i x_1) * ∑ y, h x_1 y * v (Function.update x i y) ≤ ∑ x_1, (v (Function.update x i x_1) * ∑ y, … * v (Function.update x i y) + cg * (c * b x i) ^ 2 * v (Function.update x i x_1) ^ 2)
    --> ⊢ (long)
    have e1 : ∀ z, b (Function.update x i z) i = b x i := by simp [b, he]
    have e2 : ∀ z y, c * (cpl e X (Function.update x i z) - cpl e X (Function.update x i y)) = c * b x i * (X z - X y) := fun _ _ => by simp only [hr, b]; /-> x✝¹ x✝ : Ω  ⊢ c * (r + X x✝¹ * ∑ k, (X (x (i + e k)) + X (x (i - e k))) - (r + X x✝ * ∑ k, (X (x (i + e k)) + X (x (i - e k))))) = (c * ∑ k, (X (x (i + e k)) + X (x (i - e k)))) * (X x✝¹ - X x✝) -/ ring
    simpa only [Function.update_self, Function.update_idem, e1, e2, mul_assoc] using this
  refine (sum_le_sum fun i _ => h1 i).trans ?_
  --> ⊢ ∑ i, (… + ∑ x, cg * (c * b x i) ^ 2 * v x ^ 2) ≤ ∑ i, bf (fun x y => op i h x y * rexp (c * (cpl e X x - cpl e X y))) v v + …
  rw [sum_add_distrib]; gcongr 1; rw [sum_comm, sum_comm (s := (univ : Finset G)), mul_sum]; refine sum_le_sum fun x _ => ?_
  --> x : G → Ω;  x✝ : x ∈ univ
  --> ⊢ ∑ x_1, cg * (c * b x x_1) ^ 2 * v x ^ 2 ≤ cg * (cm * (2 * ↑d)) ^ 2 * ∑ x_1, X (x x_1) ^ 2 * v x ^ 2
  have : ∑ i, b x i ^ 2 ≤ (2 * d) ^ 2 * ∑ i, X (x i) ^ 2 := by
    calc _ ≤ ∑ i, ((d : ℝ) * ∑ k, 2 * (X (x (i + e k)) ^ 2 + X (x (i - e k)) ^ 2)) := sum_le_sum fun i _ => by
          --> i : G;  x✝ : i ∈ univ  ⊢ b x i ^ 2 ≤ ↑d * ∑ k, 2 * (X (x (i + e k)) ^ 2 + X (x (i - e k)) ^ 2)
          simp only [b]; grw [sq_sum_le_card_mul_sum_sq]; simp only [card_univ, Fintype.card_fin]; gcongr; /-> x✝ : i✝ ∈ univ;  i : Fin d  ⊢ (X (x (i✝ + e i)) + X (x (i✝ - e i))) ^ 2 ≤ 2 * (X (x (i✝ + e i)) ^ 2 + X (x (i✝ - e i)) ^ 2) -/ exact add_sq_le
      _ = _ := by rw [← mul_sum, sum_comm]; simp only [← mul_sum, sum_add_distrib, sub_eq_add_neg, sum_shift _ fun i => X (x i) ^ 2]; simp; /-> ⊢ ↑d * (2 * (↑d * ∑ i, X (x i) ^ 2 + ↑d * ∑ i, X (x i) ^ 2)) = (2 * ↑d) ^ 2 * ∑ i, X (x i) ^ 2 -/ ring
  simp only [← sum_mul, mul_pow c, ← mul_sum]; rw [← sq_abs c]; grw [this, hc]; apply le_of_eq; /-> ⊢ cg * (cm ^ 2 * ((2 * ↑d) ^ 2 * ∑ i, X (x i) ^ 2)) * v x ^ 2 = cg * (cm * (2 * ↑d)) ^ 2 * ((∑ i, X (x i) ^ 2) * v x ^ 2) -/ ring

lemma trotter_down (e : Fin d → G) (he : ∀ k, e k ≠ 0) (h o : Ω → Ω → ℝ) (E X : Ω → ℝ) (ho : ON o) (hE : ∀ x y, h x y = ∑ k, E k * o k x * o k y)
    (β J L cg z : ℝ) (m0 : ℕ) (hβ : 0 < β) (hJ : 0 ≤ J) (hX : ∀ x, |X x| ≤ L) (cg0 : 0 ≤ cg)
    (hg : ∀ b, |b| ≤ β / 2 ^ m0 * J / 2 * (2 * d * L) → ∀ v, bf h v v ≤ bf (fun x y => h x y * exp (b * (X x - X y))) v v + cg * b ^ 2 * ∑ x, v x ^ 2)
    (hP : PB (fun v => -β * (ham e h J X v - cg * (β / 2 ^ m0 * J / 2 * (2 * d)) ^ 2 * ∑ i, ∑ x, X (x i) ^ 2 * v x ^ 2)) (exp z)) :
    (transfer e (fun x y => ∑ k, exp (-(β / 2 ^ m0) * E k) * o k x * o k y) (β / 2 ^ m0 * J) X ^ 2 ^ m0).trace ≤ exp z := by
  set cm := β / 2 ^ m0 * J / 2 with hcm
  let T := fun (u : ℝ) x y => ∑ k, exp (-u * E k) * o k x * o k y
  let W := fun (a u b : ℝ) => Matrix.of fun x y : G → Ω => exp (a * cpl e X x) * (∏ i, T u (x i) (y i)) * exp (b * cpl e X y)
  have T0 : ∀ x y, T 0 x y = if x = y then 1 else 0 := fun x y => by simpa [T] using ho.flip x y
  have Wm : ∀ a u b u' c, W a u (-b) * W b u' c = W a (u + u') c := fun a u b u' c => by
    --> a u b u' c : ℝ  ⊢ W a u (-b) * W b u' c = W a (u + u') c
    have : ∀ x y, T (u + u') x y = ∑ z, T u x z * T u' z y := fun x y => by
      --> x y : Ω  ⊢ T (u + u') x y = ∑ z, T u x z * T u' z y
      simp only [T, mul_right_comm _ _ (o _ y)]; rw [ho.inner]
      --> ⊢ ∑ x_1, rexp (-(u + u') * E x_1) * o x_1 y * o x_1 x = ∑ k, rexp (-u * E k) * o k x * (rexp (-u' * E k) * o k y)
      exact sum_congr rfl fun _ _ => by rw [neg_add, add_mul, exp_add]; /-> x✝ : x✝¹ ∈ univ  ⊢ rexp (-u * E x✝¹) * rexp (-u' * E x✝¹) * o x✝¹ y * o x✝¹ x = rexp (-u * E x✝¹) * o x✝¹ x * (rexp (-u' * E x✝¹) * o x✝¹ y) -/ ring
    ext x y; simp only [W, Matrix.mul_apply, Matrix.of_apply, this]; rw [Fintype.prod_sum, mul_sum, sum_mul]
    --> x y : G → Ω
    --> ⊢ ∑ j, (rexp (a * cpl e X x) * ∏ i, T u (x i) (j i)) * rexp (-b * cpl e X j) * ((rexp (b * cpl e X j) * ∏ i, T u' (j i) (y i)) * rexp (c * cpl e X y)) = ∑ i, (rexp (a * cpl e X x) * ∏ i_1, T u (x i_1) (i i_1) * T u' (i i_1) (y i_1)) * rexp (c * cpl e X y)
    exact sum_congr rfl fun _ _ => by rw [prod_mul_distrib, neg_mul, exp_neg]; /-> x✝ : x✝¹ ∈ univ  ⊢ (rexp (a * cpl e X x) * ∏ i, T u (x i) (x✝¹ i)) * (rexp (b * cpl e X x✝¹))⁻¹ * ((rexp (b * cpl e X x✝¹) * ∏ i, T u' (x✝¹ i) (y i)) * rexp (c * cpl e X y)) = rexp (a * cpl e X x) * ((∏ x_1, T u (x x_1) (x✝¹ x_1)) * ∏ x, T u' (x✝¹ x) (y x)) * rexp (c * cpl e X y) -/ field_simp
  let f := fun (x y : G → Ω) (ε : ℝ) => exp (ε * (β * J * cpl e X x)) * ∏ i, T (ε * β) (x i) (y i)
  have fd : ∀ x y, HasDerivAt (f x y) (-β * (∑ i, op i h x y - J * if x = y then cpl e X x else 0)) 0 := fun x y => by
    --> x y : G → Ω  ⊢ HasDerivAt (f x y) (-β * (∑ i, op i h x y - J * if x = y then cpl e X x else 0)) 0
    have a : ∀ x y, HasDerivAt (fun ε => T (ε * β) x y) (-β * h x y) 0 := fun x y =>
      (HasDerivAt.fun_sum fun k _ => ((((hasDerivAt_id (0 : ℝ)).mul_const β).fun_neg.mul_const (E k)).exp.mul_const (o k x)).mul_const (o k y)).congr_deriv
        (by simp [hE, mul_sum, mul_assoc])
    refine (((hasDerivAt_id (0 : ℝ)).mul_const _).exp.fun_mul (HasDerivAt.fun_finset_prod (u := univ) fun i _ => a (x i) (y i))).congr_deriv ?_
    --> ⊢ rexp (id 0 * (β * J * cpl e X x)) * (1 * (β * J * cpl e X x)) * ∏ i, T (0 * β) (x i) (y i) + rexp (id 0 * (β * J * cpl e X x)) * ∑ i, (∏ j ∈ univ.erase i, T (0 * β) (x j) (y j)) • (-β * h (x i) (y i)) = -β * …
    simp only [id, zero_mul, T0, exp_zero, one_mul, prod_delta, smul_eq_mul, mul_left_comm _ (-β), ← mul_sum, op]; /-> ⊢ (β * J * cpl e X x * if x = y then 1 else 0) + -β * ∑ i, (∏ x_1 ∈ univ.erase i, if x x_1 = y x_1 then 1 else 0) * h (x i) (y i) = -β * (∑ i, (∏ x_1 ∈ univ.erase i, if x x_1 = y x_1 then 1 else 0) * h (x i) (y i) - J * if x = y then cpl e X x else 0) -/ split_ifs <;> ring
  suffices ∀ δ > 0, (W cm (β / 2 ^ m0) cm ^ 2 ^ m0).trace ≤ exp (z + δ) from
    ge_of_tendsto (x := 𝓝[>] 0) (tendsto_nhdsWithin_of_tendsto_nhds (Continuous.tendsto' (by fun_prop) _ _ (by simp))) (eventually_nhdsWithin_of_forall this)
  --> ⊢ ∀ δ > 0, (W cm (β / 2 ^ m0) cm ^ 2 ^ m0).trace ≤ rexp (z + δ)
  intro δ hδ
  --> δ : ℝ;  hδ : δ > 0
  have := near_one (isCompact_closedBall (0 : ℝ) cm) (fun ε c x y => dslope (f x y) 0 ε * exp (c * (cpl e X x - cpl e X y))) (fun x y => by
    --> x y : G → Ω  ⊢ Continuous fun q => dslope (f x y) 0 q.1 * rexp (q.2 * (cpl e X x - cpl e X y))
    have := continuousOn_univ.1 ((continuousOn_dslope (f := f x y) univ_mem).2 ⟨Continuous.continuousOn (by simp only [f, T]; fun_prop), (fd x y).differentiableAt⟩)
    --> this : Continuous (dslope (f x y) 0)
    fun_prop) hδ
  --> this : ∀ᶠ (ε : ℝ) in 𝓝 0, ∀ p ∈ Metric.closedBall 0 cm, 0 ≤ ε → ∀ (v : (G → Ω) → ℝ), ∑ x, v x ^ 2 = 1 → nsq (fun x y => (if x = y then 1 else 0) + ε * (dslope (f x y) 0 ε * rexp (p * (cpl e X x - cpl e X y)))) v ≤ 1 + 2 * ε * (bf (fun x y => dslope (f x y) 0 0 * rexp (p * (cpl e X x - cpl e X y))) v v + δ)
  obtain ⟨m, hm, hm0⟩ := ((tendsto_eps.eventually this).and (eventually_ge_atTop m0)).exists
  --> m : ℕ
  --> hm : ∀ p ∈ Metric.closedBall 0 cm, 0 ≤ (2 * 2 ^ m)⁻¹ → ∀ (v : (G → Ω) → ℝ), ∑ x, v x ^ 2 = 1 → nsq (fun x y => (if x = y then 1 else 0) + (2 * 2 ^ m)⁻¹ * (dslope (f x y) 0 (2 * 2 ^ m)⁻¹ * rexp (p * (cpl e X x - cpl e X y)))) v ≤ 1 + 2 * (2 * 2 ^ m)⁻¹ * (bf (fun x y => dslope (f x y) 0 0 * rexp (p * (cpl e X x - cpl e X y))) v v + δ)
  --> hm0 : m0 ≤ m
  obtain ⟨n, hn⟩ : 2 ^ m0 ∣ 2 * 2 ^ m := (pow_dvd_pow 2 hm0).mul_left 2
  have n0 : 0 < n := Nat.pos_of_ne_zero (by rintro rfl; /-> hn : 2 * 2 ^ m = 2 ^ m0 * 0  ⊢ False -/ simp at hn)
  set ε : ℝ := (2 * 2 ^ m)⁻¹ with hε
  have ε0 : 0 < ε := by positivity
  have en : β / 2 ^ m0 = n * (ε * β) := by rw [hε, show (2 * 2 ^ m : ℝ) = 2 ^ m0 * n by exact_mod_cast hn]; /-> ⊢ β / 2 ^ m0 = ↑n * ((2 ^ m0 * ↑n)⁻¹ * β) -/ field_simp
  let c := fun r : ℕ => cm - r * (ε * β * J)
  let A := fun s => W (c (s % n)) (ε * β) (-c (s % n + 1))
  have p1 : ∀ r ≤ n, mprod A r = W cm (r * (ε * β)) (-c r) := fun r hr => by
    --> r : ℕ;  hr : r ≤ n  ⊢ mprod A r = W cm (↑r * (ε * β)) (-c r)
    induction r with
    --> hr : 0 ≤ n  ⊢ mprod A 0 = W cm (↑0 * (ε * β)) (-c 0)
    | zero => ext x y; simp only [mprod, W, c, Nat.cast_zero, zero_mul, T0, prod_delta, Matrix.one_apply, Matrix.of_apply]; /-> x y : G → Ω  ⊢ (if x = y then 1 else 0) = (rexp (cm * cpl e X x) * if x = y then 1 else 0) * rexp (-(cm - 0) * cpl e X y) -/ split_ifs with h <;> simp [h, ← exp_add]
    --> ih : r ≤ n → mprod A r = W cm (↑r * (ε * β)) (-c r);  hr : r + 1 ≤ n
    --> ⊢ mprod A (r + 1) = W cm (↑(r + 1) * (ε * β)) (-c (r + 1))
    | succ r ih => simp only [mprod, ih (by omega), A, Nat.mod_eq_of_lt hr, Wm]; congr 1; push_cast; /-> ⊢ ↑r * (ε * β) + ε * β = (↑r + 1) * (ε * β) -/ ring
  have p2 : ∀ k, mprod A (k * n) = W cm (β / 2 ^ m0) cm ^ k := fun k => by
    --> k : ℕ  ⊢ mprod A (k * n) = W cm (β / 2 ^ m0) cm ^ k
    induction k with
    --> ⊢ mprod A (0 * n) = W cm (β / 2 ^ m0) cm ^ 0
    | zero => simp [mprod]
    | succ k ih =>
      --> ih : mprod A (k * n) = W cm (β / 2 ^ m0) cm ^ k
      --> ⊢ mprod A ((k + 1) * n) = W cm (β / 2 ^ m0) cm ^ (k + 1)
      rw [Nat.succ_mul, mprod_add, ih, show (fun s => A (k * n + s)) = A by simp [A], p1 n le_rfl, pow_succ, en]
      --> ⊢ W cm (↑n * (ε * β)) cm ^ k * W cm (↑n * (ε * β)) (-c n) = W cm (↑n * (ε * β)) cm ^ k * W cm (↑n * (ε * β)) cm
      congr 2; simp only [c, hcm, en]; /-> ⊢ -(↑n * (ε * β) * J / 2 - ↑n * (ε * β * J)) = ↑n * (ε * β) * J / 2 -/ ring
  rw [← p2, ← hn]
  --> ⊢ (mprod A (2 * 2 ^ m)).trace ≤ rexp (z + δ)
  refine (holder m A (fun _ => z + δ) fun s _ => ⟨_, hP.add δ, fun v hv => ?_⟩).trans (by simp; field_simp; /-> ⊢ z + δ ≤ z + δ -/ rfl)
  --> s : ℕ;  x✝ : s < 2 * 2 ^ m;  v : (G → Ω) → ℝ;  hv : ∑ x, v x ^ 2 = 1
  --> ⊢ nsq (A s) v ≤ 1 + (-β * (ham e h J X v - cg * (cm * (2 * ↑d)) ^ 2 * ∑ i, ∑ x, X (x i) ^ 2 * v x ^ 2) + δ) / 2 ^ m
  have hc : |c (s % n + 1)| ≤ cm := by
    have a : ((s % n + 1 : ℕ) : ℝ) * (ε * β * J) ≤ n * (ε * β * J) := by gcongr; /-> ⊢ s % n + 1 ≤ n -/ exact Nat.mod_lt _ n0
    have b : 0 ≤ ((s % n + 1 : ℕ) : ℝ) * (ε * β * J) := by positivity
    simp only [c, abs_le, hcm, en]; /-> ⊢ -(↑n * (ε * β) * J / 2) ≤ ↑n * (ε * β) * J / 2 - ↑(s % n + 1) * (ε * β * J) ∧ ↑n * (ε * β) * J / 2 - ↑(s % n + 1) * (ε * β * J) ≤ ↑n * (ε * β) * J / 2 -/ constructor <;> linarith
  refine le_trans (le_of_eq ?_) ((hm (c (s % n + 1)) (by simpa using hc) ε0.le v hv).trans ?_)
  --> ⊢ nsq (A s) v = nsq (fun x y => (if x = y then 1 else 0) + ε * (dslope (f x y) 0 ε * rexp (c (s % n + 1) * (cpl e X x - cpl e X y)))) v
  · congr 1; ext x y
    --> x y : G → Ω
    --> ⊢ A s x y = (if x = y then 1 else 0) + ε * (dslope (f x y) 0 ε * rexp (c (s % n + 1) * (cpl e X x - cpl e X y)))
    have := sub_smul_dslope (f x y) 0 ε
    --> this : (ε - 0) • dslope (f x y) 0 ε = f x y ε - f x y 0
    rw [sub_zero, smul_eq_mul] at this; rw [← mul_assoc, this]
    --> this : ε * dslope (f x y) 0 ε = f x y ε - f x y 0
    --> ⊢ A s x y = (if x = y then 1 else 0) + (f x y ε - f x y 0) * rexp (c (s % n + 1) * (cpl e X x - cpl e X y))
    have : A s x y = f x y ε * exp (c (s % n + 1) * (cpl e X x - cpl e X y)) := by
      simp only [A, W, f, Matrix.of_apply, mul_right_comm _ (∏ i, _), ← exp_add, c]; congr 2; push_cast; /-> ⊢ (cm - ↑(s % n) * (ε * β * J)) * cpl e X x + -(cm - (↑(s % n) + 1) * (ε * β * J)) * cpl e X y = ε * (β * J * cpl e X x) + (cm - (↑(s % n) + 1) * (ε * β * J)) * (cpl e X x - cpl e X y) -/ ring
    rw [this, show f x y 0 = if x = y then 1 else 0 by simp only [f, zero_mul, T0, prod_delta]; simp]; /-> ⊢ f x y ε * … = (if x = y then 1 else 0) + (f x y ε - if x = y then 1 else 0) * rexp (c (s % n + 1) * (cpl e X x - cpl e X y)) -/ split_ifs with h <;> simp [h]
  --> ⊢ 1 + 2 * ε * (bf (fun x y => dslope (f x y) 0 0 * rexp (c (s % n + 1) * (cpl e X x - cpl e X y))) v v + δ) ≤ …
  rw [show 2 * ε = (2 ^ m)⁻¹ by rw [hε]; field_simp, inv_mul_eq_div]; gcongr 3
  --> ⊢ bf (fun x y => dslope (f x y) 0 0 * rexp (c (s % n + 1) * (cpl e X x - cpl e X y))) v v ≤ -β * (ham e h J X v - cg * (cm * (2 * ↑d)) ^ 2 * ∑ i, ∑ x, X (x i) ^ 2 * v x ^ 2)
  have := mul_le_mul_of_nonneg_left (gauge_many e he h X L _ cm cg hX hc cg0 hg v) hβ.le
  --> this : β * ∑ i, bf (op i h) v v ≤ β * (∑ i, bf (fun x y => op i h x y * rexp (c (s % n + 1) * (cpl e X x - cpl e X y))) v v + cg * (cm * (2 * ↑d)) ^ 2 * ∑ i, ∑ x, X (x i) ^ 2 * v x ^ 2)
  generalize c (s % n + 1) = c at *
  --> p1 : ∀ r ≤ n, mprod A r = W cm (↑r * (ε * β)) (-c✝ r);  c : ℝ;  hc : |c| ≤ cm
  --> this : β * ∑ i, bf (op i h) v v ≤ β * (∑ i, bf (fun x y => op i h x y * rexp (c * (cpl e X x - cpl e X y))) v v + …)
  --> ⊢ bf (fun x y => dslope (f x y) 0 0 * rexp (c * (cpl e X x - cpl e X y))) v v ≤ …
  calc _ = -β * (∑ i, bf (fun x y => op i h x y * exp (c * (cpl e X x - cpl e X y))) v v - J * ∑ x, cpl e X x * v x ^ 2) := by
        simp only [dslope_same, (fd _ _).deriv, bf]; rw [sum_comm (s := (univ : Finset G)), mul_sum, ← sum_sub_distrib, mul_sum]
        --> ⊢ ∑ x, ∑ x_1, v x * (-β * (∑ i, op i h x x_1 - J * if x = x_1 then cpl e X x else 0) * rexp (c * (cpl e X x - cpl e X x_1))) * v x_1 = ∑ i, -β * (∑ x, ∑ x_1, v i * (op x h i x_1 * rexp (c * (cpl e X i - cpl e X x_1))) * v x_1 - J * (cpl e X i * v i ^ 2))
        refine sum_congr rfl fun x _ => ?_
        --> x : G → Ω;  x✝ : x ∈ univ
        --> ⊢ … = -β * (∑ x_1, ∑ x_2, v x * (op x_1 h x x_2 * rexp (c * (cpl e X x - cpl e X x_2))) * v x_2 - J * (cpl e X x * v x ^ 2))
        rw [sum_comm]; simp only [mul_sub (-β), mul_sub (v _), sub_mul, sum_sub_distrib, mul_sum, sum_mul]; congr 1
        --> ⊢ ∑ x_1, ∑ i, v x * (-β * op i h x x_1 * …) * v x_1 = ∑ x_1, ∑ i, -β * (v x * (op i h x x_1 * rexp (c * (cpl e X x - cpl e X x_1))) * v x_1)
        · exact sum_congr rfl fun _ _ => sum_congr rfl fun _ _ => by ring
        --> ⊢ ∑ x_1, v x * (-β * (J * if x = x_1 then cpl e X x else 0) * …) * v x_1 = -β * (J * (cpl e X x * v x ^ 2))
        · simp; /-> ⊢ v x * (β * (J * cpl e X x)) * v x = β * (J * (cpl e X x * v x ^ 2)) -/ ring
    _ ≤ _ := by unfold ham; /-> ⊢ … ≤ -β * (∑ i, bf (op i h) v v - J * ∑ x, cpl e X x * v x ^ 2 - …) -/ linarith

/-- The matrix element of the Hamiltonian between product states. -/
def hmat (e : Fin d → G) (J : ℝ) (S h X : Ω → Ω → ℝ) (x y : G → Ω) : ℝ :=
  ∑ i, (∏ j, (if j = i then h else S) (x j) (y j) - J * ∑ k, ∏ j, (if j = i ∨ j = i + e k then X else S) (x j) (y j))

lemma bf_sum {α ι : Type} [Fintype α] [Fintype ι] (A : ι → α → α → ℝ) (u v : α → ℝ) : bf (fun x y => ∑ i, A i x y) u v = ∑ i, bf (A i) u v := by
  simp only [bf, mul_sum, sum_mul]; rw [sum_comm (s := (univ : Finset ι))]; /-> ⊢ ∑ x, ∑ x_1, ∑ i, u x * A i x x_1 * v x_1 = ∑ y, ∑ x, ∑ y_1, u y * A x y y_1 * v y_1 -/ exact sum_congr rfl fun _ _ => sum_comm
lemma bf_sub {α : Type} [Fintype α] (A B : α → α → ℝ) (c : ℝ) (u v : α → ℝ) : bf (fun x y => A x y - c * B x y) u v = bf A u v - c * bf B u v := by
  simp only [bf, mul_sum, ← sum_sub_distrib]; /-> ⊢ ∑ x, ∑ x_1, u x * (A x x_1 - c * B x x_1) * v x_1 = ∑ x, ∑ x_1, (u x * A x x_1 * v x_1 - c * (u x * B x x_1 * v x_1)) -/ exact sum_congr rfl fun _ _ => sum_congr rfl fun _ _ => by ring

lemma hmat_le (e : Fin d → G) (he : ∀ k, e k ≠ 0) (J γ lam sh : ℝ) (hJ : 0 ≤ J) (hγ : 0 < γ) (h h' X' : Ω → Ω → ℝ) (X : Ω → ℝ) (hs : ∀ x y, X' x y = X' y x)
    (hh : ∀ v, bf h' v v + ∑ x, ((d * J * γ + lam) * X x ^ 2 + sh) * v x ^ 2 + d * J * (1 + 1 / γ) * ∑ x, (∑ y, X' x y * v y - X x * v x) ^ 2 ≤ bf h v v)
    (v : (G → Ω) → ℝ) (hv : ∑ x, v x ^ 2 = 1) :
    bf (hmat e J (fun x y => if x = y then 1 else 0) h' X') v v + Fintype.card G * sh ≤ ham e h J X v - lam * ∑ i, ∑ x, X (x i) ^ 2 * v x ^ 2 := by
  have o1 : ∀ (i : G) (h : Ω → Ω → ℝ) (x y : G → Ω), ∏ j, (if j = i then h else fun x y => if x = y then 1 else 0) (x j) (y j) = op i h x y := fun i h x y => by
    --> hh : ∀ (v : Ω → ℝ), … ≤ bf h✝ v v;  i : G;  x y : G → Ω
    --> ⊢ ∏ j, (if j = i then h else fun x y => if x = y then 1 else 0) (x j) (y j) = op i h x y
    rw [← prod_erase_mul _ _ (mem_univ i), if_pos rfl, op]; congr 1; /-> ⊢ ∏ x_1 ∈ univ.erase i, (if x_1 = i then h else fun x y => if x = y then 1 else 0) (x x_1) (y x_1) = ∏ j ∈ univ.erase i, if x j = y j then 1 else 0 -/ exact prod_congr rfl fun j hj => by simp [ne_of_mem_erase hj]
  have o2 : ∀ (i : G) k (x y : G → Ω), ∏ j, (if j = i ∨ j = i + e k then X' else fun x y => if x = y then 1 else 0) (x j) (y j) = ∑ z, op i X' z x * op (i + e k) X' z y := fun i k x y => by
    --> i : G;  k : Fin d;  x y : G → Ω
    --> ⊢ ∏ j, (if j = i ∨ j = i + e k then X' else fun x y => if x = y then 1 else 0) (x j) (y j) = ∑ z, op i X' z x * op (i + e k) X' z y
    simp only [← o1, ← prod_mul_distrib]
    --> ⊢ … = ∑ x_1, ∏ x_2, (if x_2 = i then X' else fun x y => if x = y then 1 else 0) (x_1 x_2) (x x_2) * (if x_2 = i + e k then X' else fun x y => if x = y then 1 else 0) (x_1 x_2) (y x_2)
    rw [← Fintype.prod_sum fun j z => (if j = i then X' else fun x y => if x = y then 1 else 0) z (x j) * (if j = i + e k then X' else fun x y => if x = y then 1 else 0) z (y j)]
    --> ⊢ … = ∏ i_1, ∑ j, (if i_1 = i then X' else fun x y => if x = y then 1 else 0) j (x i_1) * (if i_1 = i + e k then X' else fun x y => if x = y then 1 else 0) j (y i_1)
    refine prod_congr rfl fun j _ => ?_
    --> j : G;  x✝ : j ∈ univ
    --> ⊢ … = ∑ j_1, (if j = i then X' else fun x y => if x = y then 1 else 0) j_1 (x j) * (if j = i + e k then X' else fun x y => if x = y then 1 else 0) j_1 (y j)
    by_cases h1 : j = i
    --> h1 : j = i
    · simp [h1, he k, hs (x i)]
    --> h1 : ¬j = i
    by_cases h2 : j = i + e k
    --> h2 : j = i + e k
    · simp [h2, he k]
    --> h2 : ¬j = i + e k
    · simp [h1, h2, eq_comm (a := x j)]
  let a := fun i z => ∑ y, op i X' z y * v y
  let P := fun i => ∑ z, (γ * (X (z i) ^ 2 * v z ^ 2) + (1 + 1 / γ) * (a i z - X (z i) * v z) ^ 2)
  have h1 : ∀ i, bf (op i h') v v + d * J * P i + lam * ∑ x, X (x i) ^ 2 * v x ^ 2 + sh * ∑ x, v x ^ 2 ≤ bf (op i h) v v := fun i => by
    --> i : G
    --> ⊢ bf (op i h') v v + ↑d * J * P i + lam * ∑ x, X (x i) ^ 2 * v x ^ 2 + sh * ∑ x, v x ^ 2 ≤ bf (op i h) v v
    simp only [bf_def, P, a, op_apply, mul_sum (univ : Finset (G → Ω)), ← sum_add_distrib]; refine fiber_le i fun x => ?_
    --> x : G → Ω  ⊢ (long)
    have := hh fun z => v (Function.update x i z)
    --> this : (bf h' (fun z => v (Function.update x i z)) fun z => v (Function.update x i z)) + ∑ x_1, ((↑d * J * γ + lam) * X x_1 ^ 2 + sh) * v (Function.update x i x_1) ^ 2 + ↑d * J * (1 + 1 / γ) * ∑ x_1, (∑ y, X' x_1 y * v (Function.update x i y) - X x_1 * v (Function.update x i x_1)) ^ 2 ≤ bf h (fun z => v (Function.update x i z)) fun z => v (Function.update x i z)
    --> ⊢ (long)
    rw [bf_def, bf_def, mul_sum, ← sum_add_distrib, ← sum_add_distrib] at this
    --> this : ∑ x_1, (v (Function.update x i x_1) * ∑ y, h' x_1 y * v (Function.update x i y) + … + ↑d * J * (1 + 1 / γ) * …) ≤ ∑ x_1, v (Function.update x i x_1) * ∑ y, h x_1 y * v (Function.update x i y)
    --> ⊢ (long)
    simp only [Function.update_self, Function.update_idem]; exact le_trans (sum_le_sum fun _ _ => by apply le_of_eq; ring) this
  have h2 : ∀ i j, ∑ z, X (z i) * X (z j) * v z ^ 2 ≤ bf (fun x y => ∑ z, op i X' z x * op j X' z y) v v + (P i + P j) / 2 := fun i j => by
    --> i j : G
    --> ⊢ ∑ z, X (z i) * X (z j) * v z ^ 2 ≤ bf (fun x y => ∑ z, op i X' z x * op j X' z y) v v + (P i + P j) / 2
    simp only [bf_sum, P, ← sum_add_distrib, sum_div]; refine sum_le_sum fun z _ => ?_
    --> z : G → Ω;  x✝ : z ∈ univ
    --> ⊢ X (z i) * X (z j) * v z ^ 2 ≤ bf (fun x y => op i X' z x * op j X' z y) v v + (γ * (X (z i) ^ 2 * v z ^ 2) + (1 + 1 / γ) * (a i z - X (z i) * v z) ^ 2 + (γ * (X (z j) ^ 2 * v z ^ 2) + (1 + 1 / γ) * (a j z - X (z j) * v z) ^ 2)) / 2
    rw [show bf (fun x y => op i X' z x * op j X' z y) v v = a i z * a j z by
      simp only [a, bf, sum_mul_sum]; exact sum_congr rfl fun _ _ => sum_congr rfl fun _ _ => by ring, ← sub_nonneg]
    --> ⊢ 0 ≤ a i z * a j z + … - X (z i) * X (z j) * v z ^ 2
    exact le_of_le_of_eq (b := ((γ * X (z i) * v z + (a j z - X (z j) * v z)) ^ 2 + (γ * X (z j) * v z + (a i z - X (z i) * v z)) ^ 2) / (2 * γ) +
      (a i z - X (z i) * v z + (a j z - X (z j) * v z)) ^ 2 / 2) (by positivity) (by field_simp; /-> ⊢ (γ * X (z i) * v z + (a j z - v z * X (z j))) ^ 2 + (γ * v z * X (z j) + (a i z - X (z i) * v z)) ^ 2 + γ * (a i z - X (z i) * v z + (a j z - v z * X (z j))) ^ 2 = γ * a j z * a i z * 2 + (γ ^ 2 * X (z i) ^ 2 * v z ^ 2 + (a i z - X (z i) * v z) ^ 2 * (γ + 1) + (γ ^ 2 * v z ^ 2 * X (z j) ^ 2 + (a j z - v z * X (z j)) ^ 2 * (γ + 1))) - γ * X (z i) * v z ^ 2 * X (z j) * 2 -/ ring)
  have h3 := sum_le_sum fun i (_ : i ∈ univ) => h1 i
  --> h3 : ∑ i, (bf (op i h') v v + ↑d * J * P i + lam * ∑ x, X (x i) ^ 2 * v x ^ 2 + sh * ∑ x, v x ^ 2) ≤ ∑ i, bf (op i h) v v
  have h4 := sum_le_sum fun i (_ : i ∈ univ) => sum_le_sum fun k (_ : k ∈ univ) => h2 i (i + e k)
  --> h4 : ∑ i, ∑ i_1, ∑ z, X (z i) * X (z (i + e i_1)) * v z ^ 2 ≤ ∑ i, ∑ i_1, (bf (fun x y => ∑ z, op i X' z x * op (i + e i_1) X' z y) v v + (P i + P (i + e i_1)) / 2)
  have h5 : ∑ i, ∑ k, (P i + P (i + e k)) / 2 = d * ∑ i, P i := by rw [sum_comm]; simp only [← sum_div, sum_add_distrib, sum_shift]; /-> ⊢ (∑ x, ∑ x, P x + ∑ x, ∑ x, P x) / 2 = ↑d * ∑ x, P x -/ simp
  have h6 : ∑ i, ∑ k, ∑ z, X (z i) * X (z (i + e k)) * v z ^ 2 = ∑ x, cpl e X x * v x ^ 2 := by
    simp only [cpl, sum_mul]; rw [sum_comm (s := (univ : Finset (G → Ω)))]; /-> ⊢ ∑ i, ∑ k, ∑ z, X (z i) * X (z (i + e k)) * v z ^ 2 = ∑ y, ∑ x, ∑ i, X (x y) * X (x (y + e i)) * v x ^ 2 -/ exact sum_congr rfl fun _ _ => sum_comm
  simp only [sum_add_distrib, h5, h6] at h4
  --> h4 : ∑ x, cpl e X x * v x ^ 2 ≤ ∑ x, ∑ x_1, bf (fun x_2 y => ∑ z, op x X' z x_2 * op (x + e x_1) X' z y) v v + ↑d * ∑ i, P i
  simp only [sum_add_distrib, ← mul_sum, hv, sum_const, card_univ, nsmul_eq_mul] at h3
  --> h3 : ∑ x, bf (op x h') v v + ↑d * J * ∑ i, P i + lam * ∑ i, ∑ x, X (x i) ^ 2 * v x ^ 2 + sh * (↑(Fintype.card G) * 1) ≤ ∑ i, bf (op i h) v v
  unfold hmat ham; simp only [o1, o2]; rw [bf_sum]; simp only [bf_sub, bf_sum (ι := Fin d), sum_sub_distrib, ← mul_sum]
  --> ⊢ ∑ x, bf (op x h') v v - J * ∑ i, ∑ i_1, bf (fun x y => ∑ z, op i X' z x * op (i + e i_1) X' z y) v v + ↑(Fintype.card G) * sh ≤ ∑ i, bf (op i h) v v - J * ∑ x, cpl e X x * v x ^ 2 - …
  linarith [mul_le_mul_of_nonneg_left h4 hJ]

def HI {α : Type} [MeasureSpace α] (f : α → ℝ) (c : ℝ) : Prop := Integrable f ∧ ∫ x, f x = c
lemma HI.sum {α ι : Type} [MeasureSpace α] [Fintype ι] {f : ι → α → ℝ} {c : ι → ℝ} (h : ∀ i, HI (f i) (c i)) : HI (fun x => ∑ i, f i x) (∑ i, c i) :=
  ⟨integrable_finset_sum _ fun i _ => (h i).1, (integral_finset_sum _ fun i _ => (h i).1).trans (sum_congr rfl fun i _ => (h i).2)⟩
lemma HI.mul {α : Type} [MeasureSpace α] {f : α → ℝ} {c : ℝ} (h : HI f c) (a : ℝ) : HI (fun x => a * f x) (a * c) :=
  ⟨h.1.const_mul a, by rw [integral_const_mul, h.2]⟩
lemma HI.sub {α : Type} [MeasureSpace α] {f g : α → ℝ} {c b : ℝ} (h : HI f c) (h' : HI g b) : HI (fun x => f x - g x) (c - b) :=
  ⟨h.1.sub h'.1, by rw [integral_sub h.1 h'.1, h.2, h'.2]⟩
lemma HI.bf {α ι : Type} [MeasureSpace α] [Fintype ι] {f : ι → ι → α → ℝ} {c : ι → ι → ℝ} (h : ∀ i j, HI (f i j) (c i j)) (u v : ι → ℝ) :
    HI (fun x => bf (fun i j => f i j x) u v) (bf c u v) := by
  simp only [FE.bf, mul_right_comm (u _) _ (v _)]; /-> ⊢ HI (fun x => ∑ x_1, ∑ x_2, u x_1 * v x_2 * f x_1 x_2 x) (∑ x, ∑ x_1, u x * v x_1 * c x x_1) -/ exact .sum fun i => .sum fun j => (h i j).mul _
lemma bf_rank {α : Type} [Fintype α] (a b u v : α → ℝ) : (∑ x, u x * a x) * (∑ x, v x * b x) = bf (fun x y => a x * b y) u v := by
  rw [sum_mul_sum]; /-> ⊢ ∑ i, ∑ j, u i * a i * (v j * b j) = bf (fun x y => a x * b y) u v -/ exact sum_congr rfl fun _ _ => sum_congr rfl fun _ _ => by ring

def dens (k : ℝ) (V f g : ℝ → ℝ) (x : ℝ) : ℝ := k * (deriv f x * deriv g x) + V x * (f x * g x)

lemma trial_fixed (e : Fin d → G) (he : ∀ k, e k ≠ 0) (β w J Z : ℝ) (hQ : QB β (pot e w J) Z) (f : Ω → ℝ → ℝ)
    (hf : ∀ a, ContDiff ℝ (⊤ : ℕ∞) (f a) ∧ HasCompactSupport (f a)) (u : (G → Ω) → (G → Ω) → ℝ)
    (hu : ∀ k l, bf (fun x y => ∏ j, ∫ t, dens 0 (fun _ => 1) (f (x j)) (f (y j)) t) (u k) (u l) = if k = l then 1 else 0) :
    ∑ k, exp (-β * bf (hmat e J (fun a b => ∫ t, dens 0 (fun _ => 1) (f a) (f b) t) (fun a b => ∫ t, dens (1 / 2) (fun t => t ^ 4 + (d * J - w) * t ^ 2) (f a) (f b) t)
      fun a b => ∫ t, dens 0 (fun t => t) (f a) (f b) t) (u k) (u k)) ≤ Z := by
  let F := fun (ω : G → Ω) (x : G → ℝ) => ∏ j, f (ω j) (x j)
  let F' := fun i (ω : G → Ω) (x : G → ℝ) => (∏ j ∈ univ.erase i, f (ω j) (x j)) * deriv (f (ω i)) (x i)
  have fc := fun a => (hf a).1
  --> fc : ∀ (a : Ω), ContDiff ℝ (↑⊤) (f a)
  have I : ∀ (k : G → ℝ) (V : G → ℝ → ℝ), (∀ j, Continuous (V j)) → ∀ ω ω' : G → Ω,
      HI (fun x : G → ℝ => ∏ j, dens (k j) (V j) (f (ω j)) (f (ω' j)) (x j)) (∏ j, ∫ t, dens (k j) (V j) (f (ω j)) (f (ω' j)) t) := fun k V hV ω ω' =>
    ⟨Integrable.fintype_prod fun j => Continuous.integrable_of_hasCompactSupport (by
      --> k : G → ℝ;  V : G → ℝ → ℝ;  hV : ∀ (j : G), Continuous (V j);  ω ω' : G → Ω;  j : G
      --> ⊢ Continuous (dens (k j) (V j) (f (ω j)) (f (ω' j)))
      have := fun a => (fc a).continuous; have := fun a => (fc a).continuous_deriv (by simp); unfold dens; fun_prop) (.intro (hf (ω j)).2 fun x hx => by
        --> k : G → ℝ;  V : G → ℝ → ℝ;  hV : ∀ (j : G), Continuous (V j);  ω ω' : G → Ω;  j : G;  x : ℝ
        --> hx : x ∉ tsupport (f (ω j))  ⊢ dens (k j) (V j) (f (ω j)) (f (ω' j)) x = 0
        simp [dens, deriv_of_notMem_tsupport hx, image_eq_zero_of_notMem_tsupport hx]), integral_fintype_prod_eq_prod _⟩
  have Fd : ∀ k x i, fderiv ℝ (fun x => ∑ ω, u k ω * F ω x) x (Pi.single i 1) = ∑ ω, u k ω * F' i ω x := fun k x i => by
    --> k : G → Ω;  x : G → ℝ;  i : G
    --> ⊢ (fderiv ℝ (fun x => ∑ ω, u k ω * F ω x) x) (Pi.single i 1) = ∑ ω, u k ω * F' i ω x
    have := HasFDerivAt.fun_sum (u := univ) fun (ω : G → Ω) _ => (HasFDerivAt.finset_prod (u := univ) (g := fun j (x : G → ℝ) => f (ω j) (x j)) fun j _ =>
      (((fc (ω j)).differentiable (by simp)) (x j)).hasDerivAt.comp_hasFDerivAt (f := fun x : G → ℝ => x j) x (hasFDerivAt_apply (𝕜 := ℝ) j x)).const_mul (u k ω)
    --> this : HasFDerivAt (fun y => ∑ i, u k i * ∏ i_1, f (i i_1) (y i_1)) (∑ i, u k i • ∑ i_1, (∏ j ∈ univ.erase i_1, f (i j) (x j)) • deriv (f (i i_1)) (x i_1) • ContinuousLinearMap.proj i_1) x
    rw [this.fderiv]; /-> ⊢ (∑ i, u k i • ∑ i_1, (∏ j ∈ univ.erase i_1, f (i j) (x j)) • deriv (f (i i_1)) (x i_1) • ContinuousLinearMap.proj i_1) (Pi.single i 1) = ∑ ω, u k ω * F' i ω x -/ simp [F', Pi.single_apply]
  let q := (Fintype.equivFin (G → Ω)).symm
  refine le_trans (le_of_eq ?_) (hQ _ (fun k x => ∑ ω, u (q k) ω * F ω x) ⟨fun k => ⟨ContDiff.sum fun ω _ => contDiff_const.mul (contDiff_prod fun j _ => by fun_prop), ?_⟩, fun k l => ?_⟩)
  --> ⊢ … = ∑ k, rexp (-β * en (pot e w J) fun x => ∑ ω, u (q k) ω * F ω x)
  · rw [← q.sum_comp]; refine sum_congr rfl fun k _ => ?_; congr 2
    --> k : Fin (Fintype.card (G → Ω));  x✝ : k ∈ univ  ⊢ bf … (u (q k)) (u (q k)) = …
    have := HI.bf (fun ω ω' => HI.sum fun i => (I (fun j => if j = i then 1 / 2 else 0) (fun j => if j = i then fun t => t ^ 4 + (d * J - w) * t ^ 2 else fun _ => 1)
      (fun j => by split_ifs <;> fun_prop) ω ω').sub ((HI.sum fun k => I (fun _ => 0) (fun j => if j = i ∨ j = i + e k then fun t => t else fun _ => 1)
      (fun j => by split_ifs <;> fun_prop) ω ω').mul J)) (u (q k)) (u (q k))
    refine Eq.trans ?_ (this.2.symm.trans (integral_congr_ae (.of_forall fun x => ?_)))
    --> ⊢ … = bf (fun ω ω' => ∑ i, ((∏ j, ∫ (t : ℝ), dens (if j = i then 1 / 2 else 0) (if j = i then fun t => t ^ 4 + (↑d * J - w) * t ^ 2 else fun x => 1) (f (ω j)) (f (ω' j)) t) - J * ∑ i_1, ∏ j, ∫ (t : ℝ), dens 0 (if j = i ∨ j = i + e i_1 then fun t => t else fun x => 1) (f (ω j)) (f (ω' j)) t)) (u (q k)) (u (q k))
    · congr 1; ext ω ω'; refine sum_congr rfl fun i _ => congrArg₂ _ (prod_congr rfl fun j _ => ?_) (congrArg _ (sum_congr rfl fun k _ => prod_congr rfl fun j _ => ?_))
      --> ω ω' : G → Ω;  i : G;  x✝¹ : i ∈ univ;  j : G;  x✝ : j ∈ univ
      --> ⊢ (if j = i then fun a b => … else fun a b => ∫ (t : ℝ), dens 0 (fun x => 1) (f a) (f b) t) (ω j) (ω' j) = …
      all_goals split_ifs <;> rfl
    --> x : G → ℝ  ⊢ (long)
    simp only [Fd, pow_two (∑ ω, _), bf_rank]
    simp only [bf, sum_div]; rw [sum_comm (s := (univ : Finset G)), mul_sum, ← sum_add_distrib]; refine sum_congr rfl fun ω _ => ?_
    --> ω : G → Ω;  x✝ : ω ∈ univ  ⊢ (long)
    rw [sum_comm (s := (univ : Finset G)), mul_sum, ← sum_add_distrib]; refine sum_congr rfl fun ω' _ => ?_
    --> ω' : G → Ω;  x✝ : ω' ∈ univ
    --> ⊢ (u (q k) ω * ∑ i, (∏ j, dens (if j = i then 1 / 2 else 0) (if j = i then fun t => t ^ 4 + (↑d * J - w) * t ^ 2 else fun x => 1) (f (ω j)) (f (ω' j)) (x j) - J * ∑ i_1, ∏ j, dens 0 (if j = i ∨ j = i + e i_1 then fun t => t else fun x => 1) (f (ω j)) (f (ω' j)) (x j))) * u (q k) ω' = ∑ x_1, u (q k) ω * (F' x_1 ω x * F' x_1 ω' x) * u (q k) ω' / 2 + pot e w J x * (u (q k) ω * (F ω x * F ω' x) * u (q k) ω')
    have a : ∀ i (V : ℝ → ℝ), ∏ j, dens (if j = i then 1 / 2 else 0) (if j = i then V else fun _ => 1) (f (ω j)) (f (ω' j)) (x j) =
        F' i ω x * F' i ω' x / 2 + V (x i) * (F ω x * F ω' x) := fun i V => by
      --> i : G;  V : ℝ → ℝ
      --> ⊢ ∏ j, dens (if j = i then 1 / 2 else 0) (if j = i then V else fun x => 1) (f (ω j)) (f (ω' j)) (x j) = F' i ω x * F' i ω' x / 2 + V (x i) * (F ω x * F ω' x)
      simp only [F, F', ← prod_erase_mul _ _ (mem_univ i)]
      --> ⊢ (∏ j ∈ univ.erase i, …) * dens (if True then 1 / 2 else 0) (if True then V else fun x => 1) (f (ω i)) (f (ω' i)) (x i) = (∏ j ∈ univ.erase i, f (ω j) (x j)) * deriv (f (ω i)) (x i) * ((∏ j ∈ univ.erase i, f (ω' j) (x j)) * deriv (f (ω' i)) (x i)) / 2 + V (x i) * ((∏ j ∈ univ.erase i, f (ω j) (x j)) * f (ω i) (x i) * ((∏ j ∈ univ.erase i, f (ω' j) (x j)) * f (ω' i) (x i)))
      rw [prod_congr rfl (g := fun j => f (ω j) (x j) * f (ω' j) (x j)) fun j hj => by simp [dens, ne_of_mem_erase hj], prod_mul_distrib]; simp [dens]; ring
    --> a : ∀ (i : G) (V : ℝ → ℝ), ∏ j, dens (if j = i then 1 / 2 else 0) (if j = i then V else fun x => 1) (f (ω j)) (f (ω' j)) (x j) = F' i ω x * F' i ω' x / 2 + V (x i) * (F ω x * F ω' x)
    have b : ∀ i k, ∏ j, dens 0 (if j = i ∨ j = i + e k then fun t => t else fun _ => 1) (f (ω j)) (f (ω' j)) (x j) = x i * x (i + e k) * (F ω x * F ω' x) := fun i k => by
      --> x✝² : k✝ ∈ univ;  i : G;  k : Fin d
      --> ⊢ ∏ j, dens 0 (if j = i ∨ j = i + e k then fun t => t else fun x => 1) (f (ω j)) (f (ω' j)) (x j) = x i * x (i + e k) * (F ω x * F ω' x)
      simp only [dens, zero_mul, zero_add, prod_mul_distrib]; congr 1
      --> ⊢ ∏ x_1, (if x_1 = i ∨ x_1 = i + e k then fun t => t else fun x => 1) (x x_1) = x i * x (i + e k)
      rw [Fintype.prod_eq_mul i (i + e k) (by simp [he k]) fun j hj => by simp [hj]]; /-> ⊢ (if i = i ∨ i = i + e k then fun t => t else fun x => 1) (x i) * (if i + e k = i ∨ i + e k = i + e k then fun t => t else fun x => 1) (x (i + e k)) = x i * x (i + e k) -/ simp
    --> b : ∀ (i : G) (k : Fin d), ∏ j, dens 0 (if j = i ∨ j = i + e k then fun t => t else fun x => 1) (f (ω j)) (f (ω' j)) (x j) = x i * x (i + e k) * (F ω x * F ω' x)
    have c := spring_eq e J id x
    --> c : ∑ i, ∑ k, J / 2 * (id (x (i + e k)) - id (x i)) ^ 2 = ∑ i, ↑d * J * id (x i) ^ 2 - J * cpl e id x
    simp only [id, cpl] at c
    --> c : ∑ x_1, ∑ x_2, J / 2 * (x (x_1 + e x_2) - x x_1) ^ 2 = ∑ x_1, ↑d * J * x x_1 ^ 2 - J * ∑ x_1, ∑ x_2, x x_1 * x (x_1 + e x_2)
    simp only [a, b, pot, sum_add_distrib, c]; simp only [sum_add_distrib, sum_sub_distrib, ← sum_div, ← sum_mul, ← mul_sum]; /-> ⊢ u (q k) ω * ((∑ i, F' i ω x * F' i ω' x) / 2 + (∑ x_1, x x_1 ^ 4 + (↑d * J - w) * ∑ i, x i ^ 2) * (F ω x * F ω' x) - J * ((∑ i, x i * ∑ i_1, x (i + e i_1)) * (F ω x * F ω' x))) * u (q k) ω' = (u (q k) ω * ∑ i, F' i ω x * F' i ω' x) * u (q k) ω' / 2 + (∑ x_1, x x_1 ^ 4 - w * ∑ i, x i ^ 2 + (↑d * J * ∑ i, x i ^ 2 - J * ∑ i, x i * ∑ i_1, x (i + e i_1))) * … -/ ring
  --> k : Fin (Fintype.card (G → Ω))  ⊢ HasCompactSupport fun x => ∑ ω, u (q k) ω * F ω x
  · refine .intro (isCompact_univ_pi fun _ => isCompact_iUnion fun a => (hf a).2) fun x hx => sum_eq_zero fun ω _ => ?_
    --> x : G → ℝ;  hx : x ∉ Set.univ.pi fun x => ⋃ i, tsupport (f i);  ω : G → Ω;  x✝ : ω ∈ univ
    --> ⊢ u (q k) ω * F ω x = 0
    simp at hx; obtain ⟨j, hj⟩ := hx
    --> j : G;  hj : ∀ (x_1 : Ω), x j ∉ tsupport (f x_1)
    exact mul_eq_zero_of_right _ (prod_eq_zero (mem_univ j) (image_eq_zero_of_notMem_tsupport (hj _)))
  --> k l : Fin (Fintype.card (G → Ω))
  --> ⊢ ∫ (x : G → ℝ), (∑ ω, u (q k) ω * F ω x) * ∑ ω, u (q l) ω * F ω x = if k = l then 1 else 0
  · have := (HI.bf (I (fun _ => 0) (fun _ _ => 1) fun _ => continuous_const) (u (q k)) (u (q l))).2
    --> this : ∫ (x : G → ℝ), (fun x => bf (fun i j => ∏ j_1, dens 0 (fun x => 1) (f (i j_1)) (f (j j_1)) (x j_1)) (u (q k)) (u (q l))) x = bf (fun i j => ∏ j_1, ∫ (t : ℝ), dens 0 (fun x => 1) (f (i j_1)) (f (j j_1)) t) (u (q k)) (u (q l))
    rw [hu] at this; simp only [bf_rank]; /-> this : … = if q k = q l then 1 else 0  ⊢ ∫ (x : G → ℝ), bf (fun x_1 y => F x_1 x * F y x) (u (q k)) (u (q l)) = if k = l then 1 else 0 -/ simpa [dens, prod_mul_distrib, F] using this

lemma cutoff (L : ℝ) (hL : 0 < L) (f : Ω → ℝ → ℝ) (hf : ∀ a, ContDiff ℝ (⊤ : ℕ∞) (f a) ∧ f a L = 0 ∧ f a (-L) = 0) :
    ∃ g : ℕ → Ω → ℝ → ℝ, (∀ n a, ContDiff ℝ (⊤ : ℕ∞) (g n a) ∧ HasCompactSupport (g n a)) ∧
      ∀ k V, Continuous V → ∀ a b, Tendsto (fun n => ∫ t, dens k V (g n a) (g n b) t) atTop (𝓝 (∫ t in -L..L, dens k V (f a) (f b) t)) := by
  let S := smoothTransition
  have Sc : ContDiff ℝ (⊤ : ℕ∞) S := smoothTransition.contDiff
  have S0 : ∀ y ≤ 0, S y = 0 ∧ deriv S y = 0 := fun y hy => ⟨smoothTransition.zero_of_nonpos hy,
    IsLocalMin.deriv_eq_zero (.of_forall fun z => (smoothTransition.zero_of_nonpos hy).le.trans (smoothTransition.nonneg z))⟩
  have S1 : ∀ y ≥ 1, S y = 1 ∧ deriv S y = 0 := fun y hy => ⟨smoothTransition.one_of_one_le hy,
    IsLocalMax.deriv_eq_zero (.of_forall fun z => (smoothTransition.le_one z).trans (smoothTransition.one_of_one_le hy).ge)⟩
  have Sa : ∀ y, |S y| ≤ 1 := fun y => (abs_of_nonneg (smoothTransition.nonneg y)).le.trans (smoothTransition.le_one y)
  obtain ⟨C, hC⟩ := Continuous.bounded_above_of_compact_support (f := fun y => y * deriv S y) (continuous_id.mul (Sc.continuous_deriv (by simp)))
    (.intro (isCompact_Icc (a := 0) (b := 1)) fun y hy => by
      --> y : ℝ;  hy : y ∉ Set.Icc 0 1  ⊢ y * deriv S y = 0
      rcases le_total y 0 with h | h
      --> h : y ≤ 0
      · simp [S0 y h]
      --> h : 0 ≤ y
      · simp [h] at hy; /-> hy : 1 < y -/ simp [S1 y hy.le])
  --> C : ℝ;  hC : ∀ (x : ℝ), ‖x * deriv S x‖ ≤ C
  have fc := fun a => (hf a).1
  --> fc : ∀ (a : Ω), ContDiff ℝ (↑⊤) (f a)
  let g := fun (n : ℕ) a t => S (n * (L ^ 2 - t ^ 2)) * f a t
  have gd : ∀ n a t, deriv (g n a) t = S (n * (L ^ 2 - t ^ 2)) * deriv (f a) t - 2 * t * (n * deriv S (n * (L ^ 2 - t ^ 2)) * f a t) := fun n a t =>
    (((Sc.differentiable (by simp) _).hasDerivAt.comp t (((hasDerivAt_pow 2 t).const_sub (L ^ 2)).const_mul (n : ℝ))).fun_mul
      ((fc a).differentiable (by simp) t).hasDerivAt).deriv.trans (by simp; /-> n : ℕ;  a : Ω;  t : ℝ  ⊢ -(deriv S (↑n * (L ^ 2 - t ^ 2)) * (↑n * (2 * t)) * f a t) + S (↑n * (L ^ 2 - t ^ 2)) * deriv (f a) t = S (↑n * (L ^ 2 - t ^ 2)) * deriv (f a) t - 2 * t * (↑n * deriv S (↑n * (L ^ 2 - t ^ 2)) * f a t) -/ ring)
  have g0 : ∀ n a, ∀ t ∉ Set.Ioo (-L) L, g n a t = 0 ∧ deriv (g n a) t = 0 := fun n a t ht => by
    --> n : ℕ;  a : Ω;  t : ℝ;  ht : t ∉ Set.Ioo (-L) L  ⊢ g n a t = 0 ∧ deriv (g n a) t = 0
    have := S0 (n * (L ^ 2 - t ^ 2)) (mul_nonpos_of_nonneg_of_nonpos n.cast_nonneg (sub_nonpos.2 (not_lt.1 fun h => ht (abs_lt_of_sq_lt_sq' h hL.le))))
    --> this : S (↑n * (L ^ 2 - t ^ 2)) = 0 ∧ deriv S (↑n * (L ^ 2 - t ^ 2)) = 0
    rw [gd]; /-> ⊢ g n a t = 0 ∧ S (↑n * (L ^ 2 - t ^ 2)) * deriv (f a) t - 2 * t * (↑n * deriv S (↑n * (L ^ 2 - t ^ 2)) * f a t) = 0 -/ simp [g, this]
  have gc : ∀ n a, ContDiff ℝ (⊤ : ℕ∞) (g n a) := fun n a => (Sc.comp (by fun_prop)).mul (fc a)
  have bd : ∀ V : ℝ → ℝ, Continuous V → ∃ B, ∀ t ∈ Set.Icc (-L) L, |V t| ≤ B := fun V hV => isCompact_Icc.exists_bound_of_continuousOn hV.continuousOn
  have gb : ∀ a, ∃ B B', ∀ n, ∀ t ∈ Set.Icc (-L) L, |g n a t| ≤ B ∧ |deriv (g n a) t| ≤ B' := fun a => by
    --> a : Ω  ⊢ ∃ B B', ∀ (n : ℕ), ∀ t ∈ Set.Icc (-L) L, |g n a t| ≤ B ∧ |deriv (g n a) t| ≤ B'
    obtain ⟨B, hB⟩ := bd _ (fc a).continuous; obtain ⟨B', hB'⟩ := bd _ ((fc a).continuous_deriv (by simp))
    --> B : ℝ;  hB : ∀ t ∈ Set.Icc (-L) L, |f a t| ≤ B;  B' : ℝ
    --> hB' : ∀ t ∈ Set.Icc (-L) L, |deriv (f a) t| ≤ B'
    refine ⟨1 * B, 1 * B' + 2 * B' * C, fun n t ht => ⟨by simp only [g, abs_mul]; grw [Sa, hB t ht], ?_⟩⟩
    --> n : ℕ;  t : ℝ;  ht : t ∈ Set.Icc (-L) L  ⊢ |deriv (g n a) t| ≤ 1 * B' + 2 * B' * C
    have B0 := (abs_nonneg _).trans (hB' t ht)
    --> B0 : 0 ≤ B'
    have m := fun s hs => (convex_Icc (-L) L).norm_image_sub_le_of_norm_deriv_le (f := f a) (x := s) (fun x _ => (fc a).differentiable (by simp) x) hB' hs ht
    --> m : ∀ s ∈ Set.Icc (-L) L, ‖f a t - f a s‖ ≤ B' * ‖t - s‖
    have m1 := m L (by simp [hL.le]); have m2 := m (-L) (by simp [hL.le])
    --> m1 : ‖f a t - f a L‖ ≤ B' * ‖t - L‖;  m2 : ‖f a t - f a (-L)‖ ≤ B' * ‖t - -L‖
    simp only [hf, sub_zero, norm_eq_abs] at m1 m2
    --> m1 : |f a t| ≤ B' * |t - L|;  m2 : |f a t| ≤ B' * |t - -L|
    rw [abs_of_nonpos (sub_nonpos.2 ht.2)] at m1; rw [abs_of_nonneg (sub_nonneg.2 ht.1)] at m2
    --> m1 : |f a t| ≤ B' * -(t - L);  m2 : |f a t| ≤ B' * (t - -L)
    have m3 : |t| * |f a t| ≤ B' * |L ^ 2 - t ^ 2| := by
      grw [← le_abs_self (L ^ 2 - t ^ 2)]; have := abs_nonneg (f a t); /-> this : 0 ≤ |f a t|  ⊢ |t| * |f a t| ≤ B' * (L ^ 2 - t ^ 2) -/ rcases abs_cases t with h | h <;> rw [h.1] <;> nlinarith
    rw [gd]; refine (abs_sub _ _).trans (add_le_add (by rw [abs_mul]; grw [Sa, hB' t ht]) ?_)
    --> ⊢ |2 * t * (↑n * deriv S (↑n * (L ^ 2 - t ^ 2)) * f a t)| ≤ 2 * B' * C
    grw [← hC (n * (L ^ 2 - t ^ 2))]; simp only [norm_eq_abs, abs_mul, abs_two]
    --> ⊢ 2 * |t| * (|↑n| * |deriv S (↑n * (L ^ 2 - t ^ 2))| * |f a t|) ≤ 2 * B' * (|↑n| * |L ^ 2 - t ^ 2| * |deriv S (↑n * (L ^ 2 - t ^ 2))|)
    linarith [mul_le_mul_of_nonneg_left m3 (mul_nonneg (abs_nonneg (n : ℝ)) (abs_nonneg (deriv S (n * (L ^ 2 - t ^ 2)))))]
  refine ⟨g, fun n a => ⟨gc n a, .intro (isCompact_Icc (a := -L) (b := L)) fun t ht => (g0 n a t fun h => ht (Set.Ioo_subset_Icc_self h)).1⟩, fun k V hV a b => ?_⟩
  --> k : ℝ;  V : ℝ → ℝ;  hV : Continuous V;  a b : Ω
  obtain ⟨A, A', hA⟩ := gb a; obtain ⟨B, B', hB⟩ := gb b; obtain ⟨W, hW⟩ := bd V hV
  --> A A' : ℝ;  hA : ∀ (n : ℕ), ∀ t ∈ Set.Icc (-L) L, |g n a t| ≤ A ∧ |deriv (g n a) t| ≤ A';  B B' : ℝ
  --> hB : ∀ (n : ℕ), ∀ t ∈ Set.Icc (-L) L, |g n b t| ≤ B ∧ |deriv (g n b) t| ≤ B';  W : ℝ
  --> hW : ∀ t ∈ Set.Icc (-L) L, |V t| ≤ W
  rw [intervalIntegral.integral_of_le (by linarith), integral_Ioc_eq_integral_Ioo]
  --> ⊢ Tendsto … atTop (𝓝 (∫ (t : ℝ) in Set.Ioo (-L) L, dens k V (f a) (f b) t ∂volume))
  refine (tendsto_integral_of_dominated_convergence (F := fun n => dens k V (g n a) (g n b)) (fun _ => |k| * (A' * B') + W * (A * B)) (fun n => Continuous.aestronglyMeasurable (by
    --> n : ℕ  ⊢ Continuous (dens k V (g n a) (g n b))
    have := fun a => (gc n a).continuous; have := fun a => (gc n a).continuous_deriv (by simp); unfold dens; fun_prop)) (integrable_const _)
    (fun n => ae_restrict_of_forall_mem measurableSet_Ioo fun t ht => ?_) (ae_restrict_of_forall_mem measurableSet_Ioo fun t ht => tendsto_const_nhds.congr' ?_)).congr fun n =>
      setIntegral_eq_integral_of_forall_compl_eq_zero fun t ht => by simp [dens, g0 n a t ht]
  --> n : ℕ;  t : ℝ;  ht : t ∈ Set.Ioo (-L) L
  --> ⊢ ‖dens k V (g n a) (g n b) t‖ ≤ |k| * (A' * B') + W * (A * B)
  · have ht := Set.Ioo_subset_Icc_self ht
    --> ht : t ∈ Set.Icc (-L) L
    exact norm_add_le_of_le (norm_mul_le_of_le le_rfl (norm_mul_le_of_le (hA n t ht).2 (hB n t ht).2)) (norm_mul_le_of_le (hW t ht) (norm_mul_le_of_le (hA n t ht).1 (hB n t ht).1))
  --> t : ℝ;  ht : t ∈ Set.Ioo (-L) L
  --> ⊢ (fun x => dens k V (f a) (f b) t) =ᶠ[atTop] fun n => dens k V (g n a) (g n b) t
  · filter_upwards [(tendsto_natCast_atTop_atTop.atTop_mul_const (sub_pos.2 (sq_lt_sq' ht.1 ht.2))).eventually_ge_atTop 1] with n hn
    --> n : ℕ;  hn : 1 ≤ ↑n * (L ^ 2 - t ^ 2)  ⊢ dens k V (f a) (f b) t = dens k V (g n a) (g n b) t
    simp only [dens, gd]; /-> ⊢ k * (deriv (f a) t * deriv (f b) t) + V t * (f a t * f b t) = k * ((S (↑n * (L ^ 2 - t ^ 2)) * deriv (f a) t - 2 * t * (↑n * deriv S (↑n * (L ^ 2 - t ^ 2)) * f a t)) * (S (↑n * (L ^ 2 - t ^ 2)) * deriv (f b) t - 2 * t * (↑n * deriv S (↑n * (L ^ 2 - t ^ 2)) * f b t))) + V t * (g n a t * g n b t) -/ simp [g, S1 _ hn]

lemma trial (e : Fin d → G) (he : ∀ k, e k ≠ 0) (β w J Z L : ℝ) (hQ : QB β (pot e w J) Z) (hL : 0 < L) (f : Ω → ℝ → ℝ)
    (hf : ∀ a, ContDiff ℝ (⊤ : ℕ∞) (f a) ∧ f a L = 0 ∧ f a (-L) = 0) (h1 : ∀ a b, ∫ t in -L..L, dens 0 (fun _ => 1) (f a) (f b) t = if a = b then 1 else 0) :
    PB (fun v => -β * bf (hmat e J (fun a b => if a = b then 1 else 0) (fun a b => ∫ t in -L..L, dens (1 / 2) (fun t => t ^ 4 + (d * J - w) * t ^ 2) (f a) (f b) t)
      fun a b => ∫ t in -L..L, dens 0 (fun t => t) (f a) (f b) t) v v) Z := fun u hu => by
  --> ⊢ ∑ k, rexp ((fun v => -β * bf (hmat e J (fun a b => if a = b then 1 else 0) (fun a b => ∫ (t : ℝ) in -L..L, dens (1 / 2) (fun t => t ^ 4 + (↑d * J - w) * t ^ 2) (f a) (f b) t) fun a b => ∫ (t : ℝ) in -L..L, dens 0 (fun t => t) (f a) (f b) t) v v) (u k)) ≤ Z
  obtain ⟨g, g1, g2⟩ := cutoff L hL f hf
  --> g : ℕ → Ω → ℝ → ℝ;  g1 : ∀ (n : ℕ) (a : Ω), ContDiff ℝ (↑⊤) (g n a) ∧ HasCompactSupport (g n a)
  --> g2 : ∀ (k : ℝ) (V : ℝ → ℝ), Continuous V → ∀ (a b : Ω), Tendsto (fun n => ∫ (t : ℝ), dens k V (g n a) (g n b) t) atTop (𝓝 (∫ (t : ℝ) in -L..L, dens k V (f a) (f b) t))
  have g3 := g2 0 (fun _ => 1) continuous_const; simp only [h1] at g3
  --> g3 : ∀ (a b : Ω), Tendsto (fun n => ∫ (t : ℝ), dens 0 (fun x => 1) (g n a) (g n b) t) atTop (𝓝 (if a = b then 1 else 0))
  have tb : ∀ {A : ℕ → (G → Ω) → (G → Ω) → ℝ} {B}, (∀ x y, Tendsto (fun n => A n x y) atTop (𝓝 (B x y))) → ∀ k l, Tendsto (fun n => bf (A n) (u k) (u l)) atTop (𝓝 (bf B (u k) (u l))) :=
    fun h k l => tendsto_finset_sum _ fun x _ => tendsto_finset_sum _ fun y _ => ((h x y).const_mul _).mul_const _
  have bb : ∀ (A : (G → Ω) → (G → Ω) → ℝ) c c', bf (fun k l => bf A (u k) (u l)) c c' = bf A (fun x => ∑ k, c k * u k x) (fun x => ∑ k, c' k * u k x) := fun A c c' => by
    --> A : (G → Ω) → (G → Ω) → ℝ;  c c' : (G → Ω) → ℝ
    --> ⊢ bf (fun k l => bf A (u k) (u l)) c c' = bf A (fun x => ∑ k, c k * u k x) fun x => ∑ k, c' k * u k x
    conv_lhs => arg 1; unfold bf
    --> ⊢ bf (fun k l => ∑ x, ∑ y, u k x * A x y * u l y) c c' = …
    simp only [bf_sum]; refine sum_congr rfl fun x _ => sum_congr rfl fun y _ => ?_
    --> x : G → Ω;  x✝¹ : x ∈ univ;  y : G → Ω;  x✝ : y ∈ univ
    --> ⊢ bf (fun x_1 y_1 => u x_1 x * A x y * u y_1 y) c c' = (fun x => ∑ k, c k * u k x) x * A x y * (fun x => ∑ k, c' k * u k x) y
    rw [sum_mul, sum_mul_sum]; /-> ⊢ bf (fun x_1 y_1 => u x_1 x * A x y * u y_1 y) c c' = ∑ i, ∑ j, c i * u i x * A x y * (c' j * u j y) -/ exact sum_congr rfl fun _ _ => sum_congr rfl fun _ _ => by ring
  refine peierls_lim (fun n k l => bf (fun x y => ∏ j, ∫ t, dens 0 (fun _ => 1) (g n (x j)) (g n (y j)) t) (u k) (u l)) _ (fun k l => bf _ (u k) (u l)) (fun n k l => ?_) (fun k l => ?_)
    (tb (A := fun n => hmat e J (fun a b => ∫ t, dens 0 (fun _ => 1) (g n a) (g n b) t) (fun a b => ∫ t, dens (1 / 2) (fun t => t ^ 4 + (d * J - w) * t ^ 2) (g n a) (g n b) t)
      fun a b => ∫ t, dens 0 (fun t => t) (g n a) (g n b) t) fun x y => ?_) β Z (.of_forall fun n C hC => ?_)
  --> n : ℕ;  k l : G → Ω
  --> ⊢ bf (fun x y => ∏ j, ∫ (t : ℝ), dens 0 (fun x => 1) (g n (x j)) (g n (y j)) t) (u k) (u l) = bf (fun x y => ∏ j, ∫ (t : ℝ), dens 0 (fun x => 1) (g n (x j)) (g n (y j)) t) (u l) (u k)
  · rw [bf, sum_comm]; refine sum_congr rfl fun x _ => sum_congr rfl fun y _ => ?_
    --> x : G → Ω;  x✝¹ : x ∈ univ;  y : G → Ω;  x✝ : y ∈ univ
    --> ⊢ (u k y * ∏ j, ∫ (t : ℝ), dens 0 (fun x => 1) (g n (y j)) (g n (x j)) t) * u l x = u l x * … x y * u k y
    simp only [dens, zero_mul, mul_comm (g n (x _) _)]; /-> ⊢ (u k y * ∏ x_1, ∫ (t : ℝ), 0 + 1 * (g n (y x_1) t * g n (x x_1) t)) * u l x = (u l x * ∏ x_1, ∫ (t : ℝ), 0 + 1 * (g n (y x_1) t * g n (x x_1) t)) * u k y -/ ring
  --> k l : G → Ω
  --> ⊢ Tendsto (fun n => bf (fun x y => ∏ j, ∫ (t : ℝ), dens 0 (fun x => 1) (g n (x j)) (g n (y j)) t) (u k) (u l)) atTop (𝓝 (if k = l then 1 else 0))
  · convert tb (fun x y => tendsto_finset_prod univ fun j _ => g3 (x j) (y j)) k l
    --> ⊢ (if k = l then 1 else 0) = bf (fun x y => ∏ c, if x c = y c then 1 else 0) (u k) (u l)
    simp [prod_delta, bf, hu k l]
  --> x y : G → Ω
  --> ⊢ Tendsto (fun n => hmat e J (fun a b => ∫ (t : ℝ), dens 0 (fun x => 1) (g n a) (g n b) t) (fun a b => ∫ (t : ℝ), dens (1 / 2) … (g n a) (g n b) t) (fun a b => ∫ (t : ℝ), dens 0 (fun t => t) (g n a) (g n b) t) x y) atTop (𝓝 (hmat e J (fun a b => if a = b then 1 else 0) (fun a b => ∫ (t : ℝ) in -L..L, dens (1 / 2) (fun t => t ^ 4 + (↑d * J - w) * t ^ 2) (f a) (f b) t) (fun a b => …) x y))
  · refine tendsto_finset_sum _ fun i _ => .sub (tendsto_finset_prod _ fun j _ => ?_) (.const_mul _ (tendsto_finset_sum _ fun k _ => tendsto_finset_prod _ fun j _ => ?_))
    --> i : G;  x✝¹ : i ∈ univ;  j : G;  x✝ : j ∈ univ
    --> ⊢ Tendsto (fun n => (if j = i then fun a b => … else fun a b => ∫ (t : ℝ), dens 0 (fun x => 1) (g n a) (g n b) t) (x j) (y j)) atTop (𝓝 ((if j = i then fun a b => … else fun a b => if a = b then 1 else 0) (x j) (y j)))
    all_goals split_ifs; exacts [g2 _ _ (by fun_prop) _ _, g3 _ _]
  --> n : ℕ;  C : (G → Ω) → (G → Ω) → ℝ
  --> hC : ∀ (k l : G → Ω), bf (fun k l => bf (fun x y => ∏ j, ∫ (t : ℝ), dens 0 (fun x => 1) (g n (x j)) (g n (y j)) t) (u k) (u l)) (C k) (C l) = if k = l then 1 else 0
  --> ⊢ ∑ k, rexp (-β * bf (fun x y => bf (hmat e J (fun a b => ∫ (t : ℝ), dens 0 (fun x => 1) (g n a) (g n b) t) (fun a b => ∫ (t : ℝ), dens (1 / 2) … (g n a) (g n b) t) fun a b => ∫ (t : ℝ), dens 0 (fun t => t) (g n a) (g n b) t) (u x) (u y)) (C k) (C k)) ≤ Z
  · simp only [bb] at hC ⊢; /-> hC : ∀ (k l : G → Ω), (bf … (fun x => ∑ k_1, C k k_1 * u k_1 x) fun x => ∑ k, C l k * u k x) = if k = l then 1 else 0  ⊢ ∑ x, rexp (-β * bf … (fun x_1 => ∑ k, C x k * u k x_1) fun x_1 => ∑ k, C x k * u k x_1) ≤ Z -/ exact trial_fixed e he β w J Z hQ (g n) (g1 n) _ hC
end

/-! ## Reflection positivity removes the non-static modes from below -/
section
variable {G Ω α : Type} [Fintype G] [DecidableEq G] [AddCommGroup G] [Fintype Ω] [DecidableEq Ω] [Fintype α] [DecidableEq α] {d : ℕ}

def PD (K : α → α → ℝ) : Prop := (∀ a b, K a b = K b a) ∧ ∀ v, 0 ≤ bf K v v
lemma PD.rank (f : α → ℝ) : PD fun a b => f a * f b := ⟨fun _ _ => mul_comm _ _, fun v => by rw [← bf_rank]; /-> ⊢ 0 ≤ (∑ x, v x * f x) * ∑ x, v x * f x -/ exact mul_self_nonneg _⟩
lemma PD.congr {A B : α → α → ℝ} (h : PD A) (e : ∀ a b, A a b = B a b) : PD B := by rwa [← funext₂ e]
lemma PD.const {c : ℝ} (h : 0 ≤ c) : PD fun _ _ : α => c := (PD.rank fun _ => √c).congr fun _ _ => mul_self_sqrt h
lemma PD.add {A B : α → α → ℝ} (h : PD A) (h' : PD B) : PD fun a b => A a b + B a b :=
  ⟨fun a b => by simp only [h.1 a, h'.1 a], fun v => by rw [bf_add]; /-> ⊢ 0 ≤ bf A v v + bf B v v -/ exact add_nonneg (h.2 v) (h'.2 v)⟩
lemma PD.sum {ι : Type} [Fintype ι] {A : ι → α → α → ℝ} (h : ∀ i, PD (A i)) : PD fun a b => ∑ i, A i a b :=
  ⟨fun a b => sum_congr rfl fun i _ => (h i).1 a b, fun v => by rw [bf_sum]; /-> ⊢ 0 ≤ ∑ i, bf (A i) v v -/ exact sum_nonneg fun i _ => (h i).2 v⟩
lemma PD.mul {A : α → α → ℝ} {K : Ω → Ω → ℝ} (h : PD A) (h' : PD K) (f : α → Ω) : PD fun a b => A a b * K (f a) (f b) := by
  obtain ⟨o, l, ho, hl⟩ := spectral K h'.1
  --> o : Ω → Ω → ℝ;  l : Ω → ℝ;  ho : ON o;  hl : ∀ (x y : Ω), K x y = ∑ k, l k * o k x * o k y
  refine ⟨fun a b => by simp only [h.1 a, h'.1 (f a)], fun v => ?_⟩
  --> v : α → ℝ  ⊢ 0 ≤ bf (fun a b => A a b * K (f a) (f b)) v v
  simp only [hl, mul_sum, bf_sum]; refine sum_nonneg fun k _ => (mul_nonneg (h'.2 (o k)) (h.2 fun a => v a * o k (f a))).trans (le_of_eq ?_)
  --> k : Ω;  x✝ : k ∈ univ
  --> ⊢ (bf K (o k) (o k) * bf A (fun a => v a * o k (f a)) fun a => v a * o k (f a)) = bf (fun x y => A x y * (l k * o k (f x) * o k (f y))) v v
  rw [bf_eig ho hl]; simp only [bf, mul_sum]; /-> ⊢ ∑ x, ∑ i, l k * (v x * o k (f x) * A x i * (v i * o k (f i))) = ∑ x, ∑ x_1, v x * (A x x_1 * (l k * o k (f x) * o k (f x_1))) * v x_1 -/ exact sum_congr rfl fun _ _ => sum_congr rfl fun _ _ => by ring

lemma PD.series {A B : α → α → ℝ} (h : PD A) (c : ℕ → ℝ) (hc : ∀ n, 0 ≤ c n) (hB : ∀ a b, HasSum (fun n => c n * A a b ^ n) (B a b)) : PD B := by
  have : ∀ n, PD fun a b => A a b ^ n := fun n => by
    --> n : ℕ  ⊢ PD fun a b => A a b ^ n
    induction n with
    --> ⊢ PD fun a b => A a b ^ 0
    | zero => simpa using PD.const zero_le_one
    --> ih : PD fun a b => A a b ^ n  ⊢ PD fun a b => A a b ^ (n + 1)
    | succ n ih => exact ih.mul h id
  exact ⟨fun a b => (hB a b).unique (h.1 a b ▸ hB b a), fun v =>
    (hasSum_sum fun a _ => hasSum_sum fun b _ => ((hB a b).mul_left (v a)).mul_right (v b)).nonneg fun n => ((PD.const (hc n)).mul (this n) id).2 v⟩

lemma exp_series (x : ℝ) : HasSum (fun n : ℕ => (n.factorial : ℝ)⁻¹ * x ^ n) (exp x) := by
  rw [exp_eq_exp_ℝ]; exact NormedSpace.exp_series_hasSum_exp' (𝕂 := ℝ) x

def Refl (e : Fin d → G) : Prop := ∀ i0 k0, ∃ (θ : G → G) (H : G → Prop), θ.Involutive ∧ (∀ i, H (θ i) ↔ ¬ H i) ∧ i0 + e k0 = θ i0 ∧
  (∀ i, ∀ k ≠ k0, θ (i + e k) = θ i + e k) ∧ (∀ i, θ (i + e k0) + e k0 = θ i) ∧ ∀ i k, (H (i + e k) ↔ H i) ∨ i + e k = θ i

lemma Refl.pos {e : Fin d → G} (he : Refl e) (w : Ω → ℝ) {K Δ : Ω → Ω → ℝ} (hK : PD K) (hΔ : PD Δ) (b0 : G × Fin d) :
    0 ≤ ∑ ω : G → Ω, (∏ i, w (ω i)) * ∏ b : G × Fin d, (if b = b0 then Δ else K) (ω b.1) (ω (b.1 + e b.2)) := by
  obtain ⟨θ, H, h1, h2, h3, h4, h5, h6⟩ := he b0.1 b0.2
  --> θ : G → G;  H : G → Prop;  h1 : Function.Involutive θ;  h2 : ∀ (i : G), H (θ i) ↔ ¬H i
  --> h3 : b0.1 + e b0.2 = θ b0.1;  h4 : ∀ (i : G) (k : Fin d), k ≠ b0.2 → θ (i + e k) = θ i + e k
  --> h5 : ∀ (i : G), θ (i + e b0.2) + e b0.2 = θ i
  --> h6 : ∀ (i : G) (k : Fin d), (H (i + e k) ↔ H i) ∨ i + e k = θ i
  have := Classical.decPred H
  --> this : DecidablePred H
  let Kb := fun b => if b = b0 then Δ else K
  have pK : ∀ b, PD (Kb b) := fun b => by simp only [Kb]; /-> b : G × Fin d  ⊢ PD (if b = b0 then Δ else K) -/ split_ifs <;> assumption
  let pr : G → {i // H i} := fun i => if h : H i then ⟨i, h⟩ else ⟨θ i, (h2 i).2 h⟩
  let F := fun u : {i // H i} → Ω => (∏ i, if H i then w (u (pr i)) else 1) * ∏ b : G × Fin d, if H b.1 ∧ H (b.1 + e b.2) then K (u (pr b.1)) (u (pr (b.1 + e b.2))) else 1
  have pd : ∀ S : Finset (G × Fin d), PD fun u v : {i // H i} → Ω => ∏ b ∈ S, Kb b (u (pr b.1)) (v (pr b.1)) := fun S => by
    --> S : Finset (G × Fin d)  ⊢ PD fun u v => ∏ b ∈ S, Kb b (u (pr b.1)) (v (pr b.1))
    induction S using Finset.induction_on with
    --> ⊢ PD fun u v => ∏ b ∈ ∅, Kb b (u (pr b.1)) (v (pr b.1))
    | empty => exact PD.const zero_le_one
    --> b : G × Fin d;  hb : b ∉ S;  ih : PD fun u v => ∏ b ∈ S, Kb b (u (pr b.1)) (v (pr b.1))
    --> ⊢ PD fun u v => ∏ b ∈ insert b S, Kb b (u (pr b.1)) (v (pr b.1))
    | insert b S hb ih => exact (ih.mul (pK b) fun u => u (pr b.1)).congr fun u v => by rw [prod_insert hb, mul_comm]
  refine ((pd {b | ¬ (H (b.1 + e b.2) ↔ H b.1)}).2 F).trans (le_of_eq ?_)
  --> ⊢ bf (fun u v => ∏ b with ¬(H (b.1 + e b.2) ↔ H b.1), Kb b (u (pr b.1)) (v (pr b.1))) F F = …
  rw [bf, ← Fintype.sum_prod_type']; symm
  --> ⊢ … = ∑ x, (F x.1 * ∏ b with ¬(H (b.1 + e b.2) ↔ H b.1), Kb b (x.1 (pr b.1)) (x.2 (pr b.1))) * F x.2
  refine Fintype.sum_bijective (fun ω => (fun i => ω i, fun i => ω (θ i))) (Function.bijective_iff_has_inverse.2
    ⟨fun u i => if H i then u.1 (pr i) else u.2 (pr i), fun ω => by ext i; by_cases h : H i <;> simp [pr, h, h1 i], fun u => by ext i <;> simp [pr, h2, i.2, h1 _]⟩) _ _ fun ω => ?_
  --> ω : G → Ω
  --> ⊢ … = (F (fun i => ω ↑i, fun i => ω (θ ↑i)).1 * ∏ b with ¬(H (b.1 + e b.2) ↔ H b.1), Kb b ((fun i => ω ↑i, fun i => ω (θ ↑i)).1 (pr b.1)) ((fun i => ω ↑i, fun i => ω (θ ↑i)).2 (pr b.1))) * F (fun i => ω ↑i, fun i => ω (θ ↑i)).2
  have a : F (fun i => ω i) = (∏ i, if H i then w (ω i) else 1) * ∏ b : G × Fin d, if H b.1 ∧ H (b.1 + e b.2) then K (ω b.1) (ω (b.1 + e b.2)) else 1 := by
    simp +contextual [F, pr]
  have b : F (fun i => ω (θ i)) = (∏ i, if ¬ H i then w (ω i) else 1) * ∏ b : G × Fin d, if ¬ H b.1 ∧ ¬ H (b.1 + e b.2) then K (ω b.1) (ω (b.1 + e b.2)) else 1 := by
    have : Function.Involutive fun b : G × Fin d => (if b.2 = b0.2 then θ (b.1 + e b.2) else θ b.1, b.2) := by
      rintro ⟨i, k⟩; /-> i : G;  k : Fin d  ⊢ (fun b => …) ((fun b => (if b.2 = b0.2 then θ (b.1 + e b.2) else θ b.1, b.2)) (i, k)) = (i, k) -/ by_cases h : k = b0.2 <;> simp [h, h5, h1 _]
    refine congrArg₂ _ (Fintype.prod_bijective θ h1.bijective _ _ fun i => ?_) (Fintype.prod_bijective _ this.bijective _ _ fun ⟨i, k⟩ => ?_)
    --> i : G  ⊢ (if H i then w ((fun i => ω (θ ↑i)) (pr i)) else 1) = if ¬H (θ i) then w (ω (θ i)) else 1
    · by_cases h : H i <;> simp [h2, h, pr]
    --> i : G;  k : Fin d  ⊢ (long)
    by_cases h : k = b0.2
    --> h : k = b0.2  ⊢ (long)
    · by_cases a : H i <;> by_cases b : H (i + e b0.2) <;> simp [h, h5, h2, a, b, pr, hK.1 (ω (θ i))]
    --> h : ¬k = b0.2  ⊢ (long)
    · by_cases a : H i <;> by_cases b : H (i + e k) <;> simp [h, ← h4 i k h, h2, a, b, pr]
  dsimp only; rw [a, b, prod_filter, show ∀ a b c d e : ℝ, a * b * c * (d * e) = a * d * (b * c * e) by intros; /-> a✝ b✝ c✝ d✝ e✝ : ℝ  ⊢ a✝ * b✝ * c✝ * (d✝ * e✝) = a✝ * d✝ * (b✝ * c✝ * e✝) -/ ring]
  --> ⊢ … = ((∏ i, if H i then w (ω i) else 1) * ∏ i, if ¬H i then w (ω i) else 1) * (((∏ b, if H b.1 ∧ H (b.1 + e b.2) then K (ω b.1) (ω (b.1 + e b.2)) else 1) * ∏ a, if ¬(H (a.1 + e a.2) ↔ H a.1) then Kb a (ω ↑(pr a.1)) (ω (θ ↑(pr a.1))) else 1) * ∏ b, if ¬H b.1 ∧ ¬H (b.1 + e b.2) then K (ω b.1) (ω (b.1 + e b.2)) else 1)
  congr 1 <;> simp only [← prod_mul_distrib] <;> refine prod_congr rfl fun b _ => ?_
  --> b : G;  x✝ : b ∈ univ  ⊢ w (ω b) = (if H b then w (ω b) else 1) * if ¬H b then w (ω b) else 1
  · by_cases h : H b <;> simp [h]
  --> b : G × Fin d;  x✝ : b ∈ univ
  --> ⊢ … = ((if H b.1 ∧ H (b.1 + e b.2) then K (ω b.1) (ω (b.1 + e b.2)) else 1) * if ¬(H (b.1 + e b.2) ↔ H b.1) then Kb b (ω ↑(pr b.1)) (ω (θ ↑(pr b.1))) else 1) * …
  by_cases h : H (b.1 + e b.2) ↔ H b.1
  --> h : H (b.1 + e b.2) ↔ H b.1
  · have : b ≠ b0 := by rintro rfl; /-> h3 : b.1 + e b.2 = θ b.1;  h4 : ∀ (i : G) (k : Fin d), k ≠ b.2 → θ (i + e k) = θ i + e k;  h5 : ∀ (i : G), θ (i + e b.2) + e b.2 = θ i  ⊢ False -/ simp [h3, h2] at h
    by_cases a : H b.1 <;> simp [h, a, this]
  --> h : ¬(H (b.1 + e b.2) ↔ H b.1)
  · change Kb b _ _ = _
    --> ⊢ Kb b (ω b.1) (ω (b.1 + e b.2)) = …
    rw [(h6 _ _).resolve_left h]; by_cases a : H b.1 <;> simp [h2, a, pr, h1 _]; /-> a : ¬H b.1  ⊢ Kb b (ω b.1) (ω (θ b.1)) = Kb b (ω (θ b.1)) (ω b.1) -/ exact (pK b).1 _ _

lemma Refl.mono {e : Fin d → G} (he : Refl e) (w : Ω → ℝ) {K K' : Ω → Ω → ℝ} (hK : PD K) (hΔ : PD fun a b => K' a b - K a b) : Zc e w K ≤ Zc e w K' := by
  have := monotoneOn_of_hasDerivWithinAt_nonneg (convex_Ici (0 : ℝ))
    (f := fun s => ∑ ω : G → Ω, (∏ i, w (ω i)) * ∏ b : G × Fin d, (K (ω b.1) (ω (b.1 + e b.2)) + s * (K' (ω b.1) (ω (b.1 + e b.2)) - K (ω b.1) (ω (b.1 + e b.2))))) (by fun_prop)
    (fun s _ => (HasDerivAt.fun_sum fun ω _ => (HasDerivAt.fun_finset_prod fun b _ => (hasDerivAt_mul_const _).const_add _).const_mul _).hasDerivWithinAt) fun s hs => by
      --> s : ℝ;  hs : s ∈ interior (Set.Ici 0)
      --> ⊢ 0 ≤ ∑ i, (∏ i_1, w (i i_1)) * ∑ i_1, (∏ j ∈ univ.erase i_1, (K (i j.1) (i (j.1 + e j.2)) + s * (K' (i j.1) (i (j.1 + e j.2)) - K (i j.1) (i (j.1 + e j.2))))) • (K' (i i_1.1) (i (i_1.1 + e i_1.2)) - K (i i_1.1) (i (i_1.1 + e i_1.2)))
      simp only [mul_sum]; rw [sum_comm]
      --> ⊢ 0 ≤ ∑ y, ∑ x, (∏ i, w (x i)) * (∏ j ∈ univ.erase y, (K (x j.1) (x (j.1 + e j.2)) + s * (K' (x j.1) (x (j.1 + e j.2)) - K (x j.1) (x (j.1 + e j.2))))) • (K' (x y.1) (x (y.1 + e y.2)) - K (x y.1) (x (y.1 + e y.2)))
      refine sum_nonneg fun b _ => (he.pos w (hK.add ((PD.const (interior_subset hs)).mul hΔ id)) hΔ b).trans (le_of_eq (sum_congr rfl fun ω _ => ?_))
      --> b : G × Fin d;  x✝¹ : b ∈ univ;  ω : G → Ω;  x✝ : ω ∈ univ
      --> ⊢ (∏ i, w (ω i)) * ∏ b_1, (if b_1 = b then fun a b => K' a b - K a b else fun a b => K a b + s * (K' (id a) (id b) - K (id a) (id b))) (ω b_1.1) (ω (b_1.1 + e b_1.2)) = (∏ i, w (ω i)) * (∏ j ∈ univ.erase b, (K (ω j.1) (ω (j.1 + e j.2)) + s * (K' (ω j.1) (ω (j.1 + e j.2)) - K (ω j.1) (ω (j.1 + e j.2))))) • (K' (ω b.1) (ω (b.1 + e b.2)) - K (ω b.1) (ω (b.1 + e b.2)))
      rw [← prod_erase_mul _ _ (mem_univ b), if_pos rfl, smul_eq_mul]; congr 2; /-> ⊢ ∏ x ∈ univ.erase b, (if x = b then fun a b => K' a b - K a b else …) (ω x.1) (ω (x.1 + e x.2)) = ∏ j ∈ univ.erase b, … -/ exact prod_congr rfl fun c hc => by simp [ne_of_mem_erase hc]
  --> this : MonotoneOn (fun s => ∑ ω, (∏ i, w (ω i)) * ∏ b, (K (ω b.1) (ω (b.1 + e b.2)) + s * (K' (ω b.1) (ω (b.1 + e b.2)) - K (ω b.1) (ω (b.1 + e b.2))))) (Set.Ici 0)
  simpa [Zc, Fintype.prod_prod_type] using this (le_refl (0 : ℝ)) (zero_le_one' ℝ) zero_le_one

lemma Refl.down {e : Fin d → G} (he : Refl e) {κ : Type} [Fintype κ] (w σ u : Ω → ℝ) (y : Ω → κ → ℝ) (Γ : κ → κ → ℝ) (t c a2 : ℝ) (ht : 0 ≤ t) (hc : 0 ≤ c) (ha : 0 < a2)
    (hu : ∀ a, u a = ∑ s, ∑ r, Γ s r * (y a s * y a r)) (hΓ : 2 * ∑ s, ∑ r, Γ s r ^ 2 ≤ a2 * c ^ 2) :
    Zs e t (fun a => w a * ((1 + u a) ^ 2 / (1 + a2)) ^ d) σ ≤ Zc e w fun a b => exp (t * (σ a * σ b) + c * ∑ s, y a s * y b s) := by
  have p0 : PD fun a b => exp (t * (σ a * σ b)) := ((PD.const ht).mul (.rank σ) id).series _ (fun _ => by positivity) fun _ _ => exp_series _
  let z := fun a b => c * ∑ s, y a s * y b s
  have pz : PD z := (PD.const hc).mul (.sum fun s => .rank fun a => y a s) id
  have p1 : PD fun a b => exp (z a b) - 1 - z a b ^ 2 / 2 := pz.series (fun n => if n = 0 ∨ n = 2 then 0 else (n.factorial : ℝ)⁻¹) (fun _ => by positivity) fun a b =>
    (((exp_series (z a b)).sub (hasSum_ite_eq 0 1)).sub (hasSum_ite_eq 2 _)).congr_fun fun n => by
      --> a b : Ω;  n : ℕ
      --> ⊢ (if n = 0 ∨ n = 2 then 0 else (↑n.factorial)⁻¹) * z a b ^ n = ((↑n.factorial)⁻¹ * z a b ^ n - if n = 0 then 1 else 0) - if n = 2 then z a b ^ 2 / 2 else 0
      by_cases h : n = 0 <;> by_cases h' : n = 2 <;> simp [h, h']; /-> h : ¬n = 0;  h' : n = 2  ⊢ 0 = 2⁻¹ * z a b ^ 2 - z a b ^ 2 / 2 -/ ring
  have p2 : PD fun a b => 1 * 1 + z a b ^ 2 / 2 - (1 + a2)⁻¹ * ((1 + u a) * (1 + u b)) := ⟨fun a b => by simp only [pz.1 a]; ring, fun v => by
    --> v : Ω → ℝ  ⊢ 0 ≤ bf (fun a b => 1 * 1 + z a b ^ 2 / 2 - (1 + a2)⁻¹ * ((1 + u a) * (1 + u b))) v v
    let B := fun p : κ × κ => ∑ a, v a * (y a p.1 * y a p.2)
    have e1 : bf (fun a b => z a b ^ 2 / 2) v v = c ^ 2 / 2 * ∑ p, B p ^ 2 := by
      classical
      rw [bf_spec (l := fun _ => c ^ 2 / 2) (v := fun (p : κ × κ) a => y a p.1 * y a p.2) fun a b => ?_, ← mul_sum]; /-> ⊢ c ^ 2 / 2 * ∑ i, (∑ x, v x * (y x i.1 * y x i.2)) * ∑ x, v x * (y x i.1 * y x i.2) = c ^ 2 / 2 * ∑ p, B p ^ 2 -/ simp only [B, pow_two]
      --> a b : Ω  ⊢ z a b ^ 2 / 2 = ∑ k, c ^ 2 / 2 * (y a k.1 * y a k.2) * (y b k.1 * y b k.2)
      simp only [z]; rw [mul_pow, pow_two (∑ _, _), sum_mul_sum, ← Fintype.sum_prod_type', mul_sum, sum_div]; /-> ⊢ ∑ i, c ^ 2 * (y a i.1 * y b i.1 * (y a i.2 * y b i.2)) / 2 = … -/ exact sum_congr rfl fun _ _ => by ring
    have e2 : ∑ a, v a * u a = ∑ p : κ × κ, Γ p.1 p.2 * B p := by
      simp only [hu, ← Fintype.sum_prod_type' fun s r => Γ s r * _, B]; simp only [mul_sum]; rw [sum_comm]; /-> ⊢ ∑ y_1, ∑ x, v x * (Γ y_1.1 y_1.2 * (y x y_1.1 * y x y_1.2)) = ∑ x, ∑ i, Γ x.1 x.2 * (v i * (y i x.1 * y i x.2)) -/ simp only [mul_left_comm (v _) (Γ _ _)]
    have e3 := sum_mul_sq_le_sq_mul_sq univ (fun p : κ × κ => Γ p.1 p.2) B
    --> e3 : (∑ i, Γ i.1 i.2 * B i) ^ 2 ≤ (∑ i, Γ i.1 i.2 ^ 2) * ∑ i, B i ^ 2
    rw [← e2, Fintype.sum_prod_type] at e3
    --> e3 : (∑ a, v a * u a) ^ 2 ≤ (∑ x, ∑ y, Γ (x, y).1 (x, y).2 ^ 2) * ∑ i, B i ^ 2
    have e4 := mul_le_mul_of_nonneg_right hΓ (show 0 ≤ ∑ p, B p ^ 2 by positivity)
    --> e4 : (2 * ∑ s, ∑ r, Γ s r ^ 2) * ∑ p, B p ^ 2 ≤ a2 * c ^ 2 * ∑ p, B p ^ 2
    rw [bf_sub, bf_add, e1, ← bf_rank, ← bf_rank, sub_nonneg, inv_mul_le_iff₀ (by positivity)]; simp only [mul_add (v _), mul_one, sum_add_distrib] at e3 ⊢
    --> e3 : (∑ a, v a * u a) ^ 2 ≤ (∑ x, ∑ x_1, Γ x x_1 ^ 2) * ∑ i, B i ^ 2
    --> ⊢ (∑ x, v x + ∑ x, v x * u x) * (∑ x, v x + ∑ x, v x * u x) ≤ (1 + a2) * ((∑ x, v x) * ∑ x, v x + c ^ 2 / 2 * ∑ p, B p ^ 2)
    have e5 : (∑ a, v a * u a) ^ 2 ≤ a2 * (c ^ 2 / 2 * ∑ p, B p ^ 2) := by linarith
    refine le_of_mul_le_mul_left ?_ ha
    --> ⊢ a2 * ((∑ x, v x + ∑ x, v x * u x) * (∑ x, v x + ∑ x, v x * u x)) ≤ a2 * ((1 + a2) * …)
    linarith [sq_nonneg (a2 * ∑ a, v a - ∑ a, v a * u a), mul_le_mul_of_nonneg_left e5 ha.le]⟩
  refine le_trans (le_of_eq (sum_congr rfl fun ω _ => ?_)) (he.mono w (p0.mul ((PD.const (c := (1 + a2)⁻¹) (by positivity)).mul (.rank fun a => 1 + u a) id) id)
    ((p0.mul (p1.add p2) id).congr fun a b => by simp only [id, exp_add, z]; /-> a b : Ω  ⊢ rexp (t * (σ a * σ b)) * (rexp (c * ∑ s, y a s * y b s) - 1 - (c * ∑ s, y a s * y b s) ^ 2 / 2 + (1 * 1 + (c * ∑ s, y a s * y b s) ^ 2 / 2 - (1 + a2)⁻¹ * ((1 + u a) * (1 + u b)))) = rexp (t * (σ a * σ b)) * rexp (c * ∑ s, y a s * y b s) - rexp (t * (σ a * σ b)) * ((1 + a2)⁻¹ * ((1 + u a) * (1 + u b))) -/ ring))
  --> ω : G → Ω;  x✝ : ω ∈ univ
  --> ⊢ (∏ i, … (ω i)) * ∏ i, ∏ k, (fun a b => rexp (t * (σ a * σ b))) (ω i) (ω (i + e k)) = (∏ i, w (ω i)) * ∏ i, ∏ k, rexp (t * (σ (ω i) * σ (ω (i + e k)))) * ((1 + a2)⁻¹ * ((1 + u (id (id (ω i)))) * (1 + u (id (id (ω (i + e k)))))))
  have : ∏ i, ∏ k, (1 + u (ω (i + e k))) = ∏ i, ∏ _k : Fin d, (1 + u (ω i)) := by
    rw [Finset.prod_comm, Finset.prod_comm (s := (univ : Finset G))]; /-> ⊢ ∏ y, ∏ x, (1 + u (ω (x + e y))) = ∏ y, ∏ x, (1 + u (ω x)) -/ exact prod_congr rfl fun k _ => Equiv.prod_comp (Equiv.addRight (e k)) fun i => 1 + u (ω i)
  simp only [id, prod_mul_distrib, this, div_eq_mul_inv, pow_two, mul_pow]; simp only [prod_const, card_univ, Fintype.card_fin]; /-> ⊢ (∏ x, w (ω x)) * (((∏ x, (1 + u (ω x)) ^ d) * ∏ x, (1 + u (ω x)) ^ d) * ((1 + a2)⁻¹ ^ d) ^ Fintype.card G) * ∏ x, ∏ x_1, rexp (t * (σ (ω x) * σ (ω (x + e x_1)))) = (∏ x, w (ω x)) * ((∏ x, ∏ x_1, rexp (t * (σ (ω x) * σ (ω (x + e x_1))))) * (((1 + a2)⁻¹ ^ d) ^ Fintype.card G * ((∏ x, (1 + u (ω x)) ^ d) * ∏ x, (1 + u (ω x)) ^ d))) -/ ring

lemma moment_dom (w σ : Ω → ℝ) (p s : α → ℝ) (f : Ω → Ω) (g : α → α) (hf : f.Bijective) (hg : g.Bijective) (S : ℝ) (k0 : ℕ)
    (hw : ∀ a, 0 ≤ w a ∧ w (f a) = w a ∧ σ (f a) = -σ a) (hp : ∀ a, (0 ≤ p a ∧ |s a| ≤ S) ∧ p (g a) = p a ∧ s (g a) = -s a)
    (h1 : ∀ k < k0 + 1, ∑ a, p a * s a ^ (2 * k) ≤ ∑ a, w a * σ a ^ (2 * k)) (h2 : S ^ 2 * ∑ a, w a * σ a ^ (2 * k0) ≤ ∑ a, w a * σ a ^ (2 * (k0 + 1))) (H : ℝ) :
    ∑ a, p a * exp (H * s a) ≤ ∑ a, w a * exp (H * σ a) := by
  have a1 : ∀ k ≥ k0, ∑ a, p a * s a ^ (2 * k) ≤ ∑ a, w a * σ a ^ (2 * k) ∧ S ^ 2 * ∑ a, w a * σ a ^ (2 * k) ≤ ∑ a, w a * σ a ^ (2 * (k + 1)) := fun k hk => by
    --> k : ℕ;  hk : k ≥ k0
    --> ⊢ ∑ a, p a * s a ^ (2 * k) ≤ ∑ a, w a * σ a ^ (2 * k) ∧ S ^ 2 * ∑ a, w a * σ a ^ (2 * k) ≤ ∑ a, w a * σ a ^ (2 * (k + 1))
    induction k, hk using Nat.le_induction with
    --> ⊢ ∑ a, p a * s a ^ (2 * k0) ≤ ∑ a, w a * σ a ^ (2 * k0) ∧ S ^ 2 * ∑ a, w a * σ a ^ (2 * k0) ≤ ∑ a, w a * σ a ^ (2 * (k0 + 1))
    | base => exact ⟨h1 _ (by simp), h2⟩
    | succ k _ ih =>
      --> hmn✝ : k0 ≤ k
      --> ih : ∑ a, p a * s a ^ (2 * k) ≤ ∑ a, w a * σ a ^ (2 * k) ∧ S ^ 2 * ∑ a, w a * σ a ^ (2 * k) ≤ ∑ a, w a * σ a ^ (2 * (k + 1))
      --> ⊢ ∑ a, p a * s a ^ (2 * (k + 1)) ≤ ∑ a, w a * σ a ^ (2 * (k + 1)) ∧ S ^ 2 * ∑ a, w a * σ a ^ (2 * (k + 1)) ≤ ∑ a, w a * σ a ^ (2 * (k + 1 + 1))
      have a : ∑ a, p a * s a ^ (2 * (k + 1)) ≤ ∑ a, S ^ 2 * (p a * s a ^ (2 * k)) := sum_le_sum fun a _ => by
        --> a : α;  x✝ : a ∈ univ  ⊢ p a * s a ^ (2 * (k + 1)) ≤ S ^ 2 * (p a * s a ^ (2 * k))
        have := pow_le_pow_left₀ (abs_nonneg _) (hp a).1.2 2; rw [sq_abs] at this
        --> this : s a ^ 2 ≤ S ^ 2
        linear_combination mul_le_mul_of_nonneg_right this (mul_nonneg (hp a).1.1 ((even_two_mul k).pow_nonneg (s a)))
      have b : ∑ a, 2 * S ^ 2 * (w a * σ a ^ (2 * (k + 1))) ≤ ∑ a, (w a * σ a ^ (2 * (k + 1 + 1)) + S ^ 4 * (w a * σ a ^ (2 * k))) := sum_le_sum fun a _ => by
        --> a : Ω;  x✝ : a ∈ univ
        --> ⊢ 2 * S ^ 2 * (w a * σ a ^ (2 * (k + 1))) ≤ w a * σ a ^ (2 * (k + 1 + 1)) + S ^ 4 * (w a * σ a ^ (2 * k))
        linear_combination mul_nonneg (hw a).1 (sq_nonneg (σ a ^ k * (σ a ^ 2 - S ^ 2)))
      simp only [sum_add_distrib, ← mul_sum] at a b
      --> a : ∑ a, p a * s a ^ (2 * (k + 1)) ≤ S ^ 2 * ∑ i, p i * s i ^ (2 * k)
      --> b : 2 * S ^ 2 * ∑ i, w i * σ i ^ (2 * (k + 1)) ≤ ∑ x, w x * σ x ^ (2 * (k + 1 + 1)) + S ^ 4 * ∑ i, w i * σ i ^ (2 * k)
      have := mul_le_mul_of_nonneg_left ih.1 (sq_nonneg S); have := mul_le_mul_of_nonneg_left ih.2 (sq_nonneg S)
      --> this✝ : S ^ 2 * ∑ a, p a * s a ^ (2 * k) ≤ S ^ 2 * ∑ a, w a * σ a ^ (2 * k)
      --> this : S ^ 2 * (S ^ 2 * ∑ a, w a * σ a ^ (2 * k)) ≤ S ^ 2 * ∑ a, w a * σ a ^ (2 * (k + 1))
      constructor <;> linarith [ih.2]
  have a2 : ∀ (β : Type) [Fintype β] (p s : β → ℝ) (g : β → β), g.Bijective → (∀ a, p (g a) = p a ∧ s (g a) = -s a) →
      HasSum (fun k => (H ^ 2) ^ k / (2 * k).factorial * ∑ a, p a * s a ^ (2 * k)) (∑ a, p a * exp (H * s a)) := fun β _ p s g hg h => by
    --> hg✝ : Function.Bijective g✝
    --> hp : ∀ (a : α), (0 ≤ p✝ a ∧ |s✝ a| ≤ S) ∧ p✝ (g✝ a) = p✝ a ∧ s✝ (g✝ a) = -s✝ a
    --> h1 : ∀ k < k0 + 1, ∑ a, p✝ a * s✝ a ^ (2 * k) ≤ ∑ a, w a * σ a ^ (2 * k)
    --> a1 : ∀ k ≥ k0, ∑ a, p✝ a * s✝ a ^ (2 * k) ≤ ∑ a, w a * σ a ^ (2 * k) ∧ …;  β : Type;  x✝ : Fintype β
    --> p s : β → ℝ;  g : β → β;  h : ∀ (a : β), p (g a) = p a ∧ s (g a) = -s a
    --> ⊢ HasSum (fun k => (H ^ 2) ^ k / ↑(2 * k).factorial * ∑ a, p a * s a ^ (2 * k)) (∑ a, p a * rexp (H * s a))
    have := hg.sum_comp fun a => p a * exp (H * s a); simp only [h, mul_neg] at this
    --> this : ∑ x, p x * rexp (-(H * s x)) = ∑ i, p i * rexp (H * s i)
    rw [show ∑ a, p a * exp (H * s a) = ∑ a, p a * cosh (H * s a) by simp [cosh_eq, ← mul_div_assoc, ← sum_div, mul_add, sum_add_distrib, this]]
    --> ⊢ HasSum (fun k => (H ^ 2) ^ k / ↑(2 * k).factorial * ∑ a, p a * s a ^ (2 * k)) (∑ a, p a * cosh (H * s a))
    exact (hasSum_sum fun a _ => (hasSum_cosh (H * s a)).mul_left (p a)).congr_fun fun k => by rw [mul_sum]; /-> k : ℕ  ⊢ ∑ i, (H ^ 2) ^ k / ↑(2 * k).factorial * (p i * s i ^ (2 * k)) = ∑ i, p i * ((H * s i) ^ (2 * k) / ↑(2 * k).factorial) -/ exact sum_congr rfl fun _ _ => by ring
  exact hasSum_le (fun k => mul_le_mul_of_nonneg_left ((le_total k k0).elim (fun h => h1 k (by omega)) fun h => (a1 k h).1) (by positivity))
    (a2 _ p s g hg fun a => (hp a).2) (a2 _ w σ f hf fun a => (hw a).2)

variable {M : ℕ} [NeZero M]
def symz (γ : Fin M → ℝ) (r : Fin M) : ℝ := (γ r + γ (-r)) / 2 - (∑ s, γ s) / M
def uq (γ : Fin M → ℝ) (X : Ω → ℝ) (x : Fin M → Ω) : ℝ := ∑ s, ∑ r, symz γ (r - s) / M * (X (x s) * X (x r))

lemma uq_center (γ : Fin M → ℝ) (X : Ω → ℝ) (x : Fin M → Ω) (m : ℝ) : uq γ X x = ∑ s, ∑ r, symz γ (r - s) / M * ((X (x s) - m) * (X (x r) - m)) := by
  have h : ∑ r, symz γ r / M = 0 := by
    have := Equiv.sum_comp (Equiv.neg _) γ; simp only [Equiv.neg_apply] at this
    --> this : ∑ x, γ (-x) = ∑ i, γ i
    simp [symz, ← sum_div, sum_add_distrib, this, NeZero.ne M, mul_div_cancel₀]
  have h1 : ∀ s, ∑ r, symz γ (r - s) / M = 0 := fun s => (Equiv.sum_comp (Equiv.subRight s) fun r => symz γ r / M).trans h
  have h2 : ∀ r, ∑ s, symz γ (r - s) / M = 0 := fun s => (Equiv.sum_comp (Equiv.subLeft s) fun r => symz γ r / M).trans h
  simp only [mul_sub, sub_mul, sum_sub_distrib, ← sum_mul, h1]; nth_rw 2 [sum_comm]; simp only [← sum_mul, h2]; /-> ⊢ uq γ X x = ∑ x_1, ∑ x_2, symz γ (x_2 - x_1) / ↑M * (X (x x_1) * X (x x_2)) - ∑ x_1, 0 * (m * X (x x_1)) - (∑ x_1, 0 * (X (x x_1) * m) - (∑ i, 0) * (m * m)) -/ simp [uq]

lemma uq_moment (γ : Fin M → ℝ) (X : Ω → ℝ) (T : Ω → Ω → ℝ) (k : ℕ) : ∑ x : Fin M → Ω, pw T x * mean X x ^ k * uq γ X x =
    ∑ x : Fin M → Ω, pw T x * mean X x ^ k * (X (x 0) * ∑ r, γ r * X (x r)) - (∑ s, γ s) * ∑ x : Fin M → Ω, pw T x * mean X x ^ (k + 2) := by
  let C := fun s r => ∑ x : Fin M → Ω, pw T x * mean X x ^ k * (X (x s) * X (x r))
  have M0 : (M : ℝ) ≠ 0 := by simp [NeZero.ne M]
  have h1 : ∀ s r, C s r = C 0 (r - s) := fun s r => Fintype.sum_bijective (fun x i => x (i + s)) (Equiv.addRight s).bijective.comp_right _ _ fun x => by
    --> s r : Fin M;  x : Fin M → Ω
    --> ⊢ pw T x * mean X x ^ k * (X (x s) * X (x r)) = (pw T fun i => x (i + s)) * (mean X fun i => x (i + s)) ^ k * (X ((fun i => x (i + s)) 0) * X ((fun i => x (i + s)) (r - s)))
    simp only [zero_add, sub_add_cancel, mean, sum_shift s fun i => X (x i), pw, add_right_comm _ 1 s]; congr 2
    --> ⊢ ∏ s, T (x s) (x (s + 1)) = ∏ x_1, T (x (x_1 + s)) (x (x_1 + s + 1))
    exact (Equiv.prod_comp (Equiv.addRight s) fun i => T (x i) (x (i + 1))).symm
  have h2 : ∀ g : Fin M → ℝ, ∑ x : Fin M → Ω, pw T x * mean X x ^ k * ∑ s, ∑ r, g (r - s) / M * (X (x s) * X (x r)) = ∑ r, g r * C 0 r := fun g => by
    --> g : Fin M → ℝ
    --> ⊢ ∑ x, pw T x * mean X x ^ k * ∑ s, ∑ r, g (r - s) / ↑M * (X (x s) * X (x r)) = ∑ r, g r * C 0 r
    trans ∑ s, ∑ r, g (r - s) / M * C 0 (r - s)
    --> ⊢ … = ∑ s, ∑ r, g (r - s) / ↑M * C 0 (r - s)
    · simp only [← h1]; simp only [C, mul_sum]; rw [sum_comm]; refine sum_congr rfl fun _ _ => ?_
      --> x✝¹ : Fin M;  x✝ : x✝¹ ∈ univ
      --> ⊢ ∑ x, ∑ i, pw T x * mean X x ^ k * (g (i - x✝¹) / ↑M * (X (x x✝¹) * X (x i))) = ∑ x, ∑ i, g (x - x✝¹) / ↑M * (pw T i * mean X i ^ k * (X (i x✝¹) * X (i x)))
      rw [sum_comm]; /-> ⊢ ∑ y, ∑ x, pw T x * mean X x ^ k * (g (y - x✝¹) / ↑M * (X (x x✝¹) * X (x y))) = … -/ exact sum_congr rfl fun _ _ => sum_congr rfl fun _ _ => by ring
    --> ⊢ ∑ s, ∑ r, g (r - s) / ↑M * C 0 (r - s) = ∑ r, g r * C 0 r
    simp only [sub_eq_add_neg, sum_shift _ fun r => g r / M * C 0 r]; rw [sum_comm]; /-> ⊢ ∑ y, ∑ x, g y / ↑M * C 0 y = ∑ r, g r * C 0 r -/ exact sum_congr rfl fun _ _ => by simp; /-> x✝¹ : Fin M;  x✝ : x✝¹ ∈ univ  ⊢ ↑M * (g x✝¹ / ↑M * C 0 x✝¹) = g x✝¹ * C 0 x✝¹ -/ field_simp
  have h3 : ∑ r, γ (-r) * C 0 r = ∑ r, γ r * C 0 r := Fintype.sum_equiv (Equiv.neg _) _ _ fun r => by
    --> r : Fin M  ⊢ γ (-r) * C 0 r = γ ((Equiv.neg (Fin M)) r) * C 0 ((Equiv.neg (Fin M)) r)
    rw [Equiv.neg_apply, ← zero_sub r, ← h1]; congr 1; /-> ⊢ C 0 r = C r 0 -/ exact sum_congr rfl fun _ _ => by ring
  have h4 : ∑ x : Fin M → Ω, pw T x * mean X x ^ (k + 2) = ∑ r, 1 / M * C 0 r := by
    rw [← h2 fun _ => 1 / M]; refine sum_congr rfl fun x _ => ?_; simp only [← mul_sum, ← sum_mul, mean]; /-> x : Fin M → Ω;  x✝ : x ∈ univ  ⊢ pw T x * ((∑ s, X (x s)) / ↑M) ^ (k + 2) = pw T x * ((∑ s, X (x s)) / ↑M) ^ k * (1 / ↑M / ↑M * ((∑ s, X (x s)) * ∑ s, X (x s))) -/ ring
  have h5 : ∑ x : Fin M → Ω, pw T x * mean X x ^ k * (X (x 0) * ∑ r, γ r * X (x r)) = ∑ r, γ r * C 0 r := by
    simp only [C, mul_sum]; rw [sum_comm]; /-> ⊢ ∑ y, ∑ x, pw T x * mean X x ^ k * (X (x 0) * (γ y * X (x y))) = ∑ x, ∑ i, γ x * (pw T i * mean X i ^ k * (X (i 0) * X (i x))) -/ exact sum_congr rfl fun _ _ => sum_congr rfl fun _ _ => by ring
  unfold uq; rw [h2, h4, h5]; simp only [symz, sub_mul, div_mul_eq_mul_div _ (2 : ℝ), add_mul, sum_sub_distrib, ← sum_div, sum_add_distrib, h3, ← mul_sum]; /-> ⊢ (∑ x, γ x * C 0 x + ∑ r, γ r * C 0 r) / 2 - (∑ s, γ s) / ↑M * ∑ i, C 0 i = ∑ r, γ r * C 0 r - (∑ s, γ s) * (1 / ↑M * ∑ i, C 0 i) -/ ring

def wp (T : Ω → Ω → ℝ) {n : ℕ} (x : Fin n → Ω) : Matrix Ω Ω ℝ := (List.ofFn fun s => Matrix.of fun a b => if a = x s then T a b else 0).prod
def mom (T : Ω → Ω → ℝ) (X : Ω → ℝ) (c ρ : ℝ) (n o k : ℕ) (a b : Ω) : ℝ :=
  ∑ x : Fin n → Ω, (∑ s, X (x s) / c) ^ k * (if o = 0 then 1 else ∑ s : Fin n, ρ ^ s.val * X (x s)) * wp T x a b

lemma mom_one (T : Ω → Ω → ℝ) (X : Ω → ℝ) (c ρ : ℝ) (o k : ℕ) (a b : Ω) : mom T X c ρ 1 o k a b = (X a / c) ^ k * (if o = 0 then 1 else X a) * T a b := by
  rw [mom, ← (Equiv.funUnique (Fin 1) Ω).symm.sum_comp]; /-> ⊢ ∑ i, ((∑ s, X ((Equiv.funUnique (Fin 1) Ω).symm i s) / c) ^ k * if o = 0 then 1 else ∑ s, ρ ^ ↑s * X ((Equiv.funUnique (Fin 1) Ω).symm i s)) * wp T ((Equiv.funUnique (Fin 1) Ω).symm i) a b = … -/ by_cases h : o = 0 <;> simp [wp, h]

lemma mom_add (T : Ω → Ω → ℝ) (X : Ω → ℝ) (c ρ : ℝ) (n o k : ℕ) (a b : Ω) : mom T X c ρ (n + n) o k a b = ∑ z, ∑ j ∈ range (k + 1), k.choose j *
    (mom T X c ρ n o j a z * mom T X c ρ n 0 (k - j) z b + if o = 0 then 0 else ρ ^ n * (mom T X c ρ n 0 j a z * mom T X c ρ n o (k - j) z b)) := by
  have w : ∀ x y : Fin n → Ω, wp T (Fin.append x y) = wp T x * wp T y := fun x y => by
    --> x y : Fin n → Ω  ⊢ wp T (Fin.append x y) = wp T x * wp T y
    rw [wp, List.ofFn_add, List.prod_append]; simp only [Fin.append_right]; congr 3; ext1 s; /-> s : Fin n  ⊢ (Matrix.of fun a b => if a = Fin.append x y (Fin.castLE ⋯ s) then T a b else 0) = Matrix.of fun a b => if a = x s then T a b else 0 -/ rw [show Fin.castLE _ s = Fin.castAdd n s from rfl, Fin.append_left]
  rw [mom, ← (Fin.appendEquiv n n).sum_comp, ← sum_product']
  --> ⊢ ∑ i, ((∑ s, X ((Fin.appendEquiv n n) i s) / c) ^ k * if o = 0 then 1 else ∑ s, ρ ^ ↑s * X ((Fin.appendEquiv n n) i s)) * wp T ((Fin.appendEquiv n n) i) a b = ∑ x ∈ univ ×ˢ range (k + 1), ↑(k.choose x.2) * (mom T X c ρ n o x.2 a x.1 * mom T X c ρ n 0 (k - x.2) x.1 b + if o = 0 then 0 else ρ ^ n * (mom T X c ρ n 0 x.2 a x.1 * mom T X c ρ n o (k - x.2) x.1 b))
  simp only [Fin.appendEquiv, Equiv.coe_fn_mk, w, Fin.sum_univ_add, Fin.append_left, Fin.append_right, Fin.val_castAdd, Fin.val_natAdd, pow_add ρ, mul_assoc (ρ ^ n), ← mul_sum _ _ (ρ ^ n)]
  --> ⊢ ∑ x, ((∑ x_1, X (x.1 x_1) / c + ∑ x_1, X (x.2 x_1) / c) ^ k * if o = 0 then 1 else ∑ x_1, ρ ^ ↑x_1 * X (x.1 x_1) + ρ ^ n * ∑ i, ρ ^ ↑i * X (x.2 i)) * (wp T x.1 * wp T x.2) a b = …
  simp only [mom, sum_mul_sum (univ : Finset (Fin n → Ω)), ← Fintype.sum_prod_type']
  split_ifs <;> simp only [add_zero, mul_sum (univ : Finset ((Fin n → Ω) × (Fin n → Ω))), ← sum_add_distrib (s := (univ : Finset ((Fin n → Ω) × (Fin n → Ω))))]
  --> h✝ : o = 0
  --> ⊢ ∑ x, … * 1 * (wp T x.1 * wp T x.2) a b = ∑ x ∈ univ ×ˢ range (k + 1), ∑ i, ↑(k.choose x.2) * ((∑ s, X (i.1 s) / c) ^ x.2 * 1 * wp T i.1 a x.1 * ((∑ s, X (i.2 s) / c) ^ (k - x.2) * 1 * wp T i.2 x.1 b))
  all_goals
    rw [sum_comm]; refine sum_congr rfl fun x _ => ?_
    rw [sum_product, Matrix.mul_apply, mul_sum (univ : Finset Ω)]; refine sum_congr rfl fun z _ => ?_
    rw [add_pow, sum_mul, sum_mul]; exact sum_congr rfl fun _ _ => by ring

lemma wp_trace (T : Ω → Ω → ℝ) (f : Ω → ℝ) (x : Fin M → Ω) : ∑ a, f a * wp T x a a = f (x 0) * pw T x := by
  have h1 : ∀ (A : ℕ → Matrix Ω Ω ℝ) n, mprod A n = (List.ofFn fun s : Fin n => A s).prod := fun A n => by
    --> A : ℕ → Matrix Ω Ω ℝ;  n : ℕ  ⊢ mprod A n = (List.ofFn fun s => A ↑s).prod
    induction n with
    --> ⊢ mprod A 0 = (List.ofFn fun s => A ↑s).prod
    | zero => rfl
    --> ih : mprod A n = (List.ofFn fun s => A ↑s).prod  ⊢ mprod A (n + 1) = (List.ofFn fun s => A ↑s).prod
    | succ n ih => rw [List.ofFn_succ', List.prod_concat, mprod, ih]; /-> ⊢ (List.ofFn fun s => A ↑s).prod * A n = (List.ofFn fun i => A ↑i.castSucc).prod * A ↑(Fin.last n) -/ rfl
  have h2 := path_sum (fun s => Matrix.of fun a b => if a = x (Fin.ofNat M s) then T a b else 0) M
  --> h2 : (mprod (fun s => Matrix.of fun a b => if a = x (Fin.ofNat M s) then T a b else 0) M).trace = ∑ x_1, ∏ s, Matrix.of (fun a b => if a = x (Fin.ofNat M ↑s) then T a b else 0) (x_1 s) (x_1 (s + 1))
  simp only [h1, Fin.ofNat_val_eq_self, Matrix.of_apply, prod_ite_zero, mem_univ, forall_const, ← funext_iff, sum_ite_eq', if_true] at h2
  --> h2 : (List.ofFn fun s => Matrix.of fun a b => if a = x s then T a b else 0).prod.trace = ∏ i, T (x i) (x (i + 1))
  rw [pw, ← h2, Matrix.trace, mul_sum]; refine sum_congr rfl fun a _ => ?_
  --> a : Ω;  x✝ : a ∈ univ
  --> ⊢ f a * wp T x a a = f (x 0) * (List.ofFn fun s => Matrix.of fun a b => if a = x s then T a b else 0).prod.diag a
  by_cases h : a = x 0
  --> h : a = x 0
  · rw [← h]; /-> ⊢ f a * wp T x a a = f a * (List.ofFn fun s => Matrix.of fun a b => if a = x s then T a b else 0).prod.diag a -/ rfl
  --> h : ¬a = x 0
  obtain ⟨n, rfl⟩ := Nat.exists_eq_succ_of_ne_zero (NeZero.ne M)
  --> n : ℕ;  x : Fin n.succ → Ω
  simp [wp, List.ofFn_succ, Matrix.mul_apply, h]

lemma mom_trace (T : Ω → Ω → ℝ) (X f : Ω → ℝ) (ρ : ℝ) (o k : ℕ) : ∑ a, f a * mom T X M ρ M o k a a =
    ∑ x : Fin M → Ω, pw T x * mean X x ^ k * (f (x 0) * if o = 0 then 1 else ∑ s : Fin M, ρ ^ s.val * X (x s)) := by
  simp only [mom, mul_sum (univ : Finset (Fin M → Ω))]; rw [sum_comm]; refine sum_congr rfl fun x _ => ?_
  --> x : Fin M → Ω;  x✝ : x ∈ univ
  --> ⊢ ∑ x_1, f x_1 * (((∑ s, X (x s) / ↑M) ^ k * …) * wp T x x_1 x_1) = pw T x * mean X x ^ k * (f (x 0) * if o = 0 then 1 else ∑ s, ρ ^ ↑s * X (x s))
  simp only [mul_left_comm (f _), ← mul_sum, wp_trace, mean, sum_div]; /-> ⊢ … * (f (x 0) * pw T x) = pw T x * (∑ i, X (x i) / ↑M) ^ k * … -/ ring

def gm (A B ρ : ℝ) (r : ℕ) : ℝ := A * ρ ^ r - if r = 0 then B else 0

lemma paths_down {e : Fin d → G} (he : Refl e) (he' : ∀ k, e k ≠ 0) (T : Ω → Ω → ℝ) (X : Ω → ℝ) (f : Ω → Ω) (hf : f.Bijective) (t L S A B ρ a2 u0 um : ℝ) (k0 : ℕ)
    (hT : ∀ a b, 0 ≤ T a b ∧ T (f a) (f b) = T a b) (hX : ∀ a, |X a| ≤ L ∧ X (f a) = -X a) (ht : 0 ≤ t) (ha : 0 < a2) (hu0 : 0 < u0) (hum : 0 ≤ um) (hS : S ≤ L)
    (p s : α → ℝ) (g : α → α) (hg : g.Bijective) (hp : ∀ a, (0 ≤ p a ∧ |s a| ≤ S) ∧ p (g a) = p a ∧ s (g a) = -s a)
    (hΓ : 2 * M * ∑ r, symz (fun r : Fin M => gm A B ρ r.val) r ^ 2 ≤ a2 * t ^ 2)
    (hpsd : ∀ v, 0 ≤ bf (fun s r => symz (fun r : Fin M => gm A B ρ r.val) (r - s) + if s = r then um else 0) v v)
    (hpos : 0 ≤ 1 + 2 * d * ((1 - um * L ^ 2) / u0 - 1)) (μ : ℕ → ℝ)
    (hμ : ∀ k, μ k = (u0 ^ 2 / (1 + a2)) ^ d * ((1 + 2 * d * (1 / u0 - 1)) * ∑ a, 1 * mom T X M ρ M 0 k a a +
      2 * d / u0 * (A * ∑ a, X a * mom T X M ρ M 1 k a a - B * ∑ a, X a ^ 2 * mom T X M ρ M 0 k a a - (∑ r : Fin M, gm A B ρ r.val) * ∑ a, 1 * mom T X M ρ M 0 (k + 2) a a)))
    (h1 : ∀ k < k0 + 1, ∑ a, p a * s a ^ (2 * k) ≤ μ (2 * k)) (h2 : S ^ 2 * μ (2 * k0) ≤ μ (2 * (k0 + 1))) :
    Zs e t p s ≤ Zc e (pw (M := M) T) fun x y => exp (t / M * ∑ s, X (x s) * X (y s)) := by
  have M0 : (0 : ℝ) < M := by simpa using NeZero.pos M
  let γ := fun r : Fin M => gm A B ρ r.val
  let w := fun x : Fin M → Ω => pw T x * ((u0 ^ 2 / (1 + a2)) ^ d * (1 + 2 * d * ((1 + uq γ X x) / u0 - 1)))
  have pw0 : ∀ x : Fin M → Ω, 0 ≤ pw T x := fun x => prod_nonneg fun _ _ => (hT _ _).1
  have w0 : ∀ x, 0 ≤ w x := fun x => mul_nonneg (pw0 x) (mul_nonneg (by positivity) (hpos.trans (by
    --> x : Fin M → Ω  ⊢ 1 + 2 * ↑d * ((1 - um * L ^ 2) / u0 - 1) ≤ 1 + 2 * ↑d * ((1 + uq γ X x) / u0 - 1)
    gcongr 1 + 2 * _ * (?_ / _ - 1)
    --> ⊢ 1 - um * L ^ 2 ≤ 1 + uq γ X x
    have a := div_nonneg (hpsd fun s => X (x s)) M0.le
    --> a : 0 ≤ (bf (fun s r => symz (fun r => gm A B ρ ↑r) (r - s) + if s = r then um else 0) (fun s => X (x s)) fun s => X (x s)) / ↑M
    have b := (abs_le.1 (mean_le (X := fun a => X a ^ 2) (L := L ^ 2) (fun a => by rw [abs_pow]; gcongr; exact (hX a).1) x)).2
    --> b : mean (fun a => X a ^ 2) x ≤ L ^ 2
    grw [← b]; rw [← sub_nonneg, add_sub_sub_cancel]; refine a.trans (le_of_eq ?_)
    --> ⊢ (bf (fun s r => symz (fun r => gm A B ρ ↑r) (r - s) + if s = r then um else 0) (fun s => X (x s)) fun s => X (x s)) / ↑M = uq γ X x + um * mean (fun a => X a ^ 2) x
    rw [bf_add, add_div, bf, bf, uq, mean]; simp only [sum_div, mul_sum]; congr 1
    --> ⊢ ∑ x_1, ∑ i, X (x x_1) * symz (fun r => gm A B ρ ↑r) (i - x_1) * X (x i) / ↑M = ∑ s, ∑ r, symz γ (r - s) / ↑M * (X (x s) * X (x r))
    · exact sum_congr rfl fun _ _ => sum_congr rfl fun _ _ => by ring
    --> ⊢ ∑ x_1, ∑ i, (X (x x_1) * if x_1 = i then um else 0) * X (x i) / ↑M = ∑ i, um * (X (x i) ^ 2 / ↑M)
    · exact sum_congr rfl fun _ _ => by simp [← sum_div]; /-> x✝¹ : Fin M;  x✝ : x✝¹ ∈ univ  ⊢ X (x x✝¹) * um * X (x x✝¹) / ↑M = um * (X (x x✝¹) ^ 2 / ↑M) -/ ring)))
  have m : ∀ k, μ k = ∑ x, w x * mean X x ^ k := fun k => by
    --> k : ℕ  ⊢ μ k = ∑ x, w x * mean X x ^ k
    have := uq_moment γ X T k
    --> this : ∑ x, pw T x * mean X x ^ k * uq γ X x = ∑ x, pw T x * mean X x ^ k * (X (x 0) * ∑ r, γ r * X (x r)) - (∑ s, γ s) * ∑ x, pw T x * mean X x ^ (k + 2)
    rw [show ∑ x : Fin M → Ω, pw T x * mean X x ^ k * (X (x 0) * ∑ r, γ r * X (x r)) = A * ∑ x : Fin M → Ω, pw T x * mean X x ^ k * (X (x 0) * ∑ s : Fin M, ρ ^ s.val * X (x s)) -
        B * ∑ x : Fin M → Ω, pw T x * mean X x ^ k * X (x 0) ^ 2 by
      rw [mul_sum, mul_sum, ← sum_sub_distrib]; refine sum_congr rfl fun x _ => ?_
      --> x : Fin M → Ω;  x✝ : x ∈ univ
      --> ⊢ … = A * (pw T x * mean X x ^ k * (X (x 0) * ∑ s, ρ ^ ↑s * X (x s))) - B * (pw T x * mean X x ^ k * X (x 0) ^ 2)
      simp only [γ, gm, sub_mul, sum_sub_distrib, mul_assoc A, ← mul_sum, Fin.val_eq_zero_iff, ite_mul, zero_mul, sum_ite_eq', mem_univ, if_true]; ring] at this
    --> this : … = A * ∑ x, pw T x * mean X x ^ k * (X (x 0) * ∑ s, ρ ^ ↑s * X (x s)) - B * ∑ x, pw T x * mean X x ^ k * X (x 0) ^ 2 - …
    simp only [hμ, mom_trace, if_true, one_ne_zero, if_false, mul_one]
    --> ⊢ (u0 ^ 2 / (1 + a2)) ^ d * ((1 + 2 * ↑d * (1 / u0 - 1)) * ∑ x, pw T x * mean X x ^ k + 2 * ↑d / u0 * (A * ∑ x, pw T x * mean X x ^ k * (X (x 0) * ∑ s, ρ ^ ↑s * X (x s)) - B * ∑ x, pw T x * mean X x ^ k * X (x 0) ^ 2 - (∑ r, gm A B ρ ↑r) * ∑ x, pw T x * mean X x ^ (k + 2))) = ∑ x, w x * mean X x ^ k
    rw [← this, mul_sum, mul_sum, ← sum_add_distrib, mul_sum]; /-> ⊢ ∑ i, (u0 ^ 2 / (1 + a2)) ^ d * ((1 + 2 * ↑d * (1 / u0 - 1)) * (pw T i * mean X i ^ k) + 2 * ↑d / u0 * (pw T i * mean X i ^ k * uq γ X i)) = ∑ x, w x * mean X x ^ k -/ exact sum_congr rfl fun _ _ => by simp only [w, γ]; /-> x✝¹ : Fin M → Ω;  x✝ : x✝¹ ∈ univ  ⊢ (u0 ^ 2 / (1 + a2)) ^ d * ((1 + 2 * ↑d * (1 / u0 - 1)) * (pw T x✝¹ * mean X x✝¹ ^ k) + 2 * ↑d / u0 * (pw T x✝¹ * mean X x✝¹ ^ k * uq (fun r => gm A B ρ ↑r) X x✝¹)) = pw T x✝¹ * ((u0 ^ 2 / (1 + a2)) ^ d * (1 + 2 * ↑d * ((1 + uq (fun r => gm A B ρ ↑r) X x✝¹) / u0 - 1))) * mean X x✝¹ ^ k -/ ring
  simp only [m] at h1 h2
  --> h1 : ∀ k < k0 + 1, ∑ a, p a * s a ^ (2 * k) ≤ ∑ x, w x * mean X x ^ (2 * k)
  --> h2 : S ^ 2 * ∑ x, w x * mean X x ^ (2 * k0) ≤ ∑ x, w x * mean X x ^ (2 * (k0 + 1))
  have dom := moment_dom w (mean X) p s (fun x s => f (x s)) g hf.comp_left hg S k0 (fun x => ⟨w0 x, by simp [w, pw, uq, (hT _ _).2, (hX _).2], by simp [mean, (hX _).2, neg_div]⟩) hp h1 h2
  --> dom : ∀ (H : ℝ), ∑ a, p a * rexp (H * s a) ≤ ∑ a, w a * rexp (H * mean X a)
  refine le_trans (scalar_le e he' t L ht p s _ (mean X) (fun a => ⟨(hp a).1.1, (hp a).1.2.trans hS⟩) (fun x => ⟨mul_nonneg (pw0 x) (by positivity), mean_le (fun a => (hX a).1) x⟩)
    fun H _ => (dom H).trans (sum_le_sum fun x _ => ?_)) ((he.down (pw T) (mean X) (uq γ X) (fun x s => X (x s) - mean X x) (fun s r => symz γ (r - s) / M) t (t / M) a2 ht (by positivity) ha
    (fun x => uq_center γ X x _) ?_).trans (le_of_eq ?_))
  --> H : ℝ;  x✝¹ : |H| ≤ t * (2 * ↑d * L);  x : Fin M → Ω;  x✝ : x ∈ univ
  --> ⊢ w x * rexp (H * mean X x) ≤ pw T x * ((1 + uq γ X x) ^ 2 / (1 + a2)) ^ d * rexp (H * mean X x)
  · refine mul_le_mul_of_nonneg_right (mul_le_mul_of_nonneg_left ?_ (pw0 x)) (exp_pos _).le
    --> ⊢ (u0 ^ 2 / (1 + a2)) ^ d * (1 + 2 * ↑d * ((1 + uq γ X x) / u0 - 1)) ≤ ((1 + uq γ X x) ^ 2 / (1 + a2)) ^ d
    rw [show (1 + uq γ X x) ^ 2 / (1 + a2) = u0 ^ 2 / (1 + a2) * ((1 + uq γ X x) / u0) ^ 2 by field_simp, mul_pow]; gcongr 1
    --> ⊢ 1 + 2 * ↑d * ((1 + uq γ X x) / u0 - 1) ≤ (((1 + uq γ X x) / u0) ^ 2) ^ d
    generalize (1 + uq γ X x) / u0 = y
    --> y : ℝ  ⊢ 1 + 2 * ↑d * (y - 1) ≤ (y ^ 2) ^ d
    refine le_trans ?_ (one_add_mul_sub_le_pow (by nlinarith) d); /-> ⊢ 1 + 2 * ↑d * (y - 1) ≤ 1 + ↑d * (y ^ 2 - 1) -/ linarith [show 0 ≤ d * (y - 1) ^ 2 by positivity]
  --> ⊢ 2 * ∑ s, ∑ r, (symz γ (r - s) / ↑M) ^ 2 ≤ a2 * (t / ↑M) ^ 2
  · simp only [sub_eq_add_neg, sum_shift _ fun r => (symz γ r / M) ^ 2]; simp only [div_pow, ← sum_div, sum_const, card_univ, Fintype.card_fin, nsmul_eq_mul]
    --> ⊢ 2 * ((↑M * ∑ i, symz γ i ^ 2) / ↑M ^ 2) ≤ a2 * (t ^ 2 / ↑M ^ 2)
    simp only [← mul_div_assoc, ← mul_assoc]; /-> ⊢ (2 * ↑M * ∑ i, symz γ i ^ 2) / ↑M ^ 2 ≤ a2 * t ^ 2 / ↑M ^ 2 -/ gcongr ?_ / _
  --> ⊢ (Zc e (pw T) fun a b => rexp (t * (mean X a * mean X b) + t / ↑M * ∑ s, (X (a s) - mean X a) * (X (b s) - mean X b))) = …
  · congr 1; ext x y; congr 1; simp [mul_sub, sub_mul, ← mul_sum, ← sum_mul, mean]; field_simp; /-> x y : Fin M → Ω  ⊢ t * ((∑ s, X (x s)) * ∑ s, X (y s) + (↑M * ∑ x_1, X (x x_1) * X (y x_1) - (∑ s, X (x s)) * ∑ s, X (y s) - ((∑ s, X (x s)) * ∑ s, X (y s)) * (1 - 1))) = t * ↑M * ∑ x_1, X (x x_1) * X (y x_1) -/ ring
end

/-! ## The explicit trial basis, and the torus -/
section
def Icos (L c4 c2 c1 c0 m : ℝ) : ℝ := if m = 0 then 2 * (c4 * L ^ 5 / 5 + c2 * L ^ 3 / 3 + c0 * L) else
  ((4 * c4 * L ^ 3 + 2 * c2 * L) * (cos (m * π) + 1) + c1 * (cos (m * π) - 1)) / (m * π / (2 * L)) ^ 2 - 24 * c4 * L * (cos (m * π) + 1) / (m * π / (2 * L)) ^ 4

lemma Icos_eq (L c4 c2 c1 c0 : ℝ) (hL : 0 < L) (m : ℤ) :
    ∫ t in -L..L, (c4 * t ^ 4 + c2 * t ^ 2 + c1 * t + c0) * cos (m * π / (2 * L) * (t + L)) = Icos L c4 c2 c1 c0 m := by
  have P : ∀ a5 a4 a3 a2 a1 a0 t : ℝ, HasDerivAt (fun t => a5 * t ^ 5 + a4 * t ^ 4 + a3 * t ^ 3 + a2 * t ^ 2 + a1 * t + a0) (5 * a5 * t ^ 4 + 4 * a4 * t ^ 3 + 3 * a3 * t ^ 2 + 2 * a2 * t + a1) t := fun a5 a4 a3 a2 a1 a0 t =>
    have p := fun n (a : ℝ) => (hasDerivAt_pow n t).const_mul a
    ((((((p 5 a5).fun_add (p 4 a4)).fun_add (p 3 a3)).fun_add (p 2 a2)).fun_add ((hasDerivAt_id t).const_mul a1)).add_const a0).congr_deriv (by simp; /-> a5 a4 a3 a2 a1 a0 t : ℝ;  p : ∀ (n : ℕ) (a : ℝ), HasDerivAt (fun y => a * y ^ n) (a * (↑n * t ^ (n - 1))) t  ⊢ a5 * (5 * t ^ 4) + a4 * (4 * t ^ 3) + a3 * (3 * t ^ 2) + a2 * (2 * t) = 5 * a5 * t ^ 4 + 4 * a4 * t ^ 3 + 3 * a3 * t ^ 2 + 2 * a2 * t -/ ring)
  unfold Icos; split_ifs with h
  --> h : ↑m = 0  ⊢ … = 2 * (c4 * L ^ 5 / 5 + c2 * L ^ 3 / 3 + c0 * L)
  · rw [intervalIntegral.integral_eq_sub_of_hasDerivAt (fun t _ => (P (c4 / 5) 0 (c2 / 3) (c1 / 2) c0 0 t).congr_deriv (by simp [h]; ring)) (Continuous.intervalIntegrable (by fun_prop) _ _)]; /-> ⊢ c4 / 5 * L ^ 5 + 0 * L ^ 4 + c2 / 3 * L ^ 3 + c1 / 2 * L ^ 2 + c0 * L + 0 - (c4 / 5 * (-L) ^ 5 + 0 * (-L) ^ 4 + c2 / 3 * (-L) ^ 3 + c1 / 2 * (-L) ^ 2 + c0 * -L + 0) = … -/ ring
  --> h : ¬↑m = 0
  --> ⊢ … = ((4 * c4 * L ^ 3 + 2 * c2 * L) * (cos (↑m * π) + 1) + c1 * (cos (↑m * π) - 1)) / (↑m * π / (2 * L)) ^ 2 - 24 * c4 * L * (cos (↑m * π) + 1) / (↑m * π / (2 * L)) ^ 4
  have w0 : m * π / (2 * L) ≠ 0 := by positivity
  have w1 : m * π / (2 * L) * (L + L) = m * π := by field_simp; ring
  generalize m * π / (2 * L) = w at *
  --> w : ℝ;  w0 : w ≠ 0;  w1 : w * (L + L) = ↑m * π
  --> ⊢ ∫ (t : ℝ) in -L..L, … * cos (w * (t + L)) = … / w ^ 2 - 24 * c4 * L * (cos (↑m * π) + 1) / w ^ 4
  have l := fun t : ℝ => ((hasDerivAt_id' t).add_const L).const_mul w
  --> l : ∀ (t : ℝ), HasDerivAt (fun y => w * (y + L)) (w * 1) t
  rw [intervalIntegral.integral_eq_sub_of_hasDerivAt (fun t _ => (((P 0 (c4 / w) 0 (c2 / w - 12 * c4 / w ^ 3) (c1 / w) (c0 / w - 2 * c2 / w ^ 3 + 24 * c4 / w ^ 5) t).fun_mul (l t).sin).fun_add
    ((P 0 0 (4 * c4 / w ^ 2) 0 (2 * c2 / w ^ 2 - 24 * c4 / w ^ 4) (c1 / w ^ 2) t).fun_mul (l t).cos)).congr_deriv (by field_simp; ring)) (Continuous.intervalIntegrable (by fun_prop) _ _)]
  simp only [w1, sin_int_mul_pi, neg_add_cancel, mul_zero, sin_zero, cos_zero]; /-> ⊢ 0 + (0 * L ^ 5 + 0 * L ^ 4 + 4 * c4 / w ^ 2 * L ^ 3 + 0 * L ^ 2 + (2 * c2 / w ^ 2 - 24 * c4 / w ^ 4) * L + c1 / w ^ 2) * cos (↑m * π) - (0 + (0 * (-L) ^ 5 + 0 * (-L) ^ 4 + 4 * c4 / w ^ 2 * (-L) ^ 3 + 0 * (-L) ^ 2 + (2 * c2 / w ^ 2 - 24 * c4 / w ^ 4) * -L + c1 / w ^ 2) * 1) = … -/ ring

def El (L k c4 c2 c1 c0 : ℝ) (a b : ℕ) : ℝ :=
  (Icos L c4 c2 c1 (c0 + k * (a + 1) * (b + 1) * (π / (2 * L)) ^ 2) (a - b) - Icos L c4 c2 c1 (c0 - k * (a + 1) * (b + 1) * (π / (2 * L)) ^ 2) (a + b + 2)) / 2
def Dv (K : ℕ) (Os : ℕ → ℕ → ℝ) (L k c4 c2 c1 c0 : ℝ) (x y : ℕ) : ℝ := ∑ a ∈ range K, Os x a * ∑ b ∈ range K, El L k c4 c2 c1 c0 a b * Os y b
def bas (K : ℕ) (Os : ℕ → ℕ → ℝ) (L : ℝ) (j : ℕ) (t : ℝ) : ℝ := ∑ a ∈ range K, Os j a * sin ((a + 1) * π / (2 * L) * (t + L))

lemma Dv_eq (K : ℕ) (Os : ℕ → ℕ → ℝ) (L k c4 c2 c1 c0 : ℝ) (hL : 0 < L) (V : ℝ → ℝ) (hV : ∀ t, V t = c4 * t ^ 4 + c2 * t ^ 2 + c1 * t + c0) (x y : ℕ) :
    ∫ t in -L..L, dens k V (bas K Os L x) (bas K Os L y) t = Dv K Os L k c4 c2 c1 c0 x y := by
  have dd : ∀ j t, deriv (bas K Os L j) t = _ := fun j t => (HasDerivAt.fun_sum (u := range K) fun (a : ℕ) _ =>
    ((((hasDerivAt_id' t).add_const L).const_mul ((a + 1) * π / (2 * L))).sin).const_mul (Os j a)).deriv
  --> dd : ∀ (j : ℕ) (t : ℝ), deriv (bas K Os L j) t = ∑ i ∈ range K, Os j i * (cos ((↑i + 1) * π / (2 * L) * (t + L)) * ((↑i + 1) * π / (2 * L) * 1))
  simp only [dens, dd, bas, sum_mul_sum]; simp only [Dv, mul_sum, ← sum_add_distrib, hV]
  rw [intervalIntegral.integral_finset_sum fun _ _ => Continuous.intervalIntegrable (by fun_prop) _ _]; refine sum_congr rfl fun a _ => ?_
  --> a : ℕ;  x✝ : a ∈ range K  ⊢ (long)
  rw [intervalIntegral.integral_finset_sum fun _ _ => Continuous.intervalIntegrable (by fun_prop) _ _]; refine sum_congr rfl fun b _ => ?_
  --> b : ℕ;  x✝ : b ∈ range K
  --> ⊢ ∫ (x_1 : ℝ) in -L..L, k * (Os x a * (cos ((↑a + 1) * π / (2 * L) * (x_1 + L)) * ((↑a + 1) * π / (2 * L) * 1)) * (Os y b * (cos ((↑b + 1) * π / (2 * L) * (x_1 + L)) * ((↑b + 1) * π / (2 * L) * 1)))) + (c4 * x_1 ^ 4 + c2 * x_1 ^ 2 + c1 * x_1 + c0) * (Os x a * sin ((↑a + 1) * π / (2 * L) * (x_1 + L)) * (Os y b * sin ((↑b + 1) * π / (2 * L) * (x_1 + L)))) = Os x a * (El L k c4 c2 c1 c0 a b * Os y b)
  have h1 := fun c => Icos_eq L c4 c2 c1 c hL (a - b); have h2 := fun c => Icos_eq L c4 c2 c1 c hL (a + b + 2)
  --> h1 : ∀ (c : ℝ), ∫ (t : ℝ) in -L..L, (c4 * t ^ 4 + c2 * t ^ 2 + c1 * t + c) * cos (↑(↑a - ↑b) * π / (2 * L) * (t + L)) = Icos L c4 c2 c1 c ↑(↑a - ↑b)
  --> h2 : ∀ (c : ℝ), ∫ (t : ℝ) in -L..L, (c4 * t ^ 4 + c2 * t ^ 2 + c1 * t + c) * cos (↑(↑a + ↑b + 2) * π / (2 * L) * (t + L)) = Icos L c4 c2 c1 c ↑(↑a + ↑b + 2)
  push_cast at h1 h2
  --> h1 : ∀ (c : ℝ), ∫ (t : ℝ) in -L..L, … * cos ((↑a - ↑b) * π / (2 * L) * (t + L)) = Icos L c4 c2 c1 c (↑a - ↑b)
  --> h2 : ∀ (c : ℝ), ∫ (t : ℝ) in -L..L, … * cos ((↑a + ↑b + 2) * π / (2 * L) * (t + L)) = Icos L c4 c2 c1 c (↑a + ↑b + 2)
  rw [El, ← h1, ← h2, ← intervalIntegral.integral_sub (Continuous.intervalIntegrable (by fun_prop) _ _) (Continuous.intervalIntegrable (by fun_prop) _ _),
    ← intervalIntegral.integral_div, ← intervalIntegral.integral_mul_const, ← intervalIntegral.integral_const_mul]
  --> ⊢ … = ∫ (x_1 : ℝ) in -L..L, Os x a * (((c4 * x_1 ^ 4 + c2 * x_1 ^ 2 + c1 * x_1 + (c0 + k * (↑a + 1) * (↑b + 1) * (π / (2 * L)) ^ 2)) * cos ((↑a - ↑b) * π / (2 * L) * (x_1 + L)) - (c4 * x_1 ^ 4 + c2 * x_1 ^ 2 + c1 * x_1 + (c0 - k * (↑a + 1) * (↑b + 1) * (π / (2 * L)) ^ 2)) * cos ((↑a + ↑b + 2) * π / (2 * L) * (x_1 + L))) / 2 * Os y b)
  congr 1; ext t
  --> t : ℝ  ⊢ (long)
  rw [show (a - b) * π / (2 * L) * (t + L) = (a + 1) * π / (2 * L) * (t + L) - (b + 1) * π / (2 * L) * (t + L) by ring,
    show (a + b + 2) * π / (2 * L) * (t + L) = (a + 1) * π / (2 * L) * (t + L) + (b + 1) * π / (2 * L) * (t + L) by ring, cos_add, cos_sub]; ring

lemma Dv_on {K : ℕ} {O U Os : ℕ → ℕ → ℝ} {L : ℝ} (hL : 0 < L)
    (hU : ∀ x a, U x a = O x a - ∑ y ∈ range x, (∑ b ∈ range K, O x b * U y b) / (∑ b ∈ range K, U y b * U y b) * U y a)
    (hO : ∀ x a, Os x a = U x a / √(L * ∑ b ∈ range K, U x b * U x b)) (h0 : ∀ x < K, 0 < ∑ b ∈ range K, U x b * U x b) (x y : Fin K) : Dv K Os L 0 0 0 0 1 x y = if x = y then 1 else 0 := by
  have h1 : ∀ a b, El L 0 0 0 0 1 a b = if a = b then L else 0 := fun a b => by
    --> a b : ℕ  ⊢ El L 0 0 0 0 1 a b = if a = b then L else 0
    have : (a + b + 2 : ℝ) ≠ 0 := by positivity
    by_cases h : a = b <;> simp [El, Icos, this, sub_eq_zero] <;> simp [h]
  have h2 : ∀ x < K, ∀ y < x, ∑ a ∈ range K, U x a * U y a = 0 := fun x => by
    --> x : ℕ  ⊢ x < K → ∀ y < x, ∑ a ∈ range K, U x a * U y a = 0
    induction x using Nat.strong_induction_on with
    | _ x ih =>
    --> ih : ∀ m < x, m < K → ∀ y < m, ∑ a ∈ range K, U m a * U y a = 0
    intro hx y hy
    --> hx : x < K;  y : ℕ;  hy : y < x
    simp only [hU x, sub_mul, sum_sub_distrib, sum_mul (range x)]; rw [sum_comm, sum_eq_single_of_mem y (mem_range.2 hy)]
    --> ⊢ ∑ x_1 ∈ range K, O x x_1 * U y x_1 - ∑ x_1 ∈ range K, ((∑ b ∈ range K, O x b * U y b) / ∑ b ∈ range K, U y b * U y b) * U y x_1 * U y x_1 = 0
    · simp only [mul_assoc, ← mul_sum]; /-> ⊢ ∑ x_1 ∈ range K, O x x_1 * U y x_1 - … * ∑ i ∈ range K, U y i * U y i = 0 -/ rw [div_mul_cancel₀ _ (h0 y (by omega)).ne', sub_self]
    --> ⊢ ∀ b ∈ range x, b ≠ y → ∑ x_1 ∈ range K, ((∑ b_1 ∈ range K, O x b_1 * U b b_1) / ∑ b_1 ∈ range K, U b b_1 * U b b_1) * U b x_1 * U y x_1 = 0
    intro z hz ne; rw [mem_range] at hz; simp only [mul_assoc, ← mul_sum]
    --> z : ℕ;  hz : z < x;  ne : z ≠ y
    --> ⊢ ((∑ b ∈ range K, O x b * U z b) / ∑ b ∈ range K, U z b * U z b) * ∑ i ∈ range K, U z i * U y i = 0
    rcases ne.lt_or_gt with h | h
    --> h : z < y
    · simp only [mul_comm (U z _) (U y _), ih y hy (by omega) z h, mul_zero]
    --> h : y < z
    · rw [ih z hz (by omega) y h, mul_zero]
  have h3 : Dv K Os L 0 0 0 0 1 x y = L * (∑ a ∈ range K, U x a * U y a) / (√(L * ∑ a ∈ range K, U x a * U x a) * √(L * ∑ a ∈ range K, U y a * U y a)) := by
    rw [mul_sum _ (fun a => U x a * U y a), sum_div]; refine sum_congr rfl fun a ha => ?_
    --> a : ℕ;  ha : a ∈ range K
    --> ⊢ Os (↑x) a * ∑ b ∈ range K, El L 0 0 0 0 1 a b * Os (↑y) b = L * (U (↑x) a * U (↑y) a) / …
    simp only [h1, ite_mul, zero_mul, sum_ite_eq, ha, if_true, hO]; /-> ⊢ U (↑x) a / √(L * ∑ b ∈ range K, U (↑x) b * U (↑x) b) * (L * (U (↑y) a / √(L * ∑ b ∈ range K, U (↑y) b * U (↑y) b))) = L * (U (↑x) a * U (↑y) a) / (√(L * ∑ b ∈ range K, U (↑x) b * U (↑x) b) * √(L * ∑ b ∈ range K, U (↑y) b * U (↑y) b)) -/ ring
  rw [h3]; split_ifs with h
  --> h : x = y
  --> ⊢ (L * ∑ a ∈ range K, U (↑x) a * U (↑y) a) / (√(L * ∑ a ∈ range K, U (↑x) a * U (↑x) a) * √(L * ∑ a ∈ range K, U (↑y) a * U (↑y) a)) = 1
  · have := mul_pos hL (h0 y y.2); /-> this : 0 < L * ∑ b ∈ range K, U (↑y) b * U (↑y) b -/ rw [h, mul_self_sqrt this.le, div_self this.ne']
  --> h : ¬x = y
  --> ⊢ (L * ∑ a ∈ range K, U (↑x) a * U (↑y) a) / (√(L * ∑ a ∈ range K, U (↑x) a * U (↑x) a) * √(L * ∑ a ∈ range K, U (↑y) a * U (↑y) a)) = 0
  rcases Ne.lt_or_gt h with h | h
  --> h : x < y
  · simp [mul_comm (U x _) (U y _), h2 y y.2 x h]
  --> h : y < x
  · simp [h2 x x.2 y h]

def PSD (n : ℕ) (m : ℕ → ℕ → ℝ) : Prop := … (left out)
lemma PSD.bf {n : ℕ} {m : ℕ → ℕ → ℝ} (h : PSD n m) (v : Fin n → ℝ) : 0 ≤ bf (fun x y : Fin n => m x y) v v := by
  simpa [sum_range, FE.bf] using h (ex v)

variable {Ω : Type} [Fintype Ω] [DecidableEq Ω]
lemma bf_diag (f v : Ω → ℝ) : bf (fun x y => if x = y then f x else 0) v v = ∑ x, f x * v x ^ 2 := sum_congr rfl fun _ _ => by simp; /-> ⊢ v x✝¹ * f x✝¹ * v x✝¹ = f x✝¹ * v x✝¹ ^ 2 -/ ring

lemma gauge_of (h : Ω → Ω → ℝ) (X : Ω → ℝ) (L bm cg : ℝ) (hs : ∀ x y, h x y = h y x) (hX : ∀ x, |X x| ≤ L) (hb : bm * (L + L) ≤ 1)
    (hp : ∀ v, 0 ≤ bf (fun x y => h x y * (X x - X y) ^ 2 / 2 + if x = y then cg - ∑ z, |h x z| * bm ^ 2 * (X x - X z) ^ 4 / 19 else 0) v v)
    (b : ℝ) (h1 : |b| ≤ bm) (v : Ω → ℝ) : bf h v v ≤ bf (fun x y => h x y * exp (b * (X x - X y))) v v + cg * b ^ 2 * ∑ x, v x ^ 2 := by
  let F := fun x y => v x * (h x y * exp (b * (X x - X y))) * v y - v x * h x y * v y - b ^ 2 * (v x * (h x y * (X x - X y) ^ 2 / 2) * v y - |h x y| * bm ^ 2 * (X x - X y) ^ 4 / 19 * v x ^ 2)
  have : 0 ≤ ∑ x, ∑ y, (F x y + F y x) := sum_nonneg fun x _ => sum_nonneg fun y _ => by
    --> x : Ω;  x✝¹ : x ∈ univ;  y : Ω;  x✝ : y ∈ univ  ⊢ 0 ≤ F x y + F y x
    have z1 : |b * (X x - X y)| ≤ 1 := by have := (abs_nonneg _).trans h1; /-> this : 0 ≤ bm -/ grw [abs_mul, h1, abs_sub, hX x, hX y, hb]
    simp only [F, hs y x, ← neg_sub (X x) (X y), mul_neg]; generalize X x - X y = D at *
    --> D : ℝ;  z1 : |b * D| ≤ 1
    --> ⊢ 0 ≤ v x * (h x y * rexp (b * D)) * v y - v x * h x y * v y - b ^ 2 * (v x * (h x y * D ^ 2 / 2) * v y - |h x y| * bm ^ 2 * D ^ 4 / 19 * v x ^ 2) + (v y * (h x y * rexp (-(b * D))) * v x - v y * h x y * v x - b ^ 2 * (v y * (h x y * (-D) ^ 2 / 2) * v x - |h x y| * bm ^ 2 * (-D) ^ 4 / 19 * v y ^ 2))
    have a := exp_bound z1 (n := 4) (by simp); have a' := exp_bound ((abs_neg _).trans_le z1) (n := 4) (by simp)
    --> a : |rexp (b * D) - ∑ m ∈ range 4, (b * D) ^ m / ↑m.factorial| ≤ |b * D| ^ 4 * (↑(Nat.succ 4) / (↑(Nat.factorial 4) * ↑4))
    --> a' : |rexp (-(b * D)) - ∑ m ∈ range 4, (-(b * D)) ^ m / ↑m.factorial| ≤ |(-(b * D))| ^ 4 * (↑(Nat.succ 4) / (↑(Nat.factorial 4) * ↑4))
    rw [Even.pow_abs (by decide), abs_le] at a a'; norm_num [sum_range_succ, Nat.factorial] at a a'
    --> a : 1 + b * D + (b * D) ^ 2 / 2 + (b * D) ^ 3 / 6 ≤ rexp (b * D) + (b * D) ^ 4 * (5 / 96) ∧ rexp (b * D) ≤ (b * D) ^ 4 * (5 / 96) + (1 + b * D + (b * D) ^ 2 / 2 + (b * D) ^ 3 / 6)
    --> a' : 1 + -(b * D) + (b * D) ^ 2 / 2 + (-(b * D)) ^ 3 / 6 ≤ rexp (-(b * D)) + (b * D) ^ 4 * (5 / 96) ∧ rexp (-(b * D)) ≤ (b * D) ^ 4 * (5 / 96) + (1 + -(b * D) + (b * D) ^ 2 / 2 + (-(b * D)) ^ 3 / 6)
    have c : b ^ 2 * |b| ^ 2 * D ^ 4 ≤ b ^ 2 * bm ^ 2 * D ^ 4 := by gcongr
    rw [sq_abs] at c
    --> c : b ^ 2 * b ^ 2 * D ^ 4 ≤ b ^ 2 * bm ^ 2 * D ^ 4
    have c0 : 0 ≤ (b * D) ^ 4 := by positivity
    have e : |exp (b * D) + exp (-(b * D)) - 2 - b ^ 2 * D ^ 2| ≤ 2 * (b ^ 2 * bm ^ 2 * D ^ 4 / 19) := abs_le.2 ⟨by linarith, by linarith⟩
    have e2 : |v x * v y| ≤ (v x ^ 2 + v y ^ 2) / 2 := abs_le.2 ⟨by linarith [sq_nonneg (v x + v y)], by linarith [sq_nonneg (v x - v y)]⟩
    have := mul_le_mul_of_nonneg_left (mul_le_mul e e2 (abs_nonneg _) (by positivity)) (abs_nonneg (h x y))
    --> this : |h x y| * (|rexp (b * D) + rexp (-(b * D)) - 2 - b ^ 2 * D ^ 2| * |v x * v y|) ≤ |h x y| * (2 * (b ^ 2 * bm ^ 2 * D ^ 4 / 19) * ((v x ^ 2 + v y ^ 2) / 2))
    rw [← abs_mul, ← abs_mul, abs_le] at this; /-> this : -(|h x y| * …) ≤ h x y * ((rexp (b * D) + rexp (-(b * D)) - 2 - b ^ 2 * D ^ 2) * (v x * v y)) ∧ h x y * ((rexp (b * D) + rexp (-(b * D)) - 2 - b ^ 2 * D ^ 2) * (v x * v y)) ≤ |h x y| * (2 * (b ^ 2 * bm ^ 2 * D ^ 4 / 19) * ((v x ^ 2 + v y ^ 2) / 2)) -/ linarith only [this.1]
  simp only [sum_add_distrib] at this; nth_rw 2 [sum_comm] at this
  --> this : 0 ≤ ∑ x, ∑ x_1, F x x_1 + ∑ y, ∑ x, F y x
  have p := mul_nonneg (sq_nonneg b) (hp v)
  --> p : 0 ≤ b ^ 2 * bf (fun x y => h x y * (X x - X y) ^ 2 / 2 + if x = y then cg - ∑ z, |h x z| * bm ^ 2 * (X x - X z) ^ 4 / 19 else 0) v v
  rw [bf_add, bf_diag] at p; simp only [sub_mul cg, sum_sub_distrib, ← mul_sum, sum_mul, bf] at p ⊢
  --> p : 0 ≤ b ^ 2 * (∑ x, ∑ x_1, v x * (h x x_1 * (X x - X x_1) ^ 2 / 2) * v x_1 + (cg * ∑ i, v i ^ 2 - ∑ x, ∑ i, |h x i| * bm ^ 2 * (X x - X i) ^ 4 / 19 * v x ^ 2))
  --> ⊢ ∑ x, ∑ y, v x * h x y * v y ≤ ∑ x, ∑ x_1, v x * (h x x_1 * rexp (b * (X x - X x_1))) * v x_1 + cg * b ^ 2 * ∑ x, v x ^ 2
  simp only [F, sum_sub_distrib, ← mul_sum] at this; linarith

lemma heat_approx (h o : Ω → Ω → ℝ) (E : Ω → ℝ) (ho : ON o) (hE : ∀ x y, h x y = ∑ k, E k * o k x * o k y) (h0 : ∀ v, 0 ≤ bf h v v) (δ : ℝ) (n : ℕ) (δ0 : 0 ≤ δ)
    (h1 : δ * ∑ x, ∑ y, |h x y| ≤ 1) (x y : Ω) :
    ((Matrix.of fun x y => (if x = y then 1 else 0) - δ * h x y) ^ n) x y - Fintype.card Ω * (n * (δ * ∑ x, ∑ y, |h x y|) ^ 2) ≤ ∑ k, exp (-(n * δ) * E k) * o k x * o k y := by
  rw [pow_spec (l := fun k => 1 - δ * E k) ho fun x y => by
    --> ⊢ Matrix.of (fun x y => (if x = y then 1 else 0) - δ * h x y) x y = ∑ k, (1 - δ * E k) * o k x * o k y
    rw [Matrix.of_apply, ← ho.flip x y, hE, mul_sum, ← sum_sub_distrib]; exact sum_congr rfl fun _ _ => by ring, sub_le_comm, ← sum_sub_distrib]
  --> ⊢ ∑ x_1, ((1 - δ * E x_1) ^ n * o x_1 x * o x_1 y - rexp (-(↑n * δ) * E x_1) * o x_1 x * o x_1 y) ≤ …
  refine (sum_le_sum (g := fun _ => n * (δ * ∑ x, ∑ y, |h x y|) ^ 2) fun k _ => ?_).trans (by simp)
  --> k : Ω;  x✝ : k ∈ univ
  --> ⊢ (1 - δ * E k) ^ n * o k x * o k y - rexp (-(↑n * δ) * E k) * o k x * o k y ≤ ↑n * (δ * ∑ x, ∑ y, |h x y|) ^ 2
  have a : 0 ≤ δ * E k := mul_nonneg δ0 (bf_eig ho hE k ▸ h0 _)
  have b : δ * E k ≤ δ * ∑ x, ∑ y, |h x y| := by gcongr; rw [← bf_eig ho hE]; /-> ⊢ bf h (o k) (o k) ≤ ∑ x, ∑ y, |h x y| -/ exact (le_abs_self _).trans (bf_le h (ho.sq k))
  have c := abs_exp_sub_one_sub_id_le (x := -(δ * E k)) (abs_le.2 ⟨by linarith, by linarith⟩)
  --> c : |rexp (-(δ * E k)) - 1 - -(δ * E k)| ≤ (-(δ * E k)) ^ 2
  rw [← sub_mul, ← sub_mul]; refine (le_abs_self _).trans ?_
  --> ⊢ |((1 - δ * E k) ^ n - rexp (-(↑n * δ) * E k)) * o k x * o k y| ≤ ↑n * (δ * ∑ x, ∑ y, |h x y|) ^ 2
  rw [abs_mul, abs_mul, show -(n * δ) * E k = n * -(δ * E k) by ring, exp_nat_mul]; grw [unit_le (ho.sq k) x, unit_le (ho.sq k) y, abs_pow_sub_pow_le]
  --> ⊢ |1 - δ * E k - rexp (-(δ * E k))| * ↑n * max |1 - δ * E k| |rexp (-(δ * E k))| ^ (n - 1) * 1 * 1 ≤ ↑n * (δ * ∑ x, ∑ y, |h x y|) ^ 2
  have m : max |1 - δ * E k| |exp (-(δ * E k))| ≤ 1 := max_le (abs_le.2 ⟨by linarith, by linarith⟩) (by simpa)
  rw [sub_sub, ← sub_eq_add_neg, abs_sub_comm, neg_sq] at c; grw [m, c, b]; /-> c : |1 - δ * E k - rexp (-(δ * E k))| ≤ (δ * E k) ^ 2  ⊢ (δ * ∑ x, ∑ y, |h x y|) ^ 2 * ↑n * 1 ^ (n - 1) * 1 * 1 ≤ ↑n * (δ * ∑ x, ∑ y, |h x y|) ^ 2 -/ simp [mul_comm]

/-- What the numerics establish about the trial site. -/
def SiteDown (d : ℕ) (β w J sh S : ℝ) (q : ℕ) (p s : ℕ → ℝ) : Prop :=
  ∃ (K m0 r k0 : ℕ) (L γ cg A B ρ a2 u0 um : ℝ) (O U Os h Δ T : ℕ → ℕ → ℝ) (Tn : ℕ → ℕ → ℕ → ℝ) (Mo : ℕ → ℕ → ℕ → ℕ → ℕ → ℝ) (Xd Γ μ : ℕ → ℝ),
  let δ := β / 2 ^ m0 / 2 ^ r
  let hb := δ * ∑ x ∈ range K, ∑ y ∈ range K, |h x y|
  let bm := β / 2 ^ m0 * J / 2 * (2 * d * L)
  ((∀ x a, U x a = O x a - ∑ y ∈ range x, (∑ b ∈ range K, O x b * U y b) / (∑ b ∈ range K, U y b * U y b) * U y a) ∧
  (∀ x a, Os x a = U x a / √(L * ∑ b ∈ range K, U x b * U x b)) ∧ (∀ x y, h x y = h y x) ∧ (∀ x y, Δ x y = Dv K Os L 0 0 0 1 0 x y - if x = y then Xd x else 0) ∧
  (∀ l x y, Tn l x y = if l = 0 then (if x = y then 1 else 0) - δ * h x y else ∑ z ∈ range K, Tn (l - 1) x z * Tn (l - 1) z y) ∧
  (∀ x y, T x y = min (Tn r x y) (Tn r (K - (x + 1)) (K - (y + 1))) - K * (2 ^ r * hb ^ 2)) ∧
  (∀ l o k x y, Mo l o k x y = if l = 0 then (Xd x / 2 ^ m0) ^ k * (if o = 0 then 1 else Xd x) * T x y else ∑ z ∈ range K, ∑ j ∈ range (k + 1), k.choose j *
    (Mo (l - 1) o j x z * Mo (l - 1) 0 (k - j) z y + if o = 0 then 0 else ρ ^ 2 ^ (l - 1) * (Mo (l - 1) 0 j x z * Mo (l - 1) o (k - j) z y))) ∧
  (∀ i, Γ i = (gm A B ρ i + gm A B ρ ((2 ^ m0 - i) % 2 ^ m0)) / 2 - (∑ j ∈ range (2 ^ m0), gm A B ρ j) / 2 ^ m0) ∧
  (∀ k, μ k = (u0 ^ 2 / (1 + a2)) ^ d * ((1 + 2 * d * (1 / u0 - 1)) * ∑ a ∈ range K, 1 * Mo m0 0 k a a +
      2 * d / u0 * (A * ∑ a ∈ range K, Xd a * Mo m0 1 k a a - B * ∑ a ∈ range K, Xd a ^ 2 * Mo m0 0 k a a - (∑ j ∈ range (2 ^ m0), gm A B ρ j) * ∑ a ∈ range K, 1 * Mo m0 0 (k + 2) a a)))) ∧
  (0 < L ∧ 0 < γ ∧ 0 ≤ cg ∧ 0 < a2 ∧ 0 < u0 ∧ 0 ≤ um ∧ S ≤ L ∧ hb ≤ 1 ∧ bm * (L + L) ≤ 1 ∧ 0 ≤ 1 + 2 * d * ((1 - um * L ^ 2) / u0 - 1)) ∧
  (PSD K h ∧ PSD K (fun x y => h x y - 1 * (Dv K Os L (1 / 2) 1 (d * J - w) 0 0 x y +
    if x = y then (d * J * γ + cg * (β / 2 ^ m0 * J / 2 * (2 * d)) ^ 2) * Xd x ^ 2 + sh else 0) - d * J * (1 + 1 / γ) * ∑ z ∈ range K, Δ z x * Δ z y) ∧
  PSD K (fun x y => h x y * (Xd x - Xd y) ^ 2 / 2 + if x = y then cg - ∑ z ∈ range K, |h x z| * bm ^ 2 * (Xd x - Xd z) ^ 4 / 19 else 0)) ∧
  ((∀ x < K, ∀ y < K, 0 ≤ T x y) ∧ (∀ x < K, 0 < ∑ b ∈ range K, U x b * U x b) ∧ ∀ x < K, |Xd x| ≤ L ∧ Xd (K - (x + 1)) = -Xd x) ∧
  (2 * 2 ^ m0 * ∑ i ∈ range (2 ^ m0), Γ i ^ 2 ≤ a2 * (β * J) ^ 2 ∧ PSD (2 ^ m0) fun i j => Γ ((2 ^ m0 - i + j) % 2 ^ m0) + if i = j then um else 0) ∧
  ((∀ k < k0 + 1, ∑ a ∈ range q, p a * s a ^ (2 * k) ≤ μ (2 * k)) ∧ S ^ 2 * μ (2 * k0) ≤ μ (2 * (k0 + 1)))

lemma quantum_down {G : Type} [Fintype G] [DecidableEq G] [AddCommGroup G] {d : ℕ} {e : Fin d → G} (he : Refl e) (he' : ∀ k, e k ≠ 0) {β w J sh S z : ℝ} {q : ℕ} {p s : ℕ → ℝ}
    (hβ : 0 < β) (hJ : 0 ≤ J) (hp : ∀ a < q, (0 ≤ p a ∧ |s a| ≤ S) ∧ p (q - (a + 1)) = p a ∧ s (q - (a + 1)) = -s a)
    (hS : SiteDown d β w J sh S q p s) (hQ : QB β (pot e w J) (exp z)) : Zs e (β * J) (fun a : Fin q => p a) (fun a => s a) ≤ exp (z + -β * (Fintype.card G * sh)) := by
  obtain ⟨K, m0, r, k0, L, γ, cg, A, B, ρ, a2, u0, um, O, U, Os, h, Δ, T, Tn, Mo, Xd, Γ, μ, ⟨hU, hO, hs, hΔ, hTn, hT, hMo, hΓ, hμ⟩, ⟨L0, γ0, cg0, ha, hu0, hum, hSL, hb, hbm, hpos⟩, ⟨p1, p2, p3⟩, ⟨T0, U0, X0⟩, ⟨g1, g2⟩, m1, m2⟩ := hS
  --> K m0 r k0 : ℕ;  L γ cg A B ρ a2 u0 um : ℝ;  O U Os h Δ T : ℕ → ℕ → ℝ;  Tn : ℕ → ℕ → ℕ → ℝ
  --> Mo : ℕ → ℕ → ℕ → ℕ → ℕ → ℝ;  Xd Γ μ : ℕ → ℝ
  --> hU : ∀ (x a : ℕ), U x a = O x a - ∑ y ∈ range x, ((∑ b ∈ range K, O x b * U y b) / ∑ b ∈ range K, U y b * U y b) * U y a
  --> hO : ∀ (x a : ℕ), Os x a = U x a / √(L * ∑ b ∈ range K, U x b * U x b)
  --> hs : ∀ (x y : ℕ), h x y = h y x
  --> hΔ : ∀ (x y : ℕ), Δ x y = Dv K Os L 0 0 0 1 0 x y - if x = y then Xd x else 0
  --> hTn : ∀ (l x y : ℕ), Tn l x y = if l = 0 then (if x = y then 1 else 0) - β / 2 ^ m0 / 2 ^ r * h x y else ∑ z ∈ range K, Tn (l - 1) x z * Tn (l - 1) z y
  --> hT : ∀ (x y : ℕ), T x y = min (Tn r x y) (Tn r (K - (x + 1)) (K - (y + 1))) - ↑K * (2 ^ r * (β / 2 ^ m0 / 2 ^ r * ∑ x ∈ range K, ∑ y ∈ range K, |h x y|) ^ 2)
  --> hMo : ∀ (l o k x y : ℕ), Mo l o k x y = if l = 0 then ((Xd x / 2 ^ m0) ^ k * if o = 0 then 1 else Xd x) * T x y else ∑ z ∈ range K, ∑ j ∈ range (k + 1), ↑(k.choose j) * (Mo (l - 1) o j x z * Mo (l - 1) 0 (k - j) z y + if o = 0 then 0 else ρ ^ 2 ^ (l - 1) * (Mo (l - 1) 0 j x z * Mo (l - 1) o (k - j) z y))
  --> hΓ : ∀ (i : ℕ), Γ i = (gm A B ρ i + gm A B ρ ((2 ^ m0 - i) % 2 ^ m0)) / 2 - (∑ j ∈ range (2 ^ m0), gm A B ρ j) / 2 ^ m0
  --> hμ : ∀ (k : ℕ), μ k = (u0 ^ 2 / (1 + a2)) ^ d * ((1 + 2 * ↑d * (1 / u0 - 1)) * ∑ a ∈ range K, 1 * Mo m0 0 k a a + 2 * ↑d / u0 * (A * ∑ a ∈ range K, Xd a * Mo m0 1 k a a - B * ∑ a ∈ range K, Xd a ^ 2 * Mo m0 0 k a a - (∑ j ∈ range (2 ^ m0), gm A B ρ j) * ∑ a ∈ range K, 1 * Mo m0 0 (k + 2) a a))
  --> L0 : 0 < L;  γ0 : 0 < γ;  cg0 : 0 ≤ cg;  ha : 0 < a2;  hu0 : 0 < u0;  hum : 0 ≤ um;  hSL : S ≤ L
  --> hb : β / 2 ^ m0 / 2 ^ r * ∑ x ∈ range K, ∑ y ∈ range K, |h x y| ≤ 1
  --> hbm : β / 2 ^ m0 * J / 2 * (2 * ↑d * L) * (L + L) ≤ 1
  --> hpos : 0 ≤ 1 + 2 * ↑d * ((1 - um * L ^ 2) / u0 - 1);  p1 : PSD K h
  --> p2 : PSD K fun x y => h x y - 1 * (Dv K Os L (1 / 2) 1 (↑d * J - w) 0 0 x y + if x = y then (↑d * J * γ + cg * (β / 2 ^ m0 * J / 2 * (2 * ↑d)) ^ 2) * Xd x ^ 2 + sh else 0) - ↑d * J * (1 + 1 / γ) * ∑ z ∈ range K, Δ z x * Δ z y
  --> p3 : PSD K fun x y => h x y * (Xd x - Xd y) ^ 2 / 2 + if x = y then cg - ∑ z ∈ range K, |h x z| * (β / 2 ^ m0 * J / 2 * (2 * ↑d * L)) ^ 2 * (Xd x - Xd z) ^ 4 / 19 else 0
  --> T0 : ∀ x < K, ∀ y < K, 0 ≤ T x y;  U0 : ∀ x < K, 0 < ∑ b ∈ range K, U x b * U x b
  --> X0 : ∀ x < K, |Xd x| ≤ L ∧ Xd (K - (x + 1)) = -Xd x
  --> g1 : 2 * 2 ^ m0 * ∑ i ∈ range (2 ^ m0), Γ i ^ 2 ≤ a2 * (β * J) ^ 2
  --> g2 : PSD (2 ^ m0) fun i j => Γ ((2 ^ m0 - i + j) % 2 ^ m0) + if i = j then um else 0
  --> m1 : ∀ k < k0 + 1, ∑ a ∈ range q, p a * s a ^ (2 * k) ≤ μ (2 * k)
  --> m2 : S ^ 2 * μ (2 * k0) ≤ μ (2 * (k0 + 1))
  let X := fun x : Fin K => Xd x
  have hX : ∀ x, |X x| ≤ L := fun x => (X0 x x.2).1
  have t1 := trial e he' β w J _ L hQ L0 (fun x : Fin K => bas K Os L x) (fun x => ⟨by unfold bas; fun_prop, sum_eq_zero fun a _ => by
    --> x : Fin K;  a : ℕ;  x✝ : a ∈ range K  ⊢ Os (↑x) a * sin ((↑a + 1) * π / (2 * L) * (L + L)) = 0
    rw [show (a + 1) * π / (2 * L) * (L + L) = (a + 1 : ℕ) * π by push_cast; field_simp; ring, sin_nat_mul_pi, mul_zero], by simp [bas]⟩)
    fun x y => (Dv_eq K Os L 0 0 0 0 1 L0 _ (by simp) x y).trans (Dv_on L0 hU hO U0 x y)
  --> t1 : PB (fun v => -β * bf (hmat e J (fun a b => if a = b then 1 else 0) (fun a b => ∫ (t : ℝ) in -L..L, dens (1 / 2) (fun t => t ^ 4 + (↑d * J - w) * t ^ 2) (bas K Os L ↑a) (bas K Os L ↑b) t) fun a b => ∫ (t : ℝ) in -L..L, dens 0 (fun t => t) (bas K Os L ↑a) (bas K Os L ↑b) t) v v) (rexp z)
  obtain ⟨o, E, ho, hE⟩ := spectral (fun x y : Fin K => h x y) fun _ _ => hs _ _
  --> o : Fin K → Fin K → ℝ;  E : Fin K → ℝ;  ho : ON o
  --> hE : ∀ (x y : Fin K), h ↑x ↑y = ∑ k, E k * o k x * o k y
  have t2 := trotter_down e he' _ o E X ho hE β J L cg _ m0 hβ hJ hX cg0
    (gauge_of _ X L _ cg (fun _ _ => hs _ _) hX hbm fun v => by simpa only [sum_range, Fin.val_inj] using p3.bf v)
    ((t1.add (-β * (Fintype.card G * sh))).mono (fun v hv => by
      --> v : (G → Fin K) → ℝ;  hv : ∑ x, v x ^ 2 = 1
      --> ⊢ -β * (ham e (fun x y => h ↑x ↑y) J X v - cg * (β / 2 ^ m0 * J / 2 * (2 * ↑d)) ^ 2 * ∑ i, ∑ x, X (x i) ^ 2 * v x ^ 2) ≤ -β * bf (hmat e J (fun a b => if a = b then 1 else 0) (fun a b => ∫ (t : ℝ) in -L..L, dens (1 / 2) (fun t => t ^ 4 + (↑d * J - w) * t ^ 2) (bas K Os L ↑a) (bas K Os L ↑b) t) fun a b => ∫ (t : ℝ) in -L..L, dens 0 (fun t => t) (bas K Os L ↑a) (bas K Os L ↑b) t) v v + -β * (↑(Fintype.card G) * sh)
      rw [← mul_add]; refine mul_le_mul_of_nonpos_left (hmat_le e he' J γ _ sh hJ γ0 _ _ _ X (fun x y => by simp [dens, mul_comm]) (fun v => ?_) v hv) (by linarith)
      --> hv : ∑ x, v✝ x ^ 2 = 1;  v : Fin K → ℝ
      --> ⊢ bf … v v + ∑ x, ((↑d * J * γ + cg * (β / 2 ^ m0 * J / 2 * (2 * ↑d)) ^ 2) * X x ^ 2 + sh) * v x ^ 2 + ↑d * J * (1 + 1 / γ) * ∑ x, (∑ y, (∫ (t : ℝ) in -L..L, dens 0 (fun t => t) (bas K Os L ↑x) (bas K Os L ↑y) t) * v y - X x * v x) ^ 2 ≤ bf (fun x y => h ↑x ↑y) v v
      simp only [Dv_eq K Os L (1 / 2) 1 (d * J - w) 0 0 L0 (fun t => t ^ 4 + (d * J - w) * t ^ 2) (by simp), Dv_eq K Os L 0 0 0 1 0 L0 (fun t => t) (by simp)]
      --> ⊢ bf (fun a b => Dv K Os L (1 / 2) 1 (↑d * J - w) 0 0 ↑a ↑b) v v + … + ↑d * J * (1 + 1 / γ) * ∑ x, (∑ x_1, Dv K Os L 0 0 0 1 0 ↑x ↑x_1 * v x_1 - X x * v x) ^ 2 ≤ bf (fun x y => h ↑x ↑y) v v
      have := p2.bf v
      --> this : 0 ≤ bf (fun x y => h ↑x ↑y - 1 * (Dv K Os L (1 / 2) 1 (↑d * J - w) 0 0 ↑x ↑y + if ↑x = ↑y then (↑d * J * γ + cg * (β / 2 ^ m0 * J / 2 * (2 * ↑d)) ^ 2) * Xd ↑x ^ 2 + sh else 0) - ↑d * J * (1 + 1 / γ) * ∑ z ∈ range K, Δ z ↑x * Δ z ↑y) v v
      simp only [sum_range, Fin.val_inj] at this; rw [bf_sub, bf_sub, bf_add, bf_diag, bf_sum] at this
      --> this : 0 ≤ bf (fun x y => h ↑x ↑y) v v - 1 * (bf (fun x y => …) v v + ∑ x, (… + sh) * v x ^ 2) - ↑d * J * (1 + 1 / γ) * ∑ i, bf (fun x y => Δ ↑i ↑x * Δ ↑i ↑y) v v
      have e : ∀ z : Fin K, bf (fun x y : Fin K => Δ z x * Δ z y) v v = (∑ y : Fin K, Dv K Os L 0 0 0 1 0 z y * v y - X z * v z) ^ 2 := fun z => by
        --> hQ : QB β (pot e w J) (rexp z✝);  t1 : PB … (rexp z✝);  z : Fin K
        --> ⊢ bf (fun x y => Δ ↑z ↑x * Δ ↑z ↑y) v v = (∑ y, Dv K Os L 0 0 0 1 0 ↑z ↑y * v y - X z * v z) ^ 2
        rw [← bf_rank, ← pow_two]; /-> ⊢ (∑ x, v x * Δ ↑z ↑x) ^ 2 = (∑ y, Dv K Os L 0 0 0 1 0 ↑z ↑y * v y - X z * v z) ^ 2 -/ simp [hΔ, mul_comm (v _), sub_mul, Fin.val_inj, X]
      simp only [e] at this; linarith) le_rfl)
  --> t2 : (transfer e (fun x y => ∑ k, rexp (-(β / 2 ^ m0) * E k) * o k x * o k y) (β / 2 ^ m0 * J) X ^ 2 ^ m0).trace ≤ rexp (z + -β * (↑(Fintype.card G) * sh))
  rw [trace_transfer] at t2
  --> t2 : (Zc e (pw fun x y => …) fun x y => rexp (β / 2 ^ m0 * J * ∑ s, X (x s) * X (y s))) ≤ …
  have n1 : ∀ l (x y : Fin K), Tn l x y = ((Matrix.of fun x y : Fin K => (if x = y then 1 else 0) - β / 2 ^ m0 / 2 ^ r * h x y) ^ 2 ^ l) x y := fun l => by
    --> l : ℕ
    --> ⊢ ∀ (x y : Fin K), Tn l ↑x ↑y = ((Matrix.of fun x y => (if x = y then 1 else 0) - β / 2 ^ m0 / 2 ^ r * h ↑x ↑y) ^ 2 ^ l) x y
    induction l with
    --> ⊢ ∀ (x y : Fin K), Tn 0 ↑x ↑y = (… ^ 2 ^ 0) x y
    | zero => intro x y; rw [hTn]; /-> x y : Fin K  ⊢ (if 0 = 0 then (if ↑x = ↑y then 1 else 0) - β / 2 ^ m0 / 2 ^ r * h ↑x ↑y else ∑ z ∈ range K, Tn (0 - 1) (↑x) z * Tn (0 - 1) z ↑y) = … -/ simp [Fin.val_inj]
    --> ih : ∀ (x y : Fin K), Tn l ↑x ↑y = ((Matrix.of fun x y => (if x = y then 1 else 0) - β / 2 ^ m0 / 2 ^ r * h ↑x ↑y) ^ 2 ^ l) x y
    --> ⊢ ∀ (x y : Fin K), Tn (l + 1) ↑x ↑y = (… ^ 2 ^ (l + 1)) x y
    | succ l ih => intro x y; rw [hTn, pow_succ, pow_mul, pow_two, Matrix.mul_apply]; /-> x y : Fin K  ⊢ (if l + 1 = 0 then (if ↑x = ↑y then 1 else 0) - β / 2 ^ m0 / 2 ^ r * h ↑x ↑y else ∑ z ∈ range K, Tn (l + 1 - 1) (↑x) z * Tn (l + 1 - 1) z ↑y) = ∑ j, (… ^ 2 ^ l) x j * ((Matrix.of fun x y => (if x = y then 1 else 0) - β / 2 ^ m0 / 2 ^ r * h ↑x ↑y) ^ 2 ^ l) j y -/ simp [sum_range, ih]
  have n2 : ∀ l o k (x y : Fin K), Mo l o k x y = mom (fun x y : Fin K => T x y) X (2 ^ m0) ρ (2 ^ l) o k x y := fun l => by
    --> l : ℕ
    --> ⊢ ∀ (o k : ℕ) (x y : Fin K), Mo l o k ↑x ↑y = mom (fun x y => T ↑x ↑y) X (2 ^ m0) ρ (2 ^ l) o k x y
    induction l with
    --> ⊢ ∀ (o k : ℕ) (x y : Fin K), Mo 0 o k ↑x ↑y = mom (fun x y => T ↑x ↑y) X (2 ^ m0) ρ (2 ^ 0) o k x y
    | zero => intro o k x y; /-> ho : ON o✝;  hE : ∀ (x y : Fin K), h ↑x ↑y = ∑ k, E k * o✝ k x * o✝ k y;  t2 : (Zc e (pw fun x y => ∑ k, rexp (-(β / 2 ^ m0) * E k) * o✝ k x * o✝ k y) …) ≤ …;  o k : ℕ;  x y : Fin K -/ rw [hMo, pow_zero, mom_one, if_pos rfl]
    --> ih : ∀ (o k : ℕ) (x y : Fin K), Mo l o k ↑x ↑y = mom (fun x y => T ↑x ↑y) X (2 ^ m0) ρ (2 ^ l) o k x y
    --> ⊢ ∀ (o k : ℕ) (x y : Fin K), Mo (l + 1) o k ↑x ↑y = mom (fun x y => T ↑x ↑y) X (2 ^ m0) ρ (2 ^ (l + 1)) o k x y
    | succ l ih => intro o k x y; rw [hMo, if_neg l.succ_ne_zero, pow_succ 2 l, mul_two, mom_add, sum_range]; /-> ho : ON o✝;  hE : ∀ (x y : Fin K), h ↑x ↑y = ∑ k, E k * o✝ k x * o✝ k y;  t2 : (Zc e (pw fun x y => ∑ k, rexp (-(β / 2 ^ m0) * E k) * o✝ k x * o✝ k y) …) ≤ …;  o k : ℕ;  x y : Fin K  ⊢ (long) -/ simp only [Nat.add_sub_cancel, ih]
  have n3 : ∀ i, symz (fun i : Fin (2 ^ m0) => gm A B ρ i.val) i = Γ i := fun i => by rw [hΓ, symz, sum_range]; push_cast; /-> i : Fin (2 ^ m0)  ⊢ (gm A B ρ ↑i + gm A B ρ ↑(-i)) / 2 - (∑ s, gm A B ρ ↑s) / 2 ^ m0 = (gm A B ρ ↑i + gm A B ρ ((2 ^ m0 - ↑i) % 2 ^ m0)) / 2 - (∑ s, gm A B ρ ↑s) / 2 ^ m0 -/ rfl
  refine (paths_down (M := 2 ^ m0) he he' (fun x y : Fin K => T x y) X Fin.rev Fin.rev_bijective (β * J) L S A B ρ a2 u0 um k0
    (fun x y => ⟨T0 _ x.2 _ y.2, by simp only [hT, ← Fin.val_rev, Fin.rev_rev, min_comm]⟩) (fun x => ⟨hX x, (X0 x x.2).2⟩)
    (by positivity) ha hu0 hum hSL (fun a : Fin q => p a) (fun a => s a) Fin.rev Fin.rev_bijective (fun a => hp a a.2) (by simpa [n3, sum_range] using g1)
    (fun v => by simpa only [n3, Fin.val_inj, Fin.val_sub] using g2.bf v) hpos μ (fun k => by simp only [hμ, sum_range, n2]; push_cast; /-> k : ℕ  ⊢ (long) -/ rfl)
    (by simpa only [sum_range] using m1) m2).trans (le_trans ?_ t2)
  --> ⊢ (Zc e (pw fun x y => T ↑x ↑y) fun x y => rexp (β * J / ↑(2 ^ m0) * ∑ s, X (x s) * X (y s))) ≤ Zc e (pw fun x y => ∑ k, rexp (-(β / 2 ^ m0) * E k) * o k x * o k y) fun x y => rexp (β / 2 ^ m0 * J * ∑ s, X (x s) * X (y s))
  rw [show β * J / (2 ^ m0 : ℕ) = β / 2 ^ m0 * J by push_cast; /-> ⊢ β * J / 2 ^ m0 = β / 2 ^ m0 * J -/ ring]
  --> ⊢ (Zc e (pw fun x y => T ↑x ↑y) …) ≤ Zc e (pw fun x y => ∑ k, rexp (-(β / 2 ^ m0) * E k) * o k x * o k y) fun x y => rexp (β / 2 ^ m0 * J * ∑ s, X (x s) * X (y s))
  refine sum_le_sum fun ω _ => mul_le_mul_of_nonneg_right (prod_le_prod (fun _ _ => prod_nonneg fun _ _ => T0 _ (Fin.is_lt _) _ (Fin.is_lt _)) fun i _ =>
    prod_le_prod (fun _ _ => T0 _ (Fin.is_lt _) _ (Fin.is_lt _)) fun t _ => ?_) (by positivity)
  --> ω : G → Fin (2 ^ m0) → Fin K;  x✝² : ω ∈ univ;  i : G;  x✝¹ : i ∈ univ;  t : Fin (2 ^ m0)
  --> x✝ : t ∈ univ  ⊢ (fun x y => T ↑x ↑y) (ω i t) (ω i (t + 1)) ≤ (fun x y => …) (ω i t) (ω i (t + 1))
  simp only [sum_range] at hb hT
  --> hb : β / 2 ^ m0 / 2 ^ r * ∑ i, ∑ i_1, |h ↑i ↑i_1| ≤ 1
  --> hT : ∀ (x y : ℕ), T x y = … - ↑K * (2 ^ r * (β / 2 ^ m0 / 2 ^ r * ∑ i, ∑ i_1, |h ↑i ↑i_1|) ^ 2)
  have := heat_approx _ o E ho hE p1.bf (β / 2 ^ m0 / 2 ^ r) (2 ^ r) (by positivity) hb (ω i t) (ω i (t + 1))
  --> this : ((Matrix.of fun x y => (if x = y then 1 else 0) - β / 2 ^ m0 / 2 ^ r * h ↑x ↑y) ^ 2 ^ r) (ω i t) (ω i (t + 1)) - ↑(Fintype.card (Fin K)) * (↑(2 ^ r) * (β / 2 ^ m0 / 2 ^ r * ∑ x, ∑ y, |h ↑x ↑y|) ^ 2) ≤ ∑ k, rexp (-(↑(2 ^ r) * (β / 2 ^ m0 / 2 ^ r)) * E k) * o k (ω i t) * o k (ω i (t + 1))
  rw [← n1] at this; push_cast at this; rw [mul_div_cancel₀ _ (by positivity), Fintype.card_fin] at this
  --> this : Tn r ↑(ω i t) ↑(ω i (t + 1)) - ↑K * (2 ^ r * …) ≤ ∑ x, rexp (-(β / 2 ^ m0) * E x) * o x (ω i t) * o x (ω i (t + 1))
  dsimp only; rw [hT]; grw [min_le_left]; /-> ⊢ Tn r ↑(ω i t) ↑(ω i (t + 1)) - ↑K * (2 ^ r * (β / 2 ^ m0 / 2 ^ r * ∑ i, ∑ i_1, |h ↑i ↑i_1|) ^ 2) ≤ ∑ k, rexp (-(β / 2 ^ m0) * E k) * o k (ω i t) * o k (ω i (t + 1)) -/ exact this

variable {d : ℕ}
def ez (d : ℕ) (R : Type) [Ring R] (k : Fin d) : Fin d → R := Pi.single k 1
def red (d n : ℕ) : (Fin d → ℤ) →+ (Fin d → ZMod n) := (Int.castAddHom (ZMod n)).compLeft _
lemma red_ez (n : ℕ) (k : Fin d) : red d n (Pi.single k 1) = ez d (ZMod n) k := by ext j; /-> j : Fin d  ⊢ (red d n) (Pi.single k 1) j = ez d (ZMod n) k j -/ simp [red, ez, Pi.single_apply]

lemma walks_torus (h : Walks (ez d ℤ)) {n : ℕ} (hn : 6 ≤ n) : Walks (ez d (ZMod n)) := by
  have : ∀ (p : ℕ) (z : Fin d → ℤ), (∀ k, |z k| + p < n) → cw (ez d (ZMod n)) p (red d n z) = cw (ez d ℤ) p z := fun p => by
    --> p : ℕ
    --> ⊢ ∀ (z : Fin d → ℤ), (∀ (k : Fin d), |z k| + ↑p < ↑n) → cw (ez d (ZMod n)) p ((red d n) z) = cw (ez d ℤ) p z
    induction p with
    | zero =>
      --> ⊢ ∀ (z : Fin d → ℤ), (∀ (k : Fin d), |z k| + ↑0 < ↑n) → cw (ez d (ZMod n)) 0 ((red d n) z) = cw (ez d ℤ) 0 z
      refine fun z hz => if_congr ⟨fun h => funext fun k => ?_, fun h => by simp [h]⟩ rfl rfl
      --> z : Fin d → ℤ;  hz : ∀ (k : Fin d), |z k| + ↑0 < ↑n;  h : (red d n) z = 0;  k : Fin d  ⊢ z k = 0 k
      exact Int.eq_zero_of_abs_lt_dvd ((ZMod.intCast_zmod_eq_zero_iff_dvd _ n).1 (congrFun h k)) (by simpa using hz k)
    | succ p ih =>
      --> ih : ∀ (z : Fin d → ℤ), (∀ (k : Fin d), |z k| + ↑p < ↑n) → cw (ez d (ZMod n)) p ((red d n) z) = cw (ez d ℤ) p z
      --> ⊢ ∀ (z : Fin d → ℤ), (∀ (k : Fin d), |z k| + ↑(p + 1) < ↑n) → cw (ez d (ZMod n)) (p + 1) ((red d n) z) = cw (ez d ℤ) (p + 1) z
      refine fun z hz => sum_congr rfl fun k _ => ?_
      --> z : Fin d → ℤ;  hz : ∀ (k : Fin d), |z k| + ↑(p + 1) < ↑n;  k : Fin d;  x✝ : k ∈ univ
      --> ⊢ cw (ez d (ZMod n)) p ((red d n) z + ez d (ZMod n) k) + cw (ez d (ZMod n)) p ((red d n) z - ez d (ZMod n) k) = cw (ez d ℤ) p (z + ez d ℤ k) + cw (ez d ℤ) p (z - ez d ℤ k)
      rw [← red_ez, ← map_add, ← map_sub, ih, ih]; /-> ⊢ cw (ez d ℤ) p (z + Pi.single k 1) + cw (ez d ℤ) p (z - Pi.single k 1) = … -/ rfl
      --> ⊢ ∀ (k_1 : Fin d), |(z - Pi.single k 1) k_1| + ↑p < ↑n
      all_goals intro j; have := hz j; simp only [Pi.add_apply, Pi.sub_apply, Pi.single_apply, Int.abs_eq_natAbs] at this ⊢; split_ifs <;> omega
  have e : ∀ p ≤ 5, cw (ez d (ZMod n)) p 0 = cw (ez d ℤ) p 0 := fun p hp => by simpa using this p 0 (by simp; /-> p : ℕ;  hp : p ≤ 5  ⊢ ∀ (k : Fin d), p < n -/ omega)
  unfold Walks; rw [e 1, e 2, e 3, e 4, e 5]; /-> ⊢ cw (ez d ℤ) 1 0 = 0 ∧ cw (ez d ℤ) 2 0 = 2 * d ∧ cw (ez d ℤ) 3 0 = 0 ∧ cw (ez d ℤ) 4 0 + 6 * d = 12 * d ^ 2 ∧ cw (ez d ℤ) 5 0 = 0 -/ exacts [h, le_rfl, by omega, by omega, by omega, by omega]

lemma refl_torus (n h : ℕ) [NeZero n] (hn : n = 2 * h) : Refl (ez d (ZMod n)) := fun i0 k0 => by
  --> ⊢ ∃ θ H, Function.Involutive θ ∧ (∀ (i : Fin d → ZMod n), H (θ i) ↔ ¬H i) ∧ i0 + ez d (ZMod n) k0 = θ i0 ∧ (∀ (i : Fin d → ZMod n) (k : Fin d), k ≠ k0 → θ (i + ez d (ZMod n) k) = θ i + ez d (ZMod n) k) ∧ (∀ (i : Fin d → ZMod n), θ (i + ez d (ZMod n) k0) + ez d (ZMod n) k0 = θ i) ∧ ∀ (i : Fin d → ZMod n) (k : Fin d), (H (i + ez d (ZMod n) k) ↔ H i) ∨ i + ez d (ZMod n) k = θ i
  have v : ∀ y : ZMod n, (-1 - y).val = n - (y.val + 1) := fun y => by
    --> y : ZMod n  ⊢ (-1 - y).val = n - (y.val + 1)
    have := y.val_lt
    --> this : y.val < n
    rw [← ZMod.val_natCast_of_lt (n := n) (a := n - (y.val + 1)) (by omega), Nat.cast_sub this]; /-> ⊢ (-1 - y).val = (↑n - ↑y.val.succ).val -/ simp [sub_eq_add_neg]
  refine ⟨fun i => Function.update i k0 (2 * i0 k0 + 1 - i k0), fun i => (i k0 - i0 k0 - 1).val < h, fun i => by simp, fun i => ?_, ?_, fun i k hk => ?_, fun i => ?_, fun i k => ?_⟩
  --> i : Fin d → ZMod n
  --> ⊢ (fun i => (i k0 - i0 k0 - 1).val < h) ((fun i => Function.update i k0 (2 * i0 k0 + 1 - i k0)) i) ↔ ¬(fun i => (i k0 - i0 k0 - 1).val < h) i
  · simp only [Function.update_self]; rw [show 2 * i0 k0 + 1 - i k0 - i0 k0 - 1 = -1 - (i k0 - i0 k0 - 1) by ring, v]; have := (i k0 - i0 k0 - 1).val_lt; /-> this : (i k0 - i0 k0 - 1).val < n  ⊢ n - ((i k0 - i0 k0 - 1).val + 1) < h ↔ ¬(i k0 - i0 k0 - 1).val < h -/ omega
  --> ⊢ i0 + ez d (ZMod n) k0 = (fun i => Function.update i k0 (2 * i0 k0 + 1 - i k0)) i0
  · ext j; by_cases h : j = k0 <;> simp [ez, h]; /-> hn : n = 2 * h✝;  j : Fin d;  h : j = k0  ⊢ i0 k0 + 1 = 2 * i0 k0 + 1 - i0 k0 -/ ring
  --> i : Fin d → ZMod n;  k : Fin d;  hk : k ≠ k0
  --> ⊢ (fun i => Function.update i k0 (2 * i0 k0 + 1 - i k0)) (i + ez d (ZMod n) k) = (fun i => Function.update i k0 (2 * i0 k0 + 1 - i k0)) i + ez d (ZMod n) k
  · ext j; /-> j : Fin d  ⊢ … (i + ez d (ZMod n) k) j = (… + ez d (ZMod n) k) j -/ by_cases h : j = k0 <;> simp [ez, h, hk.symm]
  --> i : Fin d → ZMod n
  --> ⊢ (fun i => Function.update i k0 (2 * i0 k0 + 1 - i k0)) (i + ez d (ZMod n) k0) + ez d (ZMod n) k0 = (fun i => Function.update i k0 (2 * i0 k0 + 1 - i k0)) i
  · ext j; by_cases h : j = k0 <;> simp [ez, h]; /-> hn : n = 2 * h✝;  j : Fin d;  h : j = k0  ⊢ 2 * i0 k0 - i k0 + 1 = 2 * i0 k0 + 1 - i k0 -/ ring
  --> i : Fin d → ZMod n;  k : Fin d
  --> ⊢ ((fun i => (i k0 - i0 k0 - 1).val < h) (i + ez d (ZMod n) k) ↔ (fun i => (i k0 - i0 k0 - 1).val < h) i) ∨ i + ez d (ZMod n) k = (fun i => Function.update i k0 (2 * i0 k0 + 1 - i k0)) i
  by_cases hk : k = k0; swap
  --> hk : ¬k = k0
  · left; /-> ⊢ (fun i => (i k0 - i0 k0 - 1).val < h) (i + ez d (ZMod n) k) ↔ (fun i => (i k0 - i0 k0 - 1).val < h) i -/ simp [ez, Ne.symm hk]
  --> hk : k = k0
  subst hk; simp only [ez, Pi.add_apply, Pi.single_eq_same]
  --> ⊢ ((i k + 1 - i0 k - 1).val < h ↔ (i k - i0 k - 1).val < h) ∨ i + Pi.single k 1 = Function.update i k (2 * i0 k + 1 - i k)
  obtain ⟨y, hy⟩ : ∃ y, i k - i0 k - 1 = y := ⟨_, rfl⟩
  rw [hy, show i k + 1 - i0 k - 1 = y + 1 by rw [← hy]; ring, or_iff_not_imp_left]; intro hh
  --> hh : ¬((y + 1).val < h ↔ y.val < h)  ⊢ i + Pi.single k 1 = Function.update i k (2 * i0 k + 1 - i k)
  have : y + 1 = -1 - y := ZMod.val_injective n (by
    --> ⊢ (y + 1).val = (-1 - y).val
    have a := y.val_lt
    --> a : y.val < n
    have b : (y + 1).val = (y.val + 1) % n := by rw [← ZMod.val_natCast]; /-> ⊢ (y + 1).val = (↑(y.val + 1)).val -/ simp
    rw [v]; rcases (Nat.succ_le_of_lt a).lt_or_eq with c | c
    --> c : y.val.succ < n  ⊢ (y + 1).val = n - (y.val + 1)
    · rw [Nat.mod_eq_of_lt c] at b; /-> b : (y + 1).val = y.val.succ -/ omega
    --> c : y.val.succ = n  ⊢ (y + 1).val = n - (y.val + 1)
    · rw [show y.val + 1 = n from c, Nat.mod_self] at b; /-> b : (y + 1).val = 0 -/ omega)
  ext j; by_cases h : j = k <;> simp [h]; /-> hn : n = 2 * h✝;  hh : ¬((y + 1).val < h✝ ↔ y.val < h✝);  j : Fin d;  h : j = k  ⊢ i k + 1 = 2 * i0 k + 1 - i k -/ linear_combination this + 2 * hy

lemma scalar_torus {D : Cert} {off : ℕ → Fin d → ℤ} {key : (Fin d → ℤ) →+ ℤ} {r0 r1 r2 r3 δ : ℝ} (h : D.Valid off key r0 r1 r2 r3) (hδ : 0 < δ) :
    ∀ᶠ n : ℕ in atTop, ∀ [NeZero n], D.sg * log (Zs (ez d (ZMod n)) D.t (fun a : Fin D.q => D.p a) fun a => D.s a) ≤ n ^ d * (D.value r0 r1 r2 r3 + δ) := by
  obtain ⟨Cb, hC⟩ := h.bound
  --> Cb : ℝ
  --> hC : ∀ (G : Type) [inst : Fintype G] [inst_1 : DecidableEq G] [inst_2 : AddCommGroup G] (φ : (Fin d → ℤ) →+ G) (tm : G → ℤ) (bad : Finset G), (∀ j ∉ bad, ∀ a ≤ D.C, ∀ b ≤ D.C, ∀ c ≤ D.C, key (off c) < key (off a) + key (off b) → tm (j + φ (off c) - φ (off a) - φ (off b)) < tm j) → D.sg * log (Zs (fun k => φ (Pi.single k 1)) D.t (fun a => D.p ↑a) fun a => D.s ↑a) ≤ ↑(Fintype.card G) * D.value r0 r1 r2 r3 + ↑(#bad) * Cb
  obtain ⟨r, hr⟩ := Finite.exists_le fun z : Fin (D.C + 1) × Fin d => (off z.1 z.2).natAbs
  --> r : ℕ;  hr : ∀ (i : Fin (D.C + 1) × Fin d), (off (↑i.1) i.2).natAbs ≤ r
  filter_upwards [eventually_ge_atTop (6 * r), (((((tendsto_const_div_atTop_nhds_zero_nat (6 * r : ℝ)).const_sub 1).pow d).const_sub 1).mul_const |Cb|).eventually_le_const (u := δ) (by simpa)] with n n1 n2 _
  --> n : ℕ;  n1 : 6 * r ≤ n;  n2 : (1 - (1 - 6 * ↑r / ↑n) ^ d) * |Cb| ≤ δ
  let S := (Ico (3 * r) (n - 3 * r)).image (Nat.cast : ℕ → ZMod n)
  have hS : #S = n - 6 * r := by
    rw [card_image_of_injOn fun a ha b hb e => ?_, Nat.card_Ico]; /-> ⊢ n - 3 * r - 3 * r = n - 6 * r -/ omega
    --> a : ℕ;  ha : a ∈ ↑(Ico (3 * r) (n - 3 * r));  b : ℕ;  hb : b ∈ ↑(Ico (3 * r) (n - 3 * r))
    --> e : ↑a = ↑b  ⊢ a = b
    simp at ha hb; have := congrArg ZMod.val e; /-> ha : 3 * r ≤ a ∧ a < n - 3 * r;  hb : 3 * r ≤ b ∧ b < n - 3 * r;  this : (↑a).val = (↑b).val -/ rwa [ZMod.val_natCast_of_lt (by omega), ZMod.val_natCast_of_lt (by omega)] at this
  have := hC _ (red d n) (fun j => key fun k => (j k).val) (Fintype.piFinset fun _ => S)ᶜ fun j hj a ha b hb c hc hk => by
    --> j : Fin d → ZMod n;  hj : j ∉ (Fintype.piFinset fun x => S)ᶜ;  a : ℕ;  ha : a ≤ D.C;  b : ℕ
    --> hb : b ≤ D.C;  c : ℕ;  hc : c ≤ D.C;  hk : key (off c) < key (off a) + key (off b)
    --> ⊢ (key fun k => ↑((j + (red d n) (off c) - (red d n) (off a) - (red d n) (off b)) k).val) < key fun k => ↑(j k).val
    have : (fun k => (((j + red d n (off c) - red d n (off a) - red d n (off b)) k).val : ℤ)) = (fun k => ((j k).val : ℤ)) + off c - off a - off b := by
      ext k; simp only [mem_compl, not_not, Fintype.mem_piFinset, S, mem_image, mem_Ico] at hj
      --> k : Fin d;  hj : ∀ (a : Fin d), ∃ a_1, (3 * r ≤ a_1 ∧ a_1 < n - 3 * r) ∧ ↑a_1 = j a
      --> ⊢ … = (… - off b) k
      obtain ⟨y, hy, e⟩ := hj k
      --> y : ℕ;  hy : 3 * r ≤ y ∧ y < n - 3 * r;  e : ↑y = j k
      have a1 := hr (⟨a, by omega⟩, k); have a2 := hr (⟨b, by omega⟩, k); have a3 := hr (⟨c, by omega⟩, k); dsimp only at a1 a2 a3
      --> a1 : (off a k).natAbs ≤ r;  a2 : (off b k).natAbs ≤ r;  a3 : (off c k).natAbs ≤ r
      rw [show (j + red d n (off c) - red d n (off a) - red d n (off b)) k = (y + off c k - off a k - off b k : ℤ) by simp [red, e], ZMod.val_intCast, Int.emod_eq_of_lt (by omega) (by omega)]
      --> ⊢ ↑y + off c k - off a k - off b k = ((fun k => ↑(j k).val) + off c - off a - off b) k
      simp only [Pi.sub_apply, Pi.add_apply, ← e]; /-> ⊢ ↑y + off c k - off a k - off b k = ↑(↑y).val + off c k - off a k - off b k -/ rw [ZMod.val_natCast_of_lt (by omega)]
    simp only [this, map_sub, map_add]; /-> ⊢ (key fun k => ↑(j k).val) + key (off c) - key (off a) - key (off b) < key fun k => ↑(j k).val -/ omega
  --> this : D.sg * log (Zs (fun k => (red d n) (Pi.single k 1)) D.t (fun a => D.p ↑a) fun a => D.s ↑a) ≤ ↑(Fintype.card (Fin d → ZMod n)) * D.value r0 r1 r2 r3 + ↑(#(Fintype.piFinset fun x => S)ᶜ) * Cb
  simp only [red_ez] at this; refine this.trans ?_
  --> this : D.sg * log (Zs (fun k => ez d (ZMod n) k) D.t (fun a => D.p ↑a) fun a => D.s ↑a) ≤ …
  --> ⊢ ↑(Fintype.card (Fin d → ZMod n)) * D.value r0 r1 r2 r3 + ↑(#(Fintype.piFinset fun x => S)ᶜ) * Cb ≤ ↑n ^ d * (D.value r0 r1 r2 r3 + δ)
  have n0 : (n : ℝ) ≠ 0 := by simp [NeZero.ne n]
  grw [le_abs_self Cb, ← n2]; rw [card_compl, Nat.cast_sub (card_le_univ _)]
  --> ⊢ … + (↑(Fintype.card (Fin d → ZMod n)) - ↑(#(Fintype.piFinset fun x => S))) * |Cb| ≤ ↑n ^ d * (D.value r0 r1 r2 r3 + (1 - (1 - 6 * ↑r / ↑n) ^ d) * |Cb|)
  simp only [Fintype.card_piFinset, Fintype.card_pi, prod_const, card_univ, Fintype.card_fin, ZMod.card, hS]; push_cast [n1]
  --> ⊢ ↑n ^ d * D.value r0 r1 r2 r3 + (↑n ^ d - (↑n - 6 * ↑r) ^ d) * |Cb| ≤ …
  rw [one_sub_div n0, div_pow]; apply le_of_eq; /-> ⊢ … = ↑n ^ d * (D.value r0 r1 r2 r3 + (1 - (↑n - 6 * ↑r) ^ d / ↑n ^ d) * |Cb|) -/ field_simp

lemma Zs_pos {G : Type} [Fintype G] [DecidableEq G] [AddCommGroup G] (e : Fin d → G) (t : ℝ) {q : ℕ} (hq : 0 < q) {p : ℕ → ℝ} (s : ℕ → ℝ) (hp : ∀ a < q, 0 < p a) :
    0 < Zs e t (fun a : Fin q => p a) fun a => s a :=
  sum_pos (fun ω _ => mul_pos (prod_pos fun i _ => hp _ (ω i).2) (by positivity)) ⟨fun _ => ⟨0, hq⟩, mem_univ _⟩

lemma claim_iff (b : ℝ) : Claim b ↔ ∀ᶠ n : ℕ in atTop, QB (1 / temperature) (pot (ez dimension (ZMod (n + 1))) well spring) (exp (((n + 1 : ℕ) : ℝ) ^ dimension * (-(1 / temperature) * b))) := by
  rw [Claim]; conv_lhs => rw [← map_add_atTop_eq_nat 1, eventually_map]
  --> ⊢ (∀ᶠ (a : ℕ) in atTop, ∀ (m : ℕ) (ψ : Fin m → (Cell (a + 1) → ℝ) → ℝ), AreStates ψ → ∑ k, rexp (-energy (ψ k) / temperature) ≤ rexp (-(↑(a + 1) ^ dimension * b) / temperature)) ↔ …
  refine eventually_congr (.of_forall fun n => forall_congr' fun m => forall_congr' fun ψ => imp_congr Iff.rfl (iff_of_eq (congrArg₂ _ (sum_congr rfl fun k _ => ?_) (by congr 1; /-> n m : ℕ;  ψ : Fin m → (Cell (n + 1) → ℝ) → ℝ  ⊢ -(↑(n + 1) ^ dimension * b) / temperature = ↑(n + 1) ^ dimension * (-(1 / temperature) * b) -/ ring))))
  --> n m : ℕ;  ψ : Fin m → (Cell (n + 1) → ℝ) → ℝ;  k : Fin m;  x✝ : k ∈ univ
  --> ⊢ rexp (-energy (ψ k) / temperature) = rexp (-(1 / temperature) * en … (ψ k))
  have : ∀ (i : Cell (n + 1)) k, neighbour i k = i + Pi.single k 1 := fun i k => by ext1 j; /-> x✝ : k✝ ∈ univ;  i : Cell (n + 1);  k j : Fin dimension  ⊢ neighbour i k j = (i + Pi.single k 1) j -/ by_cases h : j = k <;> simp [neighbour, h]
  rw [show -energy (ψ k) / temperature = -(1 / temperature) * energy (ψ k) by ring]; simp only [energy, potential, this]; /-> ⊢ rexp (-(1 / temperature) * ∫ (x : Cell (n + 1) → ℝ), ∑ i, (fderiv ℝ (ψ k) x) (Pi.single i 1) ^ 2 / 2 + (∑ x_1, (x x_1 ^ 4 - well * x x_1 ^ 2 + ∑ x_2, spring / 2 * (x (x_1 + Pi.single x_2 1) - x x_1) ^ 2)) * ψ k x ^ 2) = … -/ rfl

def Below (q N : ℕ) (Hm S : ℝ) (w p s : ℕ → ℝ) : Prop := ∀ i < N, 0 ≤ ∑ a ∈ range q, (p a - w a - |p a - w a| * (2 * (Hm / N * S))) * exp (gp Hm N i * s a)

lemma Below.le {q N : ℕ} {Hm S : ℝ} {w p s : ℕ → ℝ} (h : Below q N Hm S w p s) (hN : 0 < N) (h1 : Hm / N * S ≤ 1) (hs : ∀ a < q, |s a| ≤ S) (H : ℝ) (hH : |H| ≤ Hm) :
    ∑ a : Fin q, w a * exp (H * s a) ≤ ∑ a : Fin q, p a * exp (H * s a) := by
  obtain ⟨i, hi, hx⟩ := gp_cover Hm hN H
  --> i : ℕ;  hi : i < N;  hx : |H| ≤ Hm → |H - gp Hm N i| ≤ Hm / ↑N
  rw [← sub_nonneg, ← sum_sub_distrib]; refine (h i hi).trans ?_; rw [sum_range]; refine sum_le_sum fun a _ => ?_
  --> a : Fin q;  x✝ : a ∈ univ
  --> ⊢ (p ↑a - w ↑a - |p ↑a - w ↑a| * (2 * (Hm / ↑N * S))) * rexp (gp Hm N i * s ↑a) ≤ p ↑a * rexp (H * s ↑a) - w ↑a * rexp (H * s ↑a)
  have b : |(H - gp Hm N i) * s a| ≤ Hm / N * S := norm_mul_le_of_le (α := ℝ) (hx hH) (hs a a.2)
  have c : |(p a - w a) * (exp ((H - gp Hm N i) * s a) - 1)| ≤ |p a - w a| * (2 * (Hm / N * S)) := by rw [abs_mul]; /-> ⊢ |p ↑a - w ↑a| * |rexp ((H - gp Hm N i) * s ↑a) - 1| ≤ |p ↑a - w ↑a| * (2 * (Hm / ↑N * S)) -/ grw [abs_exp_sub_one_le (b.trans h1), b]
  rw [show H * s a = (H - gp Hm N i) * s a + gp Hm N i * s a by ring, exp_add]
  --> ⊢ … ≤ p ↑a * (rexp ((H - gp Hm N i) * s ↑a) * rexp (gp Hm N i * s ↑a)) - w ↑a * (rexp ((H - gp Hm N i) * s ↑a) * rexp (gp Hm N i * s ↑a))
  linarith [mul_le_mul_of_nonneg_right (abs_le.1 c).1 (exp_pos (gp Hm N i * s a)).le]

theorem lower {D : Cert} {off : ℕ → Fin dimension → ℤ} {key} {r0 r1 r2 r3 β J m0 m1 ρ L b : ℝ} {n0 N : ℕ} {κ : ℕ → ℕ → ℝ} {w r : ℕ → ℝ} (h : D.Valid off key r0 r1 r2 r3) (hw : Walks (ez dimension ℤ))
    (hT : β = 1 / temperature) (ht : D.t = β * J) (hJ' : J ≤ spring)
    (hS : SiteUp β m0 m1 well (dimension * J) L (β * J * (2 * dimension * L)) D.q (fun a => w a / exp (gaussTotal dimension n0 β m0 ρ (β * J) (κ a))) D.s κ)
    (hn : 0 < n0 ∧ 0 < β ∧ 0 ≤ J ∧ 0 < m0 ∧ 0 < ρ ∧ ρ < 1 ∧ 0 ≤ L ∧ D.S ≤ L ∧ β * J * gbar β m0 0 * (2 * dimension) ≤ ρ ∧ ∀ a < D.q, ∀ r < 3, m0 ≤ κ a r)
    (hP : 0 < dimension ∧ 0 < N ∧ β * J * (2 * dimension * L) / N * D.S ≤ 1 ∧ (∀ a < D.q, 0 < w a) ∧
      (∀ b < D.q, Below D.q N (β * J * (2 * dimension * L)) D.S (fun a => w a * exp (2 * dimension * (-pairK β (β * J) (κ a 2) (κ b 2) - r b))) D.p D.s) ∧
      Below D.q N (β * J * (2 * dimension * L)) D.S (fun a => w a * exp (2 * dimension * r a)) D.p D.s)
    (hb : D.value r0 r1 r2 r3 < -β * b) (hs : D.sg = 1) : Claim b := by
  obtain ⟨h0, hβ, hJ, hm0, ρ0, ρ1, hL, hSL, hr, hκ⟩ := hn
  --> h0 : 0 < n0;  hβ : 0 < β;  hJ : 0 ≤ J;  hm0 : 0 < m0;  ρ0 : 0 < ρ;  ρ1 : ρ < 1;  hL : 0 ≤ L
  --> hSL : D.S ≤ L;  hr : β * J * gbar β m0 0 * (2 * ↑dimension) ≤ ρ;  hκ : ∀ a < D.q, ∀ r < 3, m0 ≤ κ a r
  obtain ⟨d0, N0, N1, w0, b1, b2⟩ := hP
  --> d0 : 0 < dimension;  N0 : 0 < N;  N1 : β * J * (2 * ↑dimension * L) / ↑N * D.S ≤ 1
  --> w0 : ∀ a < D.q, 0 < w a
  --> b1 : ∀ b < D.q, Below D.q N (β * J * (2 * ↑dimension * L)) D.S (fun a => w a * rexp (2 * ↑dimension * (-pairK β (β * J) (κ a 2) (κ b 2) - r b))) D.p D.s
  --> b2 : Below D.q N (β * J * (2 * ↑dimension * L)) D.S (fun a => w a * rexp (2 * ↑dimension * r a)) D.p D.s
  obtain ⟨δ, δ0, hδ⟩ := exists_pos_add_of_lt' hb
  --> δ : ℝ;  δ0 : 0 < δ;  hδ : D.value r0 r1 r2 r3 + δ = -β * b
  rw [claim_iff, ← hT]
  --> ⊢ ∀ᶠ (n : ℕ) in atTop, QB β (pot (ez dimension (ZMod (n + 1))) well spring) (rexp (↑(n + 1) ^ dimension * (-β * b)))
  filter_upwards [eventually_ge_atTop 5, (tendsto_add_atTop_nat 1).eventually (scalar_torus h (δ := δ / 4) (by positivity))] with n n1 n2 m ψ hψ
  --> n : ℕ;  n1 : 5 ≤ n
  --> n2 : ∀ [inst : NeZero (n + 1)], D.sg * log (Zs (ez dimension (ZMod (n + 1))) D.t (fun a => D.p ↑a) fun a => D.s ↑a) ≤ ↑(n + 1) ^ dimension * (D.value r0 r1 r2 r3 + δ / 4)
  --> m : ℕ;  ψ : Fin m → ((Fin dimension → ZMod (n + 1)) → ℝ) → ℝ
  --> hψ : (∀ (k : Fin m), ContDiff ℝ (↑⊤) (ψ k) ∧ HasCompactSupport (ψ k)) ∧ ∀ (k l : Fin m), ∫ (x : (Fin dimension → ZMod (n + 1)) → ℝ), ψ k x * ψ l x = if k = l then 1 else 0
  --> ⊢ ∑ k, rexp (-β * en … (ψ k)) ≤ rexp (↑(n + 1) ^ dimension * (-β * b))
  refine (quantum_up _ (walks_torus hw (by omega)) β well J spring m0 m1 ρ L (δ / 4) n0 D.q _ D.s κ h0 hβ hJ hJ' hm0 ρ0 ρ1 (by positivity) hL hr
    (fun a ha => ⟨div_pos (w0 a ha) (exp_pos _), (h.atoms a ha).2.trans hSL⟩) hκ hS m ψ hψ).trans ?_
  --> ⊢ (rexp (3 * (δ / 4)) ^ Fintype.card (Fin dimension → ZMod (n + 1)) * Zk (ez dimension (ZMod (n + 1))) (β * J) (fun a => w ↑a / rexp (gaussTotal dimension n0 β m0 ρ (β * J) (κ ↑a)) * rexp (gaussTotal dimension n0 β m0 ρ (β * J) (κ ↑a))) (fun a => D.s ↑a) fun a b => pairK β (β * J) (κ (↑a) 2) (κ (↑b) 2)) ≤ …
  have := @n2 _; rw [hs, one_mul, ht] at this; simp only [div_mul_cancel₀ _ (exp_pos _).ne']
  --> this : log (Zs (ez dimension (ZMod (n + 1))) (β * J) (fun a => D.p ↑a) fun a => D.s ↑a) ≤ ↑(n + 1) ^ dimension * (D.value r0 r1 r2 r3 + δ / 4)
  --> ⊢ (… * Zk (ez dimension (ZMod (n + 1))) (β * J) (fun a => w ↑a) (fun a => D.s ↑a) …) ≤ …
  have p := pair_le _ (walks_torus (n := n + 1) hw (by omega)).ne d0 (β * J) L (by positivity) (fun a : Fin D.q => w a) (fun a => D.p a) (fun a => D.s a) (fun a => r a)
    (fun a b => pairK β (β * J) (κ a 2) (κ b 2)) (fun _ _ => by unfold pairK; ring) (fun a => (w0 a a.2).le) (fun a => ⟨(h.atoms a a.2).1.le, (h.atoms a a.2).2.trans hSL⟩)
    (fun b => (b1 b b.2).le N0 N1 fun a ha => (h.atoms a ha).2) (b2.le N0 N1 fun a ha => (h.atoms a ha).2)
  --> p : (Zk (ez dimension (ZMod (n + 1))) (β * J) (fun a => w ↑a) (fun a => D.s ↑a) fun a b => pairK β (β * J) (κ (↑a) 2) (κ (↑b) 2)) ≤ Zs (ez dimension (ZMod (n + 1))) (β * J) (fun a => D.p ↑a) fun a => D.s ↑a
  grw [p, le_exp_of_log_le this]; rw [← exp_nat_mul, ← exp_add, ← hδ]
  --> ⊢ rexp (↑(Fintype.card (Fin dimension → ZMod (n + 1))) * (3 * (δ / 4)) + ↑(n + 1) ^ dimension * (D.value r0 r1 r2 r3 + δ / 4)) ≤ rexp (↑(n + 1) ^ dimension * (D.value r0 r1 r2 r3 + δ))
  simp only [Fintype.card_pi, prod_const, card_univ, Fintype.card_fin, ZMod.card, Nat.cast_pow]; apply le_of_eq; congr 1; /-> ⊢ ↑(n + 1) ^ dimension * (3 * (δ / 4)) + … = ↑(n + 1) ^ dimension * (D.value r0 r1 r2 r3 + δ) -/ ring

theorem upper {D : Cert} {off : ℕ → Fin dimension → ℤ} {key} {r0 r1 r2 r3 β sh b : ℝ} (h : D.Valid off key r0 r1 r2 r3) (hw : Walks (ez dimension ℤ))
    (hT : β = 1 / temperature) (ht : D.t = β * spring) (hβ : 0 < β) (hJ : 0 ≤ spring) (hS : SiteDown dimension β well spring sh D.S D.q D.p D.s)
    (hp : ∀ a < D.q, D.p (D.q - (a + 1)) = D.p a ∧ D.s (D.q - (a + 1)) = -D.s a) (hb : D.value r0 r1 r2 r3 < β * (b + sh)) (hs : D.sg = -1) : ¬ Claim b := by
  obtain ⟨δ, δ0, hδ⟩ := exists_pos_add_of_lt' hb
  --> δ : ℝ;  δ0 : 0 < δ;  hδ : D.value r0 r1 r2 r3 + δ = β * (b + sh)
  rw [claim_iff, ← hT]; intro hc
  --> hc : ∀ᶠ (n : ℕ) in atTop, QB β (pot (ez dimension (ZMod (n + 1))) well spring) (rexp (↑(n + 1) ^ dimension * (-β * b)))
  --> ⊢ False
  obtain ⟨N, hN⟩ := eventually_atTop.1 (hc.and ((tendsto_add_atTop_nat 1).eventually (scalar_torus h (δ := δ / 2) (by positivity))))
  --> N : ℕ
  --> hN : ∀ (b_1 : ℕ), N ≤ b_1 → QB β (pot (ez dimension (ZMod (b_1 + 1))) well spring) (rexp (↑(b_1 + 1) ^ dimension * (-β * b))) ∧ ∀ [inst : NeZero (b_1 + 1)], D.sg * log (Zs (ez dimension (ZMod (b_1 + 1))) D.t (fun a => D.p ↑a) fun a => D.s ↑a) ≤ ↑(b_1 + 1) ^ dimension * (D.value r0 r1 r2 r3 + δ / 2)
  obtain ⟨n, hn⟩ : ∃ n, n + 1 = 2 * (N + 3) := ⟨2 * N + 5, rfl⟩
  obtain ⟨h1, h2⟩ := hN n (by omega)
  --> h1 : QB β (pot (ez dimension (ZMod (n + 1))) well spring) (rexp (↑(n + 1) ^ dimension * (-β * b)))
  --> h2 : ∀ [inst : NeZero (n + 1)], D.sg * log (Zs (ez dimension (ZMod (n + 1))) D.t (fun a => D.p ↑a) fun a => D.s ↑a) ≤ ↑(n + 1) ^ dimension * (D.value r0 r1 r2 r3 + δ / 2)
  have a := quantum_down (refl_torus _ _ hn) (walks_torus hw (by omega)).ne hβ hJ (fun a ha => ⟨⟨(h.atoms a ha).1.le, (h.atoms a ha).2⟩, hp a ha⟩) hS h1
  --> a : (Zs (ez dimension (ZMod (n + 1))) (β * spring) (fun a => D.p ↑a) fun a => D.s ↑a) ≤ rexp (↑(n + 1) ^ dimension * (-β * b) + -β * (↑(Fintype.card (Fin dimension → ZMod (n + 1))) * sh))
  have c := @h2 _; rw [hs, ht] at c
  --> c : -1 * log (Zs (ez dimension (ZMod (n + 1))) (β * spring) (fun a => D.p ↑a) fun a => D.s ↑a) ≤ ↑(n + 1) ^ dimension * (D.value r0 r1 r2 r3 + δ / 2)
  rw [← log_le_iff_le_exp (Zs_pos _ _ h.sizes.1 _ fun a ha => (h.atoms a ha).1)] at a
  --> a : log … ≤ ↑(n + 1) ^ dimension * (-β * b) + …
  simp only [Fintype.card_pi, prod_const, card_univ, Fintype.card_fin, ZMod.card, Nat.cast_pow] at a
  --> a : … ≤ ↑(n + 1) ^ dimension * (-β * b) + -β * (↑(n + 1) ^ dimension * sh)
  have p : (0 : ℝ) < ((n + 1 : ℕ) : ℝ) ^ dimension := by positivity
  generalize ((n + 1 : ℕ) : ℝ) ^ dimension = x at a c p
  --> x : ℝ;  a : … ≤ x * (-β * b) + -β * (x * sh);  c : … ≤ x * (D.value r0 r1 r2 r3 + δ / 2);  p : 0 < x
  linarith only [a, c, mul_pos p δ0, congrArg (x * ·) hδ]
end

/-! ## Reading the numerical facts -/
def conv (n Mx : ℕ) (c1 c2 ps : ℕ → ℕ) (a : ℕ → ℕ → ℝ) : ℝ :=
  ∑ m ∈ range Mx, |∑ c ∈ range n, if c1 c + c2 (ps (m - c1 c) % n) = m then a c (ps (m - c1 c) % n) else 0|

lemma Cert.valid_of (D : Cert) (d r Mx : ℕ) (o dg : ℕ → ℕ → ℕ) (wk ky nn cd cm ps : ℕ → ℕ) (r0 r1 r2 r3 : ℝ)
    (hky : ∀ c, ky c = ∑ k ∈ range d, wk k * o c k) (hnn : ∀ b, D.nn b = ∑ k ∈ range d, if nn k = b then 1 else 0)
    (e0 : r0 = conv (D.C + 1) Mx cd cd ps D.ra) (e1 : r1 = conv (D.C + 1) Mx cd cd ps fun c b => if ky c + ky b ≤ ky 0 + ky D.C then D.ra c b else 0)
    (e2 : r2 = conv (D.C + 1) Mx cd cd ps fun c b => D.γ c * D.B b - (if c = D.C then 1 else 0) * D.Γ b)
    (e3 : r3 = conv (D.C + 1) Mx cm cd ps fun c b => (D.Q c b + D.Q b c) / 2) (sg : D.sg = 1 ∨ D.sg = -1)
    (h1 : (0 < D.q ∧ 3 ≤ D.P ∧ 0 < D.Ng ∧ 0 < D.Nc) ∧ (D.ub 0 = 1 ∧ D.ub 1 = 0 ∧ D.B D.C = 0 ∧ D.L D.C = 0 ∧ D.γ D.C = 0) ∧
      (∀ a < D.q, 0 < D.p a ∧ |D.s a| ≤ D.S) ∧ (∀ o < 2, ∀ c < D.C + 1, ∀ p < D.F, 0 < D.α o c p) ∧ (∀ p < D.F, 0 < D.K 1 p ∧ 0 < D.wt p) ∧ D.l1 D.B ≤ 1 ∧ D.Re + r0 * D.S + D.R0 r0 ≤ D.R)
    (h2 : (∀ k < d, o D.C k = r ∧ nn k < D.C + 1 ∧ ∀ j < d, o (nn k) j = r + if j = k then 1 else 0) ∧ (∀ c < D.C, ky (c + 1) < ky c) ∧
      (∀ b < D.C + 1, ps (cd b) % (D.C + 1) = b) ∧ ∀ c < D.C + 1, ∀ b < D.C + 1, cd c + cd b < Mx ∧ cm c + cd b < Mx ∧
        ∀ k < d, dg (cd c + cd b) k = o c k + o b k ∧ dg (cm c + cd b) k + o c k = o b k + 2 * r)
    (h3 : D.Steps) (h4 : ∀ g < D.Ng, 0 ≤ D.siteSlack (D.R0 r1) (gp D.Re D.Ng g)) :
    ∃ (off : ℕ → Fin d → ℤ) (key : _), D.Valid off key r0 r1 r2 r3 := by
  obtain ⟨a1, a2, a3, a4, a5, a6, a7⟩ := h1
  --> a1 : 0 < D.q ∧ 3 ≤ D.P ∧ 0 < D.Ng ∧ 0 < D.Nc
  --> a2 : D.ub 0 = 1 ∧ D.ub 1 = 0 ∧ D.B D.C = 0 ∧ D.L D.C = 0 ∧ D.γ D.C = 0
  --> a3 : ∀ a < D.q, 0 < D.p a ∧ |D.s a| ≤ D.S;  a4 : ∀ o < 2, ∀ c < D.C + 1, ∀ p < D.F, 0 < D.α o c p
  --> a5 : ∀ p < D.F, 0 < D.K 1 p ∧ 0 < D.wt p;  a6 : D.l1 D.B ≤ 1;  a7 : D.Re + r0 * D.S + D.R0 r0 ≤ D.R
  obtain ⟨b1, b2, b3, b4⟩ := h2
  --> b1 : ∀ k < d, o D.C k = r ∧ nn k < D.C + 1 ∧ ∀ j < d, o (nn k) j = r + if j = k then 1 else 0
  --> b2 : ∀ c < D.C, ky (c + 1) < ky c;  b3 : ∀ b < D.C + 1, ps (cd b) % (D.C + 1) = b
  --> b4 : ∀ c < D.C + 1, ∀ b < D.C + 1, cd c + cd b < Mx ∧ cm c + cd b < Mx ∧ ∀ k < d, dg (cd c + cd b) k = o c k + o b k ∧ dg (cm c + cd b) k + o c k = o b k + 2 * r
  let off := fun c (k : Fin d) => (o c k : ℤ) - r
  let key : (Fin d → ℤ) →+ ℤ := .mk' (fun z => ∑ k : Fin d, wk k * z k) (by simp [mul_add, sum_add_distrib])
  have k1 : ∀ c, key (off c) = ky c - ky D.C := fun c => by simp [key, off, hky, sum_range, mul_sub, (b1 _ (Fin.is_lt _)).1]
  have R := fun a => resid_of (fun c b => off c + off b) (D.C + 1) Mx a cd cd (fun m => ps m % (D.C + 1)) (fun m k => dg m k - 2 * r) (fun _ => Nat.mod_lt _ (by simp)) b3
    fun c hc b hb => ⟨(b4 c hc b hb).1, funext fun k => by have := (b4 c hc b hb).2.2 k k.2; simp only [Pi.add_apply, off]; /-> a : ℕ → ℕ → ℝ;  c : ℕ;  hc : c < D.C + 1;  b : ℕ;  hb : b < D.C + 1;  k : Fin d;  this : dg (cd c + cd b) ↑k = o c ↑k + o b ↑k ∧ dg (cm c + cd b) ↑k + o c ↑k = o b ↑k + 2 * r  ⊢ ↑(dg (cd c + cd b) ↑k) - 2 * ↑r = ↑(o c ↑k) - ↑r + (↑(o b ↑k) - ↑r) -/ omega⟩
  --> R : ∀ (a : ℕ → ℕ → ℝ), Resid (fun c b => off c + off b) (D.C + 1) a (∑ m ∈ range Mx, |∑ c ∈ range (D.C + 1), if cd c + cd (ps (m - cd c) % (D.C + 1)) = m then a c (ps (m - cd c) % (D.C + 1)) else 0|)
  refine ⟨off, key, sg, a1, a2, a3, a4, a6, a7, funext fun k => by simp [off, (b1 _ k.2).1], fun c hc => by simpa [k1] using b2 c hc,
    ⟨fun k => nn k, fun k => ⟨(b1 _ k.2).2.1, funext fun j => by simp [off, (b1 _ k.2).2.2 _ j.2, Pi.single_apply, Fin.val_inj]⟩, fun b => by rw [hnn, sum_range]⟩,
    e0 ▸ R _, ?_, e2 ▸ R _, ?_, h3, fun g hg => D.siteOK_of sg a1.1 a5 (h4 g hg)⟩
  --> ⊢ Resid (fun c b => off c + off b) (D.C + 1) (fun c b => if key (off c + off b) ≤ key (off 0) then D.ra c b else 0) r1
  · simp only [show ∀ c b, key (off c + off b) ≤ key (off 0) ↔ ky c + ky b ≤ ky 0 + ky D.C by intro c b; simp only [map_add, k1]; /-> c b : ℕ  ⊢ ↑(ky c) - ↑(ky D.C) + (↑(ky b) - ↑(ky D.C)) ≤ ↑(ky 0) - ↑(ky D.C) ↔ ky c + ky b ≤ ky 0 + ky D.C -/ omega]
    --> ⊢ Resid (fun c b => off c + off b) (D.C + 1) (fun c b => if ky c + ky b ≤ ky 0 + ky D.C then D.ra c b else 0) r1
    exact e1 ▸ R _
  --> ⊢ Resid (fun c b => off b - off c) (D.C + 1) (fun c b => (D.Q c b + D.Q b c) / 2) r3
  · rw [e3]; exact resid_of _ (D.C + 1) Mx _ cm cd (fun m => ps m % (D.C + 1)) (fun m k => dg m k - 2 * r) (fun _ => Nat.mod_lt _ (by simp)) b3
      fun c hc b hb => ⟨(b4 c hc b hb).2.1, funext fun k => by have := (b4 c hc b hb).2.2 k k.2; simp only [Pi.sub_apply, off]; /-> c : ℕ;  hc : c < D.C + 1;  b : ℕ;  hb : b < D.C + 1;  k : Fin d;  this : dg (cd c + cd b) ↑k = o c ↑k + o b ↑k ∧ dg (cm c + cd b) ↑k + o c ↑k = o b ↑k + 2 * r  ⊢ ↑(dg (cm c + cd b) ↑k) - 2 * ↑r = ↑(o b ↑k) - ↑r - (↑(o c ↑k) - ↑r) -/ omega⟩

def cellA (w c L f A x : ℝ) : ℝ := Vs w c L f x - |w| * (A / 2) ^ 2 - (if |x| + A / 2 ≤ L then 0 else |2 * c * clip L x - f| * (A / 2))
def cellG (w c L f A x : ℝ) : ℝ := 4 * x ^ 3 - 2 * w * x + if |x| + A / 2 ≤ L then 2 * c * clip L x - f else 0
def lift (w L f : ℝ) : ℝ := (w + 1) ^ 2 / 2 + 1 / 2 + |f| * L

lemma levels_of {β w c L f A ρ k Z : ℝ} {K R : ℕ} {E : ℕ → ℝ} (r : ℕ → ℕ → ℝ) (hk : k = 1 / (2 * A ^ 2) - ρ)
    (hr : ∀ n J, r n J = cellA w c L f A (pos A (K + 1) J) - (cellG w c L f A (pos A (K + 1) J) * (A / 2)) ^ 2 - E n + if J = 0 then 0 else k - k ^ 2 / (k + r n (J - 1)))
    (h0 : 0 ≤ c ∧ 0 ≤ L ∧ 0 ≤ ρ ∧ 0 ≤ k ∧ L ≤ A * (K + 1) / 2 ∧ w ≤ 2 * (A * (K + 1) / 2) ^ 2)
    (h : (∀ n < R + 1, E n ≤ (A * (K + 1) / 2) ^ 4 - w * (A * (K + 1) / 2) ^ 2 + c * L ^ 2 - |f| * L ∧
      (∀ J < K + 1, 1 + |cellG w c L f A (pos A (K + 1) J)| * (A / 2) - cellA w c L f A (pos A (K + 1) J) + E n ≤ ρ ∧ k + r n J ≠ 0) ∧ 0 ≤ r n K ∧
      ∑ J ∈ range K, (if k + r n J < 0 then 1 else 0) ≤ n) ∧ (∀ n < R, E n ≤ E (n + 1)) ∧ 1 ≤ β * (E R + lift w L f) ∧
      ∑ n ∈ range R, (n + 1) * (exp (-β * E n) - exp (-β * E (n + 1))) + 96 * ((E R + lift w L f) * exp (-β * E R)) ≤ Z) : Levels β A K (Vs w c L f) Z := by
  obtain ⟨c0, L0, ρ0, k0, hB, hw⟩ := h0
  --> c0 : 0 ≤ c;  L0 : 0 ≤ L;  ρ0 : 0 ≤ ρ;  k0 : 0 ≤ k;  hB : L ≤ A * (↑K + 1) / 2
  --> hw : w ≤ 2 * (A * (↑K + 1) / 2) ^ 2
  refine ⟨E, R, lift w L f, fun x => ?_, fun n hn => ?_, h.2⟩
  --> x : ℝ  ⊢ (1 + x ^ 2) ^ 2 / 2 ≤ Vs w c L f x + lift w L f
  · unfold lift; /-> ⊢ (1 + x ^ 2) ^ 2 / 2 ≤ Vs w c L f x + ((w + 1) ^ 2 / 2 + 1 / 2 + |f| * L) -/ linarith [Vs_low (w := w) c0 L0 f x, mul_nonneg c0 (sq_nonneg (clip L x)), sq_nonneg (x ^ 2 - w - 1)]
  --> n : ℕ;  hn : n < R + 1  ⊢ Sturm A K (Vs w c L f) (E n) n
  obtain ⟨a, b, e⟩ := h.1 n hn
  --> a : E n ≤ (A * (↑K + 1) / 2) ^ 4 - w * (A * (↑K + 1) / 2) ^ 2 + c * L ^ 2 - |f| * L
  --> b : ∀ J < K + 1, 1 + |cellG w c L f A (pos A (K + 1) J)| * (A / 2) - cellA w c L f A (pos A (K + 1) J) + E n ≤ ρ ∧ k + r n J ≠ 0
  --> e : 0 ≤ r n K ∧ (∑ J ∈ range K, if k + r n J < 0 then 1 else 0) ≤ n
  exact ⟨fun J => cellA w c L f A (pos A (K + 1) J) - E n, fun J => cellG w c L f A (pos A (K + 1) J), r n, ρ, k, ρ0, k0, hk, Vs_out c0 L0 hB hw a,
    fun J _ t ht => by simp only [cellA, cellG]; linarith [Vs_cell (w := w) (f := f) c0 L0 (pos A (K + 1) J) t ht], fun J hJ => ⟨by linarith [(b J hJ).1], (b J hJ).2⟩,
    fun J => by rw [hr]; ring, e⟩
end FE

open Numerics in
def a_cert : FE.Cert :=
  { q := a_q, C := a_C, P := a_P, Ng := a_Ng, Nc := a_Nc, nn := a_nn, sg := a_sg, t := a_t, S := a_S, R := a_R, c1 := a_c1, c2 := a_c2, c3 := a_c3, p := a_p, s := a_s,
    B := a_B, L := a_L, γ := a_ga, Γ := a_Ga, ub := a_ub, Qb := a_Qb, wt := a_wt, V := a_V, α := a_al, mix := a_mix, extra := a_extra,
    Ny := a_Ny, Nh := a_Nh, nb := a_nb, slot := a_slot, big := a_big, uh := a_uh, g := a_g }
open Numerics in
def b_cert : FE.Cert :=
  { q := b_q, C := b_C, P := b_P, Ng := b_Ng, Nc := b_Nc, nn := b_nn, sg := b_sg, t := b_t, S := b_S, R := b_R, c1 := b_c1, c2 := b_c2, c3 := b_c3, p := b_p, s := b_s,
    B := b_B, L := b_L, γ := b_ga, Γ := b_Ga, ub := b_ub, Qb := b_Qb, wt := b_wt, V := b_V, α := b_al, mix := b_mix, extra := b_extra,
    Ny := b_Ny, Nh := b_Nh, nb := b_nb, slot := b_slot, big := b_big, uh := b_uh, g := b_g }
theorem walks : FE.Walks (FE.ez dimension ℤ) := by unfold FE.Walks; /-> ⊢ FE.cw (FE.ez dimension ℤ) 1 0 = 0 ∧ FE.cw (FE.ez dimension ℤ) 2 0 = 2 * dimension ∧ FE.cw (FE.ez dimension ℤ) 3 0 = 0 ∧ FE.cw (FE.ez dimension ℤ) 4 0 + 6 * dimension = 12 * dimension ^ 2 ∧ FE.cw (FE.ez dimension ℤ) 5 0 = 0 -/ decide +kernel

open Numerics in
theorem bounds (h : Facts) : Claim (0.625509612) ∧ ¬Claim (0.625722050) := by
  have hT : Numerics.beta = 1 / temperature := by norm_num [Numerics.beta, temperature]
  have hw : well = wl := by norm_num [wl, well]
  obtain ⟨f1, f2, f3, f4, h⟩ := h
  --> f1 : (0 < a_q ∧ 3 ≤ a_P ∧ 0 < a_Ng ∧ 0 < a_Nc) ∧ (a_ub 0 = 1 ∧ a_ub 1 = 0 ∧ a_B a_C = 0 ∧ a_L a_C = 0 ∧ a_ga a_C = 0) ∧ (∀ a < a_q, 0 < a_p a ∧ |a_s a| ≤ a_S) ∧ (∀ o < 2, ∀ c < a_C + 1, ∀ p < a_F, 0 < a_al o c p) ∧ (∀ p < a_F, 0 < a_K 1 p ∧ 0 < a_wt p) ∧ a_B1 ≤ 1 ∧ a_Re + a_r0 * a_S + a_R0 a_r0 ≤ a_R
  --> f2 : (∀ k < dim, a_o a_C k = a_r ∧ a_near k < a_C + 1 ∧ ∀ j < dim, a_o (a_near k) j = a_r + if j = k then 1 else 0) ∧ (∀ c < a_C, a_ky (c + 1) < a_ky c) ∧ (∀ b < a_C + 1, a_at (a_cd b) = b) ∧ ∀ c < a_C + 1, ∀ b < a_C + 1, a_cd c + a_cd b < a_Mx ∧ a_cm c + a_cd b < a_Mx ∧ ∀ k < dim, a_dg (a_cd c + a_cd b) k = a_o c k + a_o b k ∧ a_dg (a_cm c + a_cd b) k + a_o c k = a_o b k + 2 * a_r
  --> f3 : (∀ c < a_C, ∀ o < 2, o = 0 ∧ a_slot c < a_nb ∧ a_big (a_slot c) = c ∨ (o = 1 ∨ a_nb ≤ a_slot c) ∧ ∀ i < a_Nc, 0 ≤ 2 * max (∑ k ∈ range a_F, a_step c o k * a_tay i 0 k) 0 - ∑ p ∈ range a_F, |∑ k ∈ range a_F, a_step c o k * a_tay i p k| * a_dp p) ∧ 0 < a_Ny ∧ 0 < a_Nh ∧ ∀ b < a_nb, ∀ i < a_Ny, ∀ j < a_Nh, ∑ p ∈ range a_F, (∑ q ∈ range a_P, |a_both b i j p q| * a_dh q) * a_dy p ≤ 2 * a_both b i j 0 0
  --> f4 : ∀ g < a_Ng, 0 ≤ a_slack (gp a_Re a_Ng g)
  obtain ⟨a_off, a_key, a_valid⟩ := a_cert.valid_of dimension a_r a_Mx a_o a_dg a_wk a_ky a_near a_cd a_cm a_ps a_r0 a_r1 a_r2 a_r3
    (fun _ => rfl) (fun _ => rfl) rfl rfl rfl rfl (.inl rfl) f1 f2 f3 f4
  --> a_off : ℕ → Fin dimension → ℤ;  a_key : (Fin dimension → ℤ) →+ ℤ
  --> a_valid : a_cert.Valid a_off a_key a_r0 a_r1 a_r2 a_r3
  obtain ⟨⟨g1, g2, g3, g4, g5, g6, g7⟩, l1, l2, l3, l4, l5, h⟩ := h
  --> g1 : 0 < uA;  g2 : uA ≤ 1;  g3 : 0 < uT;  g4 : 0 < uH;  g5 : 0 ≤ uc;  g6 : 0 ≤ uL
  --> g7 : uL ≤ uB ∧ wl ≤ 2 * uB ^ 2
  --> l3 : 0 < uModes ∧ 0 < beta ∧ 0 ≤ a_J ∧ 0 < um0 ∧ 0 < uro ∧ uro < 1 ∧ 0 ≤ uL ∧ a_S ≤ uL ∧ beta * a_J * gbar um0 0 * (2 * ↑dim) ≤ uro ∧ ∀ a < a_q, ∀ r < 3, um0 ≤ umass a r
  --> l4 : 0 < dim ∧ 0 < uN 5 ∧ uHm / ↑(uN 5) * a_S ≤ 1 ∧ (∀ a < a_q, 0 < rexp (ulw a)) ∧ (∀ b < a_q, ∀ i < uN 5, 0 ≤ ∑ a ∈ range a_q, uterm (ugap b a) i a) ∧ ∀ i < uN 5, 0 ≤ ∑ a ∈ range a_q, uterm (ugap0 a) i a
  --> l5 : a_value < -beta * 0.625509612
  have low : Claim (0.625509612) := FE.lower (J := a_J) (κ := umass) (m0 := um0) (m1 := uR 4) (ρ := uro) (L := uL) (n0 := uModes) (N := uN 5) (w := fun a => Real.exp (ulw a)) (r := umix) a_valid walks hT rfl (by norm_num [a_J, spring])
    (by rw [hw]; exact ⟨uA, uK, uT, uH, uth, udl, uW, uZ, umu, uz, usl, ucurv, ums, g1, g2, g3, g4, fun j hj => FE.levels_of (ρ := urho j) (k := uk j) (R := uLev) (E := uE j) (uric j) rfl
      (fun n i => by rw [uric]; rfl) ⟨g5, g6, (l1 j hj).1, (l1 j hj).2.1, g7⟩ (l1 j hj).2.2, fun _ => ⟨rfl, rfl, fun _ => rfl, rfl, rfl⟩, l2⟩) l3 l4 l5 rfl
  obtain ⟨f1, f2, f3, f4, h⟩ := h
  --> f1 : (0 < b_q ∧ 3 ≤ b_P ∧ 0 < b_Ng ∧ 0 < b_Nc) ∧ (b_ub 0 = 1 ∧ b_ub 1 = 0 ∧ b_B b_C = 0 ∧ b_L b_C = 0 ∧ b_ga b_C = 0) ∧ (∀ a < b_q, 0 < b_p a ∧ |b_s a| ≤ b_S) ∧ (∀ o < 2, ∀ c < b_C + 1, ∀ p < b_F, 0 < b_al o c p) ∧ (∀ p < b_F, 0 < b_K 1 p ∧ 0 < b_wt p) ∧ b_B1 ≤ 1 ∧ b_Re + b_r0 * b_S + b_R0 b_r0 ≤ b_R
  --> f2 : (∀ k < dim, b_o b_C k = b_r ∧ b_near k < b_C + 1 ∧ ∀ j < dim, b_o (b_near k) j = b_r + if j = k then 1 else 0) ∧ (∀ c < b_C, b_ky (c + 1) < b_ky c) ∧ (∀ b < b_C + 1, b_at (b_cd b) = b) ∧ ∀ c < b_C + 1, ∀ b < b_C + 1, b_cd c + b_cd b < b_Mx ∧ b_cm c + b_cd b < b_Mx ∧ ∀ k < dim, b_dg (b_cd c + b_cd b) k = b_o c k + b_o b k ∧ b_dg (b_cm c + b_cd b) k + b_o c k = b_o b k + 2 * b_r
  --> f3 : (∀ c < b_C, ∀ o < 2, o = 0 ∧ b_slot c < b_nb ∧ b_big (b_slot c) = c ∨ (o = 1 ∨ b_nb ≤ b_slot c) ∧ ∀ i < b_Nc, 0 ≤ 2 * max (∑ k ∈ range b_F, b_step c o k * b_tay i 0 k) 0 - ∑ p ∈ range b_F, |∑ k ∈ range b_F, b_step c o k * b_tay i p k| * b_dp p) ∧ 0 < b_Ny ∧ 0 < b_Nh ∧ ∀ b < b_nb, ∀ i < b_Ny, ∀ j < b_Nh, ∑ p ∈ range b_F, (∑ q ∈ range b_P, |b_both b i j p q| * b_dh q) * b_dy p ≤ 2 * b_both b i j 0 0
  --> f4 : ∀ g < b_Ng, 0 ≤ b_slack (gp b_Re b_Ng g)
  obtain ⟨b_off, b_key, b_valid⟩ := b_cert.valid_of dimension b_r b_Mx b_o b_dg b_wk b_ky b_near b_cd b_cm b_ps b_r0 b_r1 b_r2 b_r3
    (fun _ => rfl) (fun _ => rfl) rfl rfl rfl rfl (.inr rfl) f1 f2 f3 f4
  --> b_off : ℕ → Fin dimension → ℤ;  b_key : (Fin dimension → ℤ) →+ ℤ
  --> b_valid : b_cert.Valid b_off b_key b_r0 b_r1 b_r2 b_r3
  obtain ⟨u1, u2, u3, u4, u5, u6, u7, h⟩ := h
  --> u1 : 0 < dL ∧ 0 < dgam ∧ 0 ≤ dcg ∧ 0 < da2 ∧ 0 < du0 ∧ 0 ≤ dum ∧ b_S ≤ dL ∧ dhb ≤ 1 ∧ dbm * (dL + dL) ≤ 1 ∧ 0 ≤ 1 + d2 * ((1 - dum * dL ^ 2) / du0 - 1)
  --> u2 : (psd dK fun x y => dh x y) ∧ (psd dK fun x y => dh x y - 1 * (∑ a ∈ range dK, dO x a * dHO a y + if x = y then (↑dim * b_J * dgam + dcg * (beta / dM * b_J / 2 * d2) ^ 2) * dX x ^ 2 + dR 8 else 0) - ↑dim * b_J * (1 + 1 / dgam) * ∑ z ∈ range dK, dD z x * dD z y) ∧ psd dK fun x y => dh x y * (dX x - dX y) ^ 2 / 2 + if x = y then dcg - ∑ z ∈ range dK, |dh x z| * dbm ^ 2 * (dX x - dX z) ^ 4 / 19 else 0
  --> u3 : (∀ x < dK, ∀ y < dK, 0 ≤ dT x y) ∧ (∀ x < dK, 0 < ∑ b ∈ range dK, dU x b * dU x b) ∧ ∀ x < dK, |dX x| ≤ dL ∧ dX (dK - (x + 1)) = -dX x
  --> u4 : 2 * dM * ∑ i ∈ range (2 ^ dm), dG i ^ 2 ≤ da2 * b_t ^ 2 ∧ psd (2 ^ dm) fun i j => dG ((2 ^ dm - i + j) % 2 ^ dm) + if i = j then dum else 0
  --> u5 : (∀ k < dk0 + 1, ∑ a ∈ range b_q, b_p a * b_s a ^ (2 * k) ≤ dmu (2 * k)) ∧ b_S ^ 2 * dmu (2 * dk0) ≤ dmu (2 * (dk0 + 1))
  --> u6 : ∀ a < b_q, b_lp (b_q - (a + 1)) = b_lp a ∧ b_s (b_q - (a + 1)) = -b_s a
  --> u7 : b_value < beta * (0.625722050 + dR 8);  h : True
  have up : ¬Claim (0.625722050) := FE.upper (sh := dR 8) b_valid walks hT (congrArg (Numerics.beta * ·) (by norm_num [b_J, spring] : b_J = spring)) l3.2.1 (by norm_num [spring])
    (by rw [hw, show spring = b_J by norm_num [b_J, spring]]; exact ⟨dK, dm, dr, dk0, dL, dgam, dcg, dA, dR 9, dro, da2, du0, dum, dO0, dU, dO, dh, dD, dT, dTn, dMo, dX, dG, dmu,
      ⟨fun x a => by rw [dU], fun _ _ => rfl, fun x y => by simp only [dh, min_comm, max_comm], fun _ _ => rfl, fun l x y => by rw [dTn]; rfl, fun _ _ => rfl, fun l o k x y => by rw [dMo]; rfl, fun _ => rfl, fun _ => rfl⟩,
      u1, u2, u3, u4, u5⟩) (fun a ha => ⟨congrArg Real.exp (u6 a ha).1, (u6 a ha).2⟩) u7 rfl
  exact ⟨low, up⟩

theorem main : Facts → Claim (0.625509612) ∧ ¬Claim (0.625722050) :=
  bounds
```
